# LiBH⁻ in every geometry: bounds proved in Lean

## Problem

I want rigorous lower and upper bounds on the infimum of the ground-state energy of LiBH⁻ (10 electrons), in hartree, over all geometries. The nuclei may be arbitrarily close together or far apart. The Hamiltonian is the nonrelativistic Coulomb one, with point nuclei clamped at each geometry, and the energy includes their repulsion.

## Result

The exact value is between -37.4985 and -32.7784. The bounds differ by 13% of the size of the lower one.

## The claim in Lean 4

```lean
import Mathlib

open MeasureTheory

abbrev Space := EuclideanSpace ℝ (Fin 3)

/-- `N` quantum particles: their masses, their potential energy, and a condition on their wave function. -/
structure Particles (N : ℕ) where
  mass : Fin N → ℝ
  potential : (Fin N → Space) → ℝ
  Allowed : ((Fin N → Space) → ℝ) → Prop

def Particles.IsState {N : ℕ} (S : Particles N) (ψ : (Fin N → Space) → ℝ) : Prop :=
  ContDiff ℝ (⊤ : ℕ∞) ψ ∧ HasCompactSupport ψ ∧ S.Allowed ψ ∧ ∫ x, ψ x ^ 2 = 1

noncomputable def kinetic {N : ℕ} (mass : Fin N → ℝ) (ψ : (Fin N → Space) → ℝ)
    (x : Fin N → Space) : ℝ :=
  ∑ i, ∑ k, fderiv ℝ ψ x (Pi.single i (EuclideanSpace.single k 1)) ^ 2 / (2 * mass i)

noncomputable def Particles.energy {N : ℕ} (S : Particles N) (ψ : (Fin N → Space) → ℝ) : ℝ :=
  ∫ x, (kinetic S.mass ψ x + S.potential x * ψ x ^ 2)

noncomputable def Particles.groundEnergy {N : ℕ} (S : Particles N) : ℝ :=
  sInf (S.energy '' {ψ | S.IsState ψ})

/-- The Pauli principle for electrons, of which the first `up` have spin up and the rest spin down. -/
def Pauli {N : ℕ} (up : ℕ) (ψ : (Fin N → Space) → ℝ) : Prop :=
  ∀ i j : Fin N, i ≠ j → (i.val < up ↔ j.val < up) → ∀ x, ψ (x ∘ Equiv.swap i j) = -ψ x

/-- The Coulomb energy of electrons at `x`, among nuclei given as (charge, position). -/
noncomputable def coulomb {N : ℕ} (nuclei : List (ℝ × Space)) (x : Fin N → Space) : ℝ :=
  ∑ i, ((∑ j ∈ Finset.Iio i, 1 / ‖x i - x j‖) - (nuclei.map fun n => n.1 / ‖x i - n.2‖).sum)

/-- The Coulomb repulsion of the nuclei, with each pair counted once. -/
noncomputable def nuclearRepulsion : List (ℝ × Space) → ℝ
  | [] => 0
  | n :: rest => (rest.map fun m => n.1 * m.1 / ‖n.2 - m.2‖).sum + nuclearRepulsion rest

/-- `N` electrons, `up` of them with spin up, among fixed nuclei. -/
noncomputable def molecule (N up : ℕ) (nuclei : List (ℝ × Space)) : Particles N where
  mass _ := 1
  potential x := coulomb nuclei x + nuclearRepulsion nuclei
  Allowed := Pauli up

/-- The same particles, with a further condition on their wave function. -/
def Particles.restrict {N : ℕ} (S : Particles N) (P : ((Fin N → Space) → ℝ) → Prop) : Particles N :=
  { S with Allowed := fun ψ => S.Allowed ψ ∧ P ψ }

/-- The same particles, with `V` added to their potential energy. -/
def Particles.perturb {N : ℕ} (S : Particles N) (V : (Fin N → Space) → ℝ) : Particles N :=
  { S with potential := fun x => S.potential x + V x }

/-- The energy levels, by the min-max principle. They are counted from 0, with multiplicity. -/
noncomputable def Particles.level {N : ℕ} (S : Particles N) (k : ℕ) : ℝ :=
  sInf {E | ∃ ψ : Fin (k + 1) → (Fin N → Space) → ℝ, ∀ c : Fin (k + 1) → ℝ, ∑ a, c a ^ 2 = 1 →
    S.IsState (∑ a, c a • ψ a) ∧ S.energy (∑ a, c a • ψ a) ≤ E}

noncomputable def mean {N : ℕ} (f ψ : (Fin N → Space) → ℝ) : ℝ :=
  ∫ x, f x * ψ x ^ 2

/-- The value of `A` in the ground state, or its least value if there are several: the lower limit of
`A ψ` as the energy of `ψ` tends to the lowest. -/
noncomputable def Particles.groundValue {N : ℕ} (S : Particles N) (A : ((Fin N → Space) → ℝ) → ℝ) : ℝ :=
  sSup {a | ∃ ε > 0, ∀ ψ, S.IsState ψ → S.energy ψ ≤ S.groundEnergy + ε → a ≤ A ψ}

/-- The ground-state energy with nuclei of the given charges at `R`. -/
noncomputable def surface (N up : ℕ) {M : ℕ} (charges : Fin M → ℝ) (R : Fin M → Space) : ℝ :=
  (molecule N up (List.ofFn fun a => (charges a, R a))).groundEnergy

noncomputable def energyAt : (Fin 3 → Space) → ℝ :=
  surface 10 5 ![5, 3, 1]

noncomputable def quantity : ℝ :=
  sInf (energyAt '' {R | Function.Injective R})

def Claim (bound : ℝ) : Prop :=
  bound ≤ quantity
```

## Numerical facts

These assertions were checked in ball arithmetic. The proof assumes them, as the proposition `Facts` about exact real numbers, with their definitions in the namespace `Numerics`. A body of `...` stands for an array in the certificate.

```python
# Left out here: 87 repetitive lines, which define qm_gauss_derivative, qm_gauss_coefficient, qm_boys_down, qm_hermite_coulomb, qm_cell, qm_below_gaussian, qm_below_shell, qm_below_soft, qm_below_power, qm_below_poles, qm_expansion, qm_product and more.

def erfc(x: Real) -> Real:
    return 1 - erf(x)
def Ln(L: Nat) -> Nat:
    ...
def Lc(L: Nat, k: Nat) -> Real:
    ...
def La(L: Nat, k: Nat) -> Real:
    ...
def Lev(L: Nat, t: Real) -> Real:
    return sum((Lc(L, k) * exp(-La(L, k) * t) for k in range(Ln(L))))
def Llo(L: Nat, t0: Real, t1: Real) -> Real:
    return sum((Lc(L, k) * exp(-La(L, k) * (t0 if Lc(L, k) < 0 else t1)) for k in range(Ln(L))))
def Ltail(L: Nat, t: Real) -> Real:
    return sum((Lc(L, k) * exp(-La(L, k) * t) if Lc(L, k) < 0 or La(L, k) == 0 else 0 for k in range(Ln(L))))
def node(r: Real, n: Nat, i: Nat) -> Real:
    return r * (i / n) ** 2
@table(16)
def yl(t: Nat) -> Nat:
    return 3333333222221110 // 10 ** t % 10
@table(16)
def yk(t: Nat) -> Nat:
    return 2233312213111111 // 10 ** t % 10
@table(16, 3)
def yc(t: Nat, k: Nat) -> Real:
    return real((4475746445444444 if k == 0 else 220232232333333 if k == 1 else 3320233332333333) // 10 ** t % 10) - 3
@table(16, 3, 3)
def yp(t: Nat, k: Nat, d: Nat) -> Nat:
    return ((3210012210011000 if d == 0 else 111000110010 if d == 1 else 123210012100100) if k == 0 else (1032200002000000 if d == 0 else 2200103200000000 if d == 1 else 101000000000000) if k == 1 else 10000000000000 if d == 0 else 22300002000000 if d == 1 else 1000000000000) // 10 ** t % 10
@table(16)
def yn(t: Nat) -> Real:
    return real(8 if t == 0 else 24 if t == 1 else 24 if t == 2 else 24 if t == 3 else 120 if t == 4 else 120 if t == 5 else 10 if t == 6 else 120 if t == 7 else 30 if t == 8 else 35 if t == 9 else 840 if t == 10 else 21 if t == 11 else 14 if t == 12 else 21 if t == 13 else 210 if t == 14 else 35) / (32 * pi)
def mom1(j: Nat, h: Real, v: Real) -> Real:
    return 1 if j == 0 else v if j == 1 else v * mom1(j - 1, h, v) + h * real(j - 1) * mom1(j - 2, h, v)
def mom2(i: Nat, j: Nat, h: Real, v: Real, w: Real) -> Real:
    return mom1(j, h, v) if i == 0 else mom2(i - 1, j + 1, h, v, w) + w * mom2(i - 1, j, h, v, w)
def tri(a: Real, A: Real, i: Nat, b: Real, B: Real, j: Nat, g: Real, C: Real) -> Real:
    p = a + b + g
    w = B - A
    c = C - B
    m = g * c - a * w
    v = m / p
    return sqrt(pi / p) * exp(m * v - a * w * w - g * c * c) * mom2(i, j, 1 / (2 * p), v, w)
def po1(e: Nat, i: Nat, j: Nat, b: Real, h: Real, v: Real, w: Real) -> Real:
    return mom2(i, j, h, v, w) if e == 0 else (0 if j == 0 else j * po1(e - 1, i, j - 1, b, h, v, w)) - 2 * b * po1(e - 1, i, j + 1, b, h, v, w)
def po2(d: Nat, e: Nat, i: Nat, j: Nat, a: Real, b: Real, h: Real, v: Real, w: Real) -> Real:
    return po1(e, i, j, b, h, v, w) if d == 0 else (0 if i == 0 else i * po2(d - 1, e, i - 1, j, a, b, h, v, w)) - 2 * a * po2(d - 1, e, i + 1, j, a, b, h, v, w)
def tr2(d: Nat, e: Nat, a: Real, A: Real, i: Nat, b: Real, B: Real, j: Nat, g: Real, C: Real) -> Real:
    p = a + b + g
    w = B - A
    c = C - B
    m = g * c - a * w
    v = m / p
    return sqrt(pi / p) * exp(m * v - a * w * w - g * c * c) * po2(d, e, i, j, a, b, 1 / (2 * p), v, w)
def onz(d: Nat, z: Real) -> Real:
    return z if d == 2 else 0
def ytri(a: Real, A: Real, s: Nat, b: Real, B: Real, t: Nat, g: Real, C: Real) -> Real:
    p = a + b + g
    w = B - A
    c = C - B
    m = g * c - a * w
    v = m / p
    h = 1 / (2 * p)
    return 0 if (yp(s, 0, 0) + yp(t, 0, 0)) % 2 == 1 or (yp(s, 0, 1) + yp(t, 0, 1)) % 2 == 1 else sqrt(pi / p) ** 3 * exp(m * v - a * w * w - g * c * c) * sum((yc(s, k) * yc(t, l) * (mom2(yp(s, k, 0), yp(t, l, 0), h, 0, 0) * mom2(yp(s, k, 1), yp(t, l, 1), h, 0, 0) * mom2(yp(s, k, 2), yp(t, l, 2), h, v, w)) for k in range(yk(s)) for l in range(yk(t))))

def nA() -> Nat:
    ...
def AW(a: Nat) -> Nat:
    ...
def AP(a: Nat) -> Nat:
    ...
def AV(a: Nat) -> Nat:
    ...
def AN(a: Nat) -> Nat:
    ...
def An(a: Nat) -> Nat:
    ...
def Anb(a: Nat, l: Nat) -> Nat:
    ...
def Anf(a: Nat, l: Nat) -> Nat:
    ...
def AZ(a: Nat) -> Real:
    ...
def Anu(a: Nat) -> Real:
    ...
def Akap(a: Nat) -> Real:
    ...
def Arho(a: Nat) -> Real:
    ...
def Aeps(a: Nat) -> Real:
    ...
def Am(a: Nat) -> Real:
    ...
def Ama(a: Nat) -> Real:
    ...
def As(a: Nat) -> Real:
    ...
def Ath(a: Nat) -> Real:
    ...
def Amax(a: Nat) -> Real:
    ...
def Adel(a: Nat) -> Real:
    ...
def Ar(a: Nat, i: Nat) -> Real:
    ...
def Abe(a: Nat, l: Nat, j: Nat) -> Real:
    ...
def Afe(a: Nat, l: Nat, j: Nat) -> Real:
    ...
def Apsi(a: Nat, l: Nat, k: Nat, j: Nat) -> Real:
    ...
def AC(a: Nat, l: Nat, k: Nat, j: Nat) -> Real:
    ...
def Ainv(a: Nat, l: Nat, k: Nat, j: Nat) -> Real:
    ...
def ricneg(a: Nat, r: Real) -> Real:
    return Am(a) * exp(-Ama(a) * (r ** 2 + Arho(a))) * (sum((2 * (La(AP(a), k) + Ama(a)) * Lc(AP(a), k) * exp(-La(AP(a), k) * r ** 2) for k in range(Ln(AP(a))))) + 2 * Lev(AP(a), r ** 2) ** 2)
def ricpos(a: Nat, r: Real) -> Real:
    return Lev(AW(a), r ** 2 + Arho(a)) + 3 * (Am(a) * exp(-Ama(a) * (r ** 2 + Arho(a)))) * Lev(AP(a), r ** 2)
def radW(a: Nat, i: Nat) -> Real:
    return (1 + 1 / As(a)) * Lev(AW(a), Ar(a, i) ** 2) * (Ar(a, i + 1) - Ar(a, i))
def radtau(a: Nat) -> Real:
    return Ath(a) / 2 - Adel(a) - (1 + 1 / As(a)) * sum((Lc(AW(a), k) * (exp(-La(AW(a), k) * Ar(a, An(a) + 1) ** 2) / (2 * La(AW(a), k))) for k in range(Ln(AW(a)))))
def rG(a: Nat, l: Nat, j: Nat) -> Real:
    return Afe(a, l, j) if j < Anf(a, l) else Abe(a, l, j - Anf(a, l))
def rA(a: Nat, l: Nat, j: Nat) -> Real:
    return 1 / (2 * rG(a, l, j)) if j < Anf(a, l) else l + 1 / 2 + Akap(a) / (2 * rG(a, l, j))
def rB(a: Nat, l: Nat, j: Nat) -> Real:
    return 0 if j < Anf(a, l) else -rG(a, l, j)
def hmom(l: Nat, g: Real) -> Real:
    return sqrt(pi / g) / 2 if l == 0 else (real(l) - 1 / 2) / g * hmom(l - 1, g)
def gramNN(a: Nat, l: Nat, i: Nat, j: Nat) -> Real:
    return min(Ar(a, i + 1), Ar(a, j + 1)) ** (2 * l + 1) / (2 * real(l) + 1) / (Ar(a, i + 1) ** l * Ar(a, j + 1) ** l)
def gramNG(a: Nat, l: Nat, i: Nat, j: Nat) -> Real:
    return Ar(a, i + 1) ** (l + 1) * (rA(a, l, j) * boys(l, rG(a, l, j) * Ar(a, i + 1) ** 2) + rB(a, l, j) * Ar(a, i + 1) ** 2 * boys(l + 1, rG(a, l, j) * Ar(a, i + 1) ** 2))
def gramGG(a: Nat, l: Nat, i: Nat, j: Nat) -> Real:
    return rA(a, l, i) * rA(a, l, j) * hmom(l, rG(a, l, i) + rG(a, l, j)) + (rA(a, l, i) * rB(a, l, j) + rB(a, l, i) * rA(a, l, j)) * hmom(l + 1, rG(a, l, i) + rG(a, l, j)) + rB(a, l, i) * rB(a, l, j) * hmom(l + 2, rG(a, l, i) + rG(a, l, j))
def rp_max0(k: Nat) -> Nat:
    return 0 if k == 0 else max(rp_max0(k - 1), An((k - 1) // 5))
def rp_max1(k: Nat) -> Nat:
    return 0 if k == 0 else max(rp_max1(k - 1), Anf((k - 1) // 5, (k - 1) % 5) + Anb((k - 1) // 5, (k - 1) % 5))
def rp_NG_def(a: Nat, l: Nat, i: Nat, j: Nat) -> Real:
    return gramNG(a, l, i, j)
@table(nA(), 5, rp_max0(nA() * 5), rp_max1(nA() * 5))
def rp_NG_tab(a: Nat, l: Nat, i: Nat, j: Nat) -> Real:
    return rp_NG_def(a, l, i, j) if i < An(a) and j < Anf(a, l) + Anb(a, l) else 0
def rp_NG(a: Nat, l: Nat, i: Nat, j: Nat) -> Real:
    return rp_NG_tab(a, l, i, j) if i < An(a) and j < Anf(a, l) + Anb(a, l) else rp_NG_def(a, l, i, j)
def rp_max2(k: Nat) -> Nat:
    return 0 if k == 0 else max(rp_max2(k - 1), An((k - 1) // 5) + Anf((k - 1) // 5, (k - 1) % 5) + Anb((k - 1) // 5, (k - 1) % 5))
def rp_G_def(a: Nat, l: Nat, i: Nat, j: Nat) -> Real:
    return ((gramNN(a, l, i, j) if j < An(a) else rp_NG(a, l, i, j - An(a))) if i < An(a) else rp_NG(a, l, j, i - An(a)) if j < An(a) else gramGG(a, l, i - An(a), j - An(a))) + (1e-20 if i == j and An(a) + Anf(a, l) <= i else 0)
@table(nA(), 5, rp_max2(nA() * 5), rp_max2(nA() * 5))
def rp_G_tab(a: Nat, l: Nat, i: Nat, j: Nat) -> Real:
    return rp_G_def(a, l, i, j) if i < An(a) + Anf(a, l) + Anb(a, l) and j < An(a) + Anf(a, l) + Anb(a, l) else 0
def rp_G(a: Nat, l: Nat, i: Nat, j: Nat) -> Real:
    return rp_G_tab(a, l, i, j) if i < An(a) + Anf(a, l) + Anb(a, l) and j < An(a) + Anf(a, l) + Anb(a, l) else rp_G_def(a, l, i, j)
def rp_max3(k: Nat) -> Nat:
    return 0 if k == 0 else max(rp_max3(k - 1), Anb((k - 1) // 5, (k - 1) % 5))
def rp_max4(k: Nat) -> Nat:
    return 0 if k == 0 else max(rp_max4(k - 1), An((k - 1) // 5) + Anf((k - 1) // 5, (k - 1) % 5))
def rp_M_def(a: Nat, l: Nat, k: Nat, i: Nat) -> Real:
    return sum((Ainv(a, l, k, j) * rp_G(a, l, An(a) + Anf(a, l) + j, i) for j in range(Anb(a, l))))
@table(nA(), 5, rp_max3(nA() * 5), rp_max4(nA() * 5))
def rp_M_tab(a: Nat, l: Nat, k: Nat, i: Nat) -> Real:
    return rp_M_def(a, l, k, i) if k < Anb(a, l) and i < An(a) + Anf(a, l) else 0
def rp_M(a: Nat, l: Nat, k: Nat, i: Nat) -> Real:
    return rp_M_tab(a, l, k, i) if k < Anb(a, l) and i < An(a) + Anf(a, l) else rp_M_def(a, l, k, i)
def rp_H_def(a: Nat, l: Nat, k: Nat, i: Nat) -> Real:
    return rp_G(a, l, An(a) + Anf(a, l) + k, i) + rp_G(a, l, i, An(a) + Anf(a, l) + k) - sum((rp_G(a, l, An(a) + Anf(a, l) + k, An(a) + Anf(a, l) + j) * rp_M(a, l, j, i) for j in range(Anb(a, l))))
@table(nA(), 5, rp_max3(nA() * 5), rp_max4(nA() * 5))
def rp_H_tab(a: Nat, l: Nat, k: Nat, i: Nat) -> Real:
    return rp_H_def(a, l, k, i) if k < Anb(a, l) and i < An(a) + Anf(a, l) else 0
def rp_H(a: Nat, l: Nat, k: Nat, i: Nat) -> Real:
    return rp_H_tab(a, l, k, i) if k < Anb(a, l) and i < An(a) + Anf(a, l) else rp_H_def(a, l, k, i)
assert all(((0 <= AZ(a) and 0 < Anu(a) and (0 < Akap(a)) and (0 <= Arho(a)) and (0 <= Aeps(a)) and (0 <= Am(a)) and (0 < Ama(a)) and (0 < As(a)) and (0 <= Ath(a)) and (0 < Amax(a)) and (0 < AN(a)) and (0 < Ln(AW(a))) and all((0 < La(AW(a), kv3) and 0 < Lc(AW(a), kv3) for kv3 in range(Ln(AW(a))))) and all((0 < La(AP(a), kv4) and 0 < Lc(AP(a), kv4) for kv4 in range(Ln(AP(a))))) and all((0 <= La(AV(a), kv5) for kv5 in range(Ln(AV(a))))) and (Anb(a, 4) == 0)) and ((2 <= Anu(a) ** 2 * Amax(a) ** 2 and 2 <= Ama(a) * Amax(a) ** 2 and (AZ(a) * Amax(a) * exp(-Anu(a) ** 2 * Amax(a) ** 2) + Amax(a) ** 4 * ricneg(a, Amax(a)) <= Aeps(a) / 8) and (1 <= Lc(AW(a), 0) * Ltail(AV(a), Amax(a) ** 2))) and all((AZ(a) * erfc(Anu(a) * node(Amax(a), AN(a), iv6)) + node(Amax(a), AN(a), iv6 + 1) ** 3 * ricneg(a, node(Amax(a), AN(a), iv6)) <= node(Amax(a), AN(a), iv6) * ricpos(a, node(Amax(a), AN(a), iv6 + 1)) + Aeps(a) / (8 * node(Amax(a), AN(a), iv6 + 1)) and 1 <= Lev(AW(a), node(Amax(a), AN(a), iv6 + 1) ** 2) * exp(La(AW(a), 0) * node(Amax(a), AN(a), iv6) ** 2) * Llo(AV(a), node(Amax(a), AN(a), iv6) ** 2, node(Amax(a), AN(a), iv6 + 1) ** 2) for iv6 in range(AN(a))))) and (Ar(a, 0) == 0 and 0 < radtau(a) and all((Ar(a, iv9) < Ar(a, iv9 + 1) and 11 * radW(a, iv9) * (Ar(a, iv9 + 1) - Ar(a, iv9)) <= Adel(a) for iv9 in range(An(a) + 1)))) and all(((all((0 < Afe(a, lv1, jv10) for jv10 in range(Anf(a, lv1)))) and all((0 < Abe(a, lv1, jv10) for jv10 in range(Anb(a, lv1)))) and psd(Anf(a, lv1), lambda iv10, jv10: (radtau(a) if iv10 == jv10 else 0) - sum((Apsi(a, lv1, iv10, pv10) * sum((AC(a, lv1, pv10, qv10) * Apsi(a, lv1, jv10, qv10) for qv10 in range(Anf(a, lv1)))) for pv10 in range(Anf(a, lv1)))))) and psd(An(a) + Anf(a, lv1), lambda iv11, jv11: ((radtau(a) / (1.1 * radW(a, iv11 + 1)) if iv11 == jv11 else 0) if iv11 < An(a) else 0 if jv11 < An(a) else AC(a, lv1, iv11 - An(a), jv11 - An(a))) - (rp_G(a, lv1, iv11, jv11) - sum((rp_M(a, lv1, kv11, iv11) * rp_H(a, lv1, kv11, jv11) for kv11 in range(Anb(a, lv1)))))) for lv1 in range(5))) for a in range(nA())))

def nK() -> Nat:
    ...
def KL(k: Nat) -> Nat:
    ...
def KN(k: Nat) -> Nat:
    ...
def Kmu(k: Nat) -> Real:
    ...
def Kg(k: Nat) -> Real:
    ...
def Kmax(k: Nat) -> Real:
    ...
assert all((0 < Kmu(k) and 0 < Kmax(k) and (0 < KN(k)) and all((0 <= La(KL(k), kv2) for kv2 in range(Ln(KL(k))))) and (Kmu(k) ** 2 <= Kg(k) and 1 / Kmax(k) <= 2 * (Kg(k) - Kmu(k) ** 2) * Kmax(k) - Kmu(k) / 5 and (Kmax(k) <= 1 / (5 * sqrt(pi)) * exp(Kg(k) * Kmax(k) ** 2 - (Kmu(k) * Kmax(k) + 1 / 10) ** 2) * Ltail(KL(k), Kmax(k) ** 2))) and all((node(Kmax(k), KN(k), iv1 + 1) <= erfc(Kmu(k) * node(Kmax(k), KN(k), iv1 + 1)) * exp(Kg(k) * node(Kmax(k), KN(k), iv1) ** 2) * Llo(KL(k), node(Kmax(k), KN(k), iv1) ** 2, node(Kmax(k), KN(k), iv1 + 1) ** 2) for iv1 in range(KN(k)))) for k in range(nK())))
def nE() -> Nat:
    ...
def En(c: Nat) -> Nat:
    ...
def EK(c: Nat) -> Nat:
    ...
def Et(c: Nat, p: Nat) -> Nat:
    ...
def Enu(c: Nat) -> Nat:
    ...
def Eu(c: Nat, p: Nat, d: Nat) -> Nat:
    ...
def EUp(c: Nat, u: Nat) -> Nat:
    ...
def Er(c: Nat, w: Nat) -> Nat:
    ...
def Epa(c: Nat, p: Nat, r: Nat, d: Nat) -> Nat:
    ...
def Elo(c: Nat, u: Nat) -> Nat:
    ...
def Ehi(c: Nat, u: Nat) -> Nat:
    ...
def Eoff(c: Nat, w: Nat) -> Nat:
    ...
def Ee(c: Nat, p: Nat) -> Real:
    ...
def Ez(c: Nat, p: Nat) -> Real:
    ...
def Eb(c: Nat) -> Real:
    ...
def Ebe(c: Nat) -> Real:
    ...
def Eo(c: Nat, p: Nat, q: Nat) -> Real:
    ...
def Ec(c: Nat) -> Real:
    ...
def Edel(c: Nat) -> Real:
    ...
def Emin(c: Nat) -> Real:
    ...
def EUe(c: Nat, u: Nat) -> Real:
    ...
def EUz(c: Nat, u: Nat) -> Real:
    ...
def EX(c: Nat, p: Nat, q: Nat) -> Real:
    ...
def Ebd(c: Nat, k: Nat) -> Real:
    ...
def Estep(c: Nat) -> Real:
    ...
def EL(i: Nat) -> Real:
    ...
def omn(c: Nat) -> Nat:
    return 1 if Ebe(c) == 0 else 2
def omc(c: Nat, j: Nat) -> Real:
    return (1 + Eb(c) if Ebe(c) == 0 else 1) if j == 0 else Eb(c)
def ome(c: Nat, j: Nat) -> Real:
    return 0 if j == 0 else Ebe(c) / 4
def lin(k: Nat, x: Real) -> Real:
    return 1 if k == 0 else x
def gem(k1: Nat, k2: Nat, k3: Nat, k4: Nat, a1: Real, a2: Real, a3: Real, a4: Real, A1: Real, A2: Real, A3: Real, A4: Real, g: Real, t: Real) -> Real:
    u = a1 + a2 - g - t
    v = a3 + a4 - g - t
    o = g - t
    D = u * v - o * o
    m1 = a1 * A1 + a2 * A2
    m2 = a3 * A3 + a4 * A4
    x = (v * m1 - o * m2) / D
    y = (u * m2 - o * m1) / D
    l1 = lin(k1, x - A1)
    l2 = lin(k2, x - A2)
    l3 = lin(k3, y - A3)
    l4 = lin(k4, y - A4)
    return pi / sqrt(D) * exp(x * m1 + y * m2 - (a1 * A1 * A1 + a2 * A2 * A2 + a3 * A3 * A3 + a4 * A4 * A4)) * (l1 * l2 * l3 * l4 + (0 if k1 + k2 + k3 + k4 < 2 else (real(k1 * k2) * l3 * l4 * v + real(k3 * k4) * l1 * l2 * u - (k1 * l2 + k2 * l1) * (k3 * l4 + k4 * l3) * o + real(k1 * k2 * k3 * k4) * (u * v + 2 * o * o) / (2 * D)) / (2 * D)))
def gemu(c: Nat, d: Nat, p: Nat, r: Nat, q: Nat, s: Nat, k: Nat, j: Nat) -> Real:
    return gem(EUp(c, p), EUp(c, r), EUp(c, q), EUp(c, s), EUe(c, p), EUe(c, r), EUe(c, q), EUe(c, s), onz(d, EUz(c, p)), onz(d, EUz(c, r)), onz(d, EUz(c, q)), onz(d, EUz(c, s)), Kg(EK(c)) - La(KL(EK(c)), k), ome(c, j))
def eS(c: Nat, p: Nat, q: Nat) -> Real:
    return ytri(Ee(c, p), Ez(c, p), Et(c, p), Ee(c, q), Ez(c, q), Et(c, q), 0, 0)
def ee_max0(k: Nat) -> Nat:
    return 0 if k == 0 else max(ee_max0(k - 1), En(k - 1))
def ee_S_def(c: Nat, p: Nat, q: Nat) -> Real:
    return eS(c, p, q)
@table(nE(), ee_max0(nE()), ee_max0(nE()))
def ee_S_tab(c: Nat, p: Nat, q: Nat) -> Real:
    return ee_S_def(c, p, q) if p < En(c) and q < En(c) else 0
def ee_S(c: Nat, p: Nat, q: Nat) -> Real:
    return ee_S_tab(c, p, q) if p < En(c) and q < En(c) else ee_S_def(c, p, q)
def ee_max1(k: Nat) -> Nat:
    return 0 if k == 0 else max(ee_max1(k - 1), En(k - 1) * En(k - 1))
def ee_cl_def(c: Nat, i: Nat) -> Nat:
    return (yp(Et(c, i // En(c)), 0, 0) + yp(Et(c, i % En(c)), 0, 0)) % 2 + 2 * ((yp(Et(c, i // En(c)), 0, 1) + yp(Et(c, i % En(c)), 0, 1)) % 2)
@table(nE(), ee_max1(nE()))
def ee_cl_tab(c: Nat, i: Nat) -> Nat:
    return ee_cl_def(c, i) if i < En(c) * En(c) else 0
def ee_cl(c: Nat, i: Nat) -> Nat:
    return ee_cl_tab(c, i) if i < En(c) * En(c) else ee_cl_def(c, i)
def ee_max2(k: Nat) -> Nat:
    return 0 if k == 0 else max(ee_max2(k - 1), max(Er(k - 1, 0), max(Er(k - 1, 1), Er(k - 1, 2))))
def ee_L1_def(c: Nat, w: Nat, p: Nat, q: Nat, k: Nat) -> Real:
    return Estep(c) * sum((EX(c, q, s) * EL(Eoff(c, w) + (p * En(c) + s) * Er(c, w) + k) for s in range(En(c)))) if k < Er(c, w) else 0
@table(nE(), 3, ee_max0(nE()), ee_max0(nE()), ee_max2(nE()))
def ee_L1_tab(c: Nat, w: Nat, p: Nat, q: Nat, k: Nat) -> Real:
    return ee_L1_def(c, w, p, q, k) if w < 3 and p < En(c) and (q < En(c)) and (k < max(Er(c, 0), max(Er(c, 1), Er(c, 2)))) else 0
def ee_L1(c: Nat, w: Nat, p: Nat, q: Nat, k: Nat) -> Real:
    return ee_L1_tab(c, w, p, q, k) if w < 3 and p < En(c) and (q < En(c)) and (k < max(Er(c, 0), max(Er(c, 1), Er(c, 2)))) else ee_L1_def(c, w, p, q, k)
def ee_L2_def(c: Nat, w: Nat, i: Nat, k: Nat) -> Real:
    return sum((EX(c, i // En(c), r) * ee_L1(c, w, r, i % En(c), k) for r in range(En(c))))
@table(nE(), 3, ee_max1(nE()), ee_max2(nE()))
def ee_L2_tab(c: Nat, w: Nat, i: Nat, k: Nat) -> Real:
    return ee_L2_def(c, w, i, k) if w < 3 and i < En(c) * En(c) and (k < max(Er(c, 0), max(Er(c, 1), Er(c, 2)))) else 0
def ee_L2(c: Nat, w: Nat, i: Nat, k: Nat) -> Real:
    return ee_L2_tab(c, w, i, k) if w < 3 and i < En(c) * En(c) and (k < max(Er(c, 0), max(Er(c, 1), Er(c, 2)))) else ee_L2_def(c, w, i, k)
def ee_A_def(c: Nat, p: Nat, q: Nat) -> Real:
    return sum((EX(c, p, k) * EX(c, q, k) for k in range(En(c))))
@table(nE(), ee_max0(nE()), ee_max0(nE()))
def ee_A_tab(c: Nat, p: Nat, q: Nat) -> Real:
    return ee_A_def(c, p, q) if p < En(c) and q < En(c) else 0
def ee_A(c: Nat, p: Nat, q: Nat) -> Real:
    return ee_A_tab(c, p, q) if p < En(c) and q < En(c) else ee_A_def(c, p, q)
def ee_A2_def(c: Nat, p: Nat, q: Nat) -> Real:
    return sum((ee_A(c, r, p) * ee_S(c, r, s) * ee_A(c, s, q) for r in range(En(c)) for s in range(En(c))))
@table(nE(), ee_max0(nE()), ee_max0(nE()))
def ee_A2_tab(c: Nat, p: Nat, q: Nat) -> Real:
    return ee_A2_def(c, p, q) if p < En(c) and q < En(c) else 0
def ee_A2(c: Nat, p: Nat, q: Nat) -> Real:
    return ee_A2_tab(c, p, q) if p < En(c) and q < En(c) else ee_A2_def(c, p, q)
def ee_ZZ_def(c: Nat, w: Nat, i: Nat, j: Nat) -> Real:
    return sum((ee_L2(c, w, i, k) * ee_L2(c, w, j, k) for k in range(Er(c, w)))) if ee_cl(c, i) == ee_cl(c, j) else 0
@table(nE(), 3, ee_max1(nE()), ee_max1(nE()))
def ee_ZZ_tab(c: Nat, w: Nat, i: Nat, j: Nat) -> Real:
    return ee_ZZ_def(c, w, i, j) if w < 3 and i < En(c) * En(c) and (j < En(c) * En(c)) else 0
def ee_ZZ(c: Nat, w: Nat, i: Nat, j: Nat) -> Real:
    return ee_ZZ_tab(c, w, i, j) if w < 3 and i < En(c) * En(c) and (j < En(c) * En(c)) else ee_ZZ_def(c, w, i, j)
def ee_Z(c: Nat, w: Nat, p: Nat, q: Nat, r: Nat, s: Nat) -> Real:
    return ee_ZZ(c, w, p * En(c) + q, r * En(c) + s)
def ee_zb(c: Nat, p: Nat, q: Nat) -> Real:
    return sum((ee_L2(c, 1, p * En(c) + q, k) * Ebd(c, k) for k in range(Er(c, 1)))) if ee_cl(c, p * En(c) + q) == 0 else 0
def ee_Y1(c: Nat, p: Nat, q: Nat, r: Nat, s: Nat) -> Real:
    return ee_Z(c, 0, p, q, r, s) + ee_Z(c, 1, r, p, q, s) - ee_Z(c, 2, r, p, q, s) / 2 - ee_Z(c, 2, s, p, q, r)
def ee_Y2(c: Nat, p: Nat, q: Nat, r: Nat, s: Nat) -> Real:
    return ee_Y1(c, p, q, r, s) + ee_Y1(c, q, p, s, r) - Edel(c) * (2 * (ee_A(c, p, r) * ee_A(c, q, s)) - ee_A2(c, p, r) * ee_A2(c, q, s))
def ee_oo(c: Nat, q: Nat, s: Nat) -> Real:
    return -(sum((ee_S(c, p, r) * (ee_Z(c, 0, p, q, s, r) + ee_Z(c, 0, q, p, r, s) - 2 * ee_Z(c, 0, p, q, r, s) - 2 * ee_Z(c, 0, q, p, s, r) + ee_Z(c, 1, p, q, r, s) + 3 / 2 * ee_Z(c, 2, p, q, r, s)) for p in range(En(c)) for r in range(En(c)))) + 2 * ee_zb(c, q, s))
def ee_max3(k: Nat) -> Nat:
    return 0 if k == 0 else max(ee_max3(k - 1), Enu(k - 1))
def ee_max4(k: Nat) -> Nat:
    return 0 if k == 0 else max(ee_max4(k - 1), Ln(KL(EK(k - 1))))
def ee_max5(k: Nat) -> Nat:
    return 0 if k == 0 else max(ee_max5(k - 1), omn(k - 1))
def ee_GX_def(c: Nat, u: Nat, v: Nat, k: Nat, j: Nat) -> Real:
    return gemu(c, 0, Elo(c, u), Ehi(c, u), Elo(c, v), Ehi(c, v), k, j)
@table(nE(), ee_max3(nE()), ee_max3(nE()), ee_max4(nE()), ee_max5(nE()))
def ee_GX_tab(c: Nat, u: Nat, v: Nat, k: Nat, j: Nat) -> Real:
    return ee_GX_def(c, u, v, k, j) if u < Enu(c) and v < Enu(c) and (k < Ln(KL(EK(c)))) and (j < omn(c)) else 0
def ee_GX(c: Nat, u: Nat, v: Nat, k: Nat, j: Nat) -> Real:
    return ee_GX_tab(c, u, v, k, j) if u < Enu(c) and v < Enu(c) and (k < Ln(KL(EK(c)))) and (j < omn(c)) else ee_GX_def(c, u, v, k, j)
def ee_GZ_def(c: Nat, u: Nat, v: Nat, k: Nat, j: Nat) -> Real:
    return Lc(KL(EK(c)), k) * omc(c, j) * gemu(c, 2, Elo(c, u), Ehi(c, u), Elo(c, v), Ehi(c, v), k, j)
@table(nE(), ee_max3(nE()), ee_max3(nE()), ee_max4(nE()), ee_max5(nE()))
def ee_GZ_tab(c: Nat, u: Nat, v: Nat, k: Nat, j: Nat) -> Real:
    return ee_GZ_def(c, u, v, k, j) if u < Enu(c) and v < Enu(c) and (k < Ln(KL(EK(c)))) and (j < omn(c)) else 0
def ee_GZ(c: Nat, u: Nat, v: Nat, k: Nat, j: Nat) -> Real:
    return ee_GZ_tab(c, u, v, k, j) if u < Enu(c) and v < Enu(c) and (k < Ln(KL(EK(c)))) and (j < omn(c)) else ee_GZ_def(c, u, v, k, j)
def ee_G6(c: Nat, u0: Nat, v0: Nat, u1: Nat, v1: Nat, u2: Nat, v2: Nat) -> Real:
    return sum((ee_GX(c, u0, v0, k, j) * ee_GX(c, u1, v1, k, j) * ee_GZ(c, u2, v2, k, j) for j in range(omn(c)) for k in range(Ln(KL(EK(c))))))
def ee_G4(c: Nat, p: Nat, q: Nat, r: Nat, s: Nat) -> Real:
    return ee_G6(c, Epa(c, p, r, 0), Epa(c, q, s, 0), Epa(c, p, r, 1), Epa(c, q, s, 1), Epa(c, p, r, 2), Epa(c, q, s, 2))
def ee_G_def(c: Nat, i: Nat, j: Nat) -> Real:
    return ee_G4(c, i // En(c), i % En(c), j // En(c), j % En(c))
@table(nE(), ee_max1(nE()), ee_max1(nE()))
def ee_G_tab(c: Nat, i: Nat, j: Nat) -> Real:
    return ee_G_def(c, i, j) if i < En(c) * En(c) and j < En(c) * En(c) else 0
def ee_G(c: Nat, i: Nat, j: Nat) -> Real:
    return ee_G_tab(c, i, j) if i < En(c) * En(c) and j < En(c) * En(c) else ee_G_def(c, i, j)
def ee_Y_def(c: Nat, i: Nat, j: Nat) -> Real:
    return ee_Y2(c, i // En(c), i % En(c), j // En(c), j % En(c))
@table(nE(), ee_max1(nE()), ee_max1(nE()))
def ee_Y_tab(c: Nat, i: Nat, j: Nat) -> Real:
    return ee_Y_def(c, i, j) if i < En(c) * En(c) and j < En(c) * En(c) else 0
def ee_Y(c: Nat, i: Nat, j: Nat) -> Real:
    return ee_Y_tab(c, i, j) if i < En(c) * En(c) and j < En(c) * En(c) else ee_Y_def(c, i, j)
def ee_YG_def(c: Nat, j: Nat, i: Nat) -> Real:
    return sum((ee_Y(c, i, k) * ee_G(c, j, k) if ee_cl(c, k) == ee_cl(c, i) else 0 for k in range(En(c) * En(c)))) if ee_cl(c, i) == ee_cl(c, j) else 0
@table(nE(), ee_max1(nE()), ee_max1(nE()))
def ee_YG_tab(c: Nat, j: Nat, i: Nat) -> Real:
    return ee_YG_def(c, j, i) if j < En(c) * En(c) and i < En(c) * En(c) else 0
def ee_YG(c: Nat, j: Nat, i: Nat) -> Real:
    return ee_YG_tab(c, j, i) if j < En(c) * En(c) and i < En(c) * En(c) else ee_YG_def(c, j, i)
assert all(((EK(c) < nK() and 0 <= Eb(c) and (0 <= Ebe(c)) and (0 <= Edel(c)) and (Kg(EK(c)) < Emin(c)) and (Ebe(c) / 4 < Emin(c)) and all((Et(c, pv5) < 4 and Emin(c) <= Ee(c, pv5) and all((EUe(c, Eu(c, pv5, dv5)) == Ee(c, pv5) and EUz(c, Eu(c, pv5, dv5)) == Ez(c, pv5) and (EUp(c, Eu(c, pv5, dv5)) == yp(Et(c, pv5), 0, dv5)) for dv5 in range(3))) for pv5 in range(En(c))))) and all((Elo(c, Epa(c, pv6, rv6, dv6)) == Eu(c, pv6, dv6) and Ehi(c, Epa(c, pv6, rv6, dv6)) == Eu(c, rv6, dv6) or (Elo(c, Epa(c, pv6, rv6, dv6)) == Eu(c, rv6, dv6) and Ehi(c, Epa(c, pv6, rv6, dv6)) == Eu(c, pv6, dv6)) for pv6 in range(En(c)) for rv6 in range(En(c)) for dv6 in range(3))) and (Ec(c) + (sum((ee_Z(c, 0, pv7, qv7, rv7, sv7) * (4 * ee_S(c, pv7, rv7) * ee_S(c, qv7, sv7) - 2 * ee_S(c, pv7, sv7) * ee_S(c, qv7, rv7)) for pv7 in range(En(c)) for qv7 in range(En(c)) for rv7 in range(En(c)) for sv7 in range(En(c)))) + sum((Ebd(c, kv7) * Ebd(c, kv7) for kv7 in range(Er(c, 1))))) + 45 * Edel(c) <= 0 and psd(En(c), lambda pv7, qv7: ee_oo(c, pv7, qv7) - Eo(c, pv7, qv7)) and all((ee_cl(c, iv7) == ee_cl(c, jv7) or (ee_G(c, iv7, jv7) == 0 and ee_Y(c, iv7, jv7) == 0) for iv7 in range(En(c) * En(c)) for jv7 in range(En(c) * En(c)))) and psd(En(c) * En(c), lambda iv7, jv7: ee_G(c, iv7, jv7) - (sum((ee_G(c, iv7, kv7) * ee_YG(c, jv7, kv7) if ee_cl(c, kv7) == ee_cl(c, iv7) else 0 for kv7 in range(En(c) * En(c)))) if ee_cl(c, iv7) == ee_cl(c, jv7) else 0))) for c in range(nE())))

def nG() -> Nat:
    ...
def Ga(g: Nat, a: Nat) -> Nat:
    ...
def Gc(g: Nat, a: Nat) -> Nat:
    ...
def Gn(g: Nat) -> Nat:
    ...
def Gt(g: Nat, i: Nat) -> Nat:
    ...
def Gnb(g: Nat, a: Nat) -> Nat:
    ...
def Gnf(g: Nat) -> Nat:
    ...
def Gst(g: Nat, j: Nat) -> Nat:
    ...
def Glen(g: Nat, j: Nat) -> Nat:
    ...
def GR(g: Nat) -> Real:
    ...
def Ge(g: Nat, i: Nat) -> Real:
    ...
def Gz(g: Nat, i: Nat) -> Real:
    ...
def GB(g: Nat, a: Nat, k: Nat, i: Nat) -> Real:
    ...
def Gf(g: Nat, j: Nat, k: Nat) -> Real:
    ...
def Gsg(g: Nat, j: Nat) -> Real:
    ...
def gz(g: Nat, a: Nat) -> Real:
    return 0 if a == 0 else GR(g)
def sel(g: Nat, i: Nat, t: Nat, e: Real, z: Real) -> Real:
    return 1 if Gt(g, i) == t and Ge(g, i) == e and (Gz(g, i) == z) else 0
def selA(g: Nat, a: Nat, t: Nat, j: Nat, i: Nat) -> Real:
    return sel(g, i, t, Afe(Ga(g, a), yl(t), j), gz(g, a))
def selE(g: Nat, a: Nat, p: Nat, i: Nat) -> Real:
    return sel(g, i, Et(Gc(g, a), p), Ee(Gc(g, a), p), gz(g, a) + Ez(Gc(g, a), p))
def gb_max0(k: Nat) -> Nat:
    return 0 if k == 0 else max(gb_max0(k - 1), Gn((k - 1) // 2))
def gb_V_def(g: Nat, a: Nat, i: Nat, j: Nat) -> Real:
    return 0 if j < i else sum((Lc(AV(Ga(g, a)), k) * ytri(Ge(g, i), Gz(g, i), Gt(g, i), Ge(g, j), Gz(g, j), Gt(g, j), La(AV(Ga(g, a)), k) - La(AW(Ga(g, a)), 0), gz(g, a)) for k in range(Ln(AV(Ga(g, a))))))
@table(nG(), 2, gb_max0(nG() * 2), gb_max0(nG() * 2))
def gb_V_tab(g: Nat, a: Nat, i: Nat, j: Nat) -> Real:
    return gb_V_def(g, a, i, j) if i < Gn(g) and j < Gn(g) else 0
def gb_V(g: Nat, a: Nat, i: Nat, j: Nat) -> Real:
    return gb_V_tab(g, a, i, j) if i < Gn(g) and j < Gn(g) else gb_V_def(g, a, i, j)
def gb_max1(k: Nat) -> Nat:
    return 0 if k == 0 else max(gb_max1(k - 1), Gnb((k - 1) // 2, (k - 1) % 2))
def gb_VB_def(g: Nat, a: Nat, p: Nat, j: Nat) -> Real:
    return sum((gb_V(g, a, min(p, q), max(p, q)) * GB(g, a, j, q) for q in range(Gn(g))))
@table(nG(), 2, gb_max0(nG() * 2), gb_max1(nG() * 2))
def gb_VB_tab(g: Nat, a: Nat, p: Nat, j: Nat) -> Real:
    return gb_VB_def(g, a, p, j) if p < Gn(g) and j < Gnb(g, a) else 0
def gb_VB(g: Nat, a: Nat, p: Nat, j: Nat) -> Real:
    return gb_VB_tab(g, a, p, j) if p < Gn(g) and j < Gnb(g, a) else gb_VB_def(g, a, p, j)
def gpsi(g: Nat, a: Nat, t: Nat, k: Nat, i: Nat) -> Real:
    return sum((Apsi(Ga(g, a), yl(t), k, j) * selA(g, a, t, j, i) for j in range(Anf(Ga(g, a), yl(t)))))
def grow(g: Nat, j: Nat, i: Nat) -> Real:
    return sum((Gf(g, j, k) if Gst(g, j) + k == i else 0 for k in range(Glen(g, j))))
def gorow(g: Nat, a: Nat, p: Nat, i: Nat) -> Real:
    return sum((Eo(Gc(g, a), p, q) * selE(g, a, q, i) for q in range(En(Gc(g, a)))))
def gm_max0(k: Nat) -> Nat:
    return 0 if k == 0 else max(gm_max0(k - 1), Gn(k - 1))
def gm_PS_def(g: Nat, a: Nat, t: Nat, k: Nat, i: Nat) -> Real:
    return gpsi(g, a, t, k, i)
@table(nG(), 2, 16, 16, gm_max0(nG()))
def gm_PS_tab(g: Nat, a: Nat, t: Nat, k: Nat, i: Nat) -> Real:
    return gm_PS_def(g, a, t, k, i) if a < 2 and t < 16 and (k < 16) and (i < Gn(g)) else 0
def gm_PS(g: Nat, a: Nat, t: Nat, k: Nat, i: Nat) -> Real:
    return gm_PS_tab(g, a, t, k, i) if a < 2 and t < 16 and (k < 16) and (i < Gn(g)) else gm_PS_def(g, a, t, k, i)
def gm_max1(k: Nat) -> Nat:
    return 0 if k == 0 else max(gm_max1(k - 1), Gnf(k - 1))
def gm_F_def(g: Nat, j: Nat, i: Nat) -> Real:
    return grow(g, j, i)
@table(nG(), gm_max1(nG()), gm_max0(nG()))
def gm_F_tab(g: Nat, j: Nat, i: Nat) -> Real:
    return gm_F_def(g, j, i) if j < Gnf(g) and i < Gn(g) else 0
def gm_F(g: Nat, j: Nat, i: Nat) -> Real:
    return gm_F_tab(g, j, i) if j < Gnf(g) and i < Gn(g) else gm_F_def(g, j, i)
def gm_max2(k: Nat) -> Nat:
    return 0 if k == 0 else max(gm_max2(k - 1), max(En(Gc(k - 1, 0)), En(Gc(k - 1, 1))))
def gm_OR_def(g: Nat, a: Nat, p: Nat, i: Nat) -> Real:
    return gorow(g, a, p, i)
@table(nG(), 2, gm_max2(nG()), gm_max0(nG()))
def gm_OR_tab(g: Nat, a: Nat, p: Nat, i: Nat) -> Real:
    return gm_OR_def(g, a, p, i) if a < 2 and p < max(En(Gc(g, 0)), En(Gc(g, 1))) and (i < Gn(g)) else 0
def gm_OR(g: Nat, a: Nat, p: Nat, i: Nat) -> Real:
    return gm_OR_tab(g, a, p, i) if a < 2 and p < max(En(Gc(g, 0)), En(Gc(g, 1))) and (i < Gn(g)) else gm_OR_def(g, a, p, i)
def gm_BB_def(g: Nat, a: Nat, i: Nat, j: Nat) -> Real:
    return sum((GB(g, a, k, i) * GB(g, a, k, j) for k in range(Gnb(g, a))))
@table(nG(), 2, gm_max0(nG()), gm_max0(nG()))
def gm_BB_tab(g: Nat, a: Nat, i: Nat, j: Nat) -> Real:
    return gm_BB_def(g, a, i, j) if a < 2 and i < Gn(g) and (j < Gn(g)) else 0
def gm_BB(g: Nat, a: Nat, i: Nat, j: Nat) -> Real:
    return gm_BB_tab(g, a, i, j) if a < 2 and i < Gn(g) and (j < Gn(g)) else gm_BB_def(g, a, i, j)
def gm_OO_def(g: Nat, a: Nat, i: Nat, j: Nat) -> Real:
    return sum((selE(g, a, p, i) * gm_OR(g, a, p, j) for p in range(En(Gc(g, a)))))
@table(nG(), 2, gm_max0(nG()), gm_max0(nG()))
def gm_OO_tab(g: Nat, a: Nat, i: Nat, j: Nat) -> Real:
    return gm_OO_def(g, a, i, j) if a < 2 and i < Gn(g) and (j < Gn(g)) else 0
def gm_OO(g: Nat, a: Nat, i: Nat, j: Nat) -> Real:
    return gm_OO_tab(g, a, i, j) if a < 2 and i < Gn(g) and (j < Gn(g)) else gm_OO_def(g, a, i, j)
def gm_PP(g: Nat, a: Nat, i: Nat, j: Nat) -> Real:
    return sum((yn(t) * sum((gm_PS(g, a, t, k, i) * gm_PS(g, a, t, k, j) for k in range(Anf(Ga(g, a), yl(t))))) for t in range(16)))
def gm_Mzz(g: Nat, i: Nat, j: Nat) -> Real:
    return sum((gm_OO(g, a, i, j) + As(Ga(g, a)) * gm_BB(g, a, i, j) for a in range(2))) - sum((Gsg(g, k) * (gm_F(g, k, i) * gm_F(g, k, j)) for k in range(Gnf(g))))
def gm_Mzr(g: Nat, i: Nat, j: Nat) -> Real:
    return sum((gm_OO(g, a, i, j) - gm_BB(g, a, i, j) for a in range(2)))
def gm_Mrr(g: Nat, i: Nat, j: Nat) -> Real:
    return sum((gm_OO(g, a, i, j) + 1 / As(Ga(g, a)) * gm_BB(g, a, i, j) + gm_PP(g, a, i, j) for a in range(2)))
assert all((all((Ga(g, av1) < nA() and Gc(g, av1) < nE() and all((La(AW(Ga(g, av1)), 0) < 2 * Ge(g, iv2) for iv2 in range(Gn(g)))) and all((sum((selA(g, av1, tv2, jv2, iv2) for iv2 in range(Gn(g)))) == 1 for tv2 in range(16) for jv2 in range(Anf(Ga(g, av1), yl(tv2))))) and all((sum((selE(g, av1, pv2, iv2) for iv2 in range(Gn(g)))) == 1 for pv2 in range(En(Gc(g, av1))))) and psd(Gnb(g, av1), lambda iv3, jv3: (1 if iv3 == jv3 else 0) - sum((GB(g, av1, iv3, pv3) * gb_VB(g, av1, pv3, jv3) for pv3 in range(Gn(g))))) for av1 in range(2))) and all((Gst(g, jv1) + Glen(g, jv1) <= Gn(g) for jv1 in range(Gnf(g)))) and psd(Gn(g) + Gn(g), lambda iv4, jv4: (gm_Mzz(g, iv4, jv4) if jv4 < Gn(g) else gm_Mzr(g, iv4, jv4 - Gn(g))) if iv4 < Gn(g) else gm_Mzr(g, iv4 - Gn(g), jv4) if jv4 < Gn(g) else gm_Mrr(g, iv4 - Gn(g), jv4 - Gn(g))) for g in range(nG())))

@table(64)
def p2(k: Nat) -> Nat:
    return 2 ** k
def bs(k: Nat, lo: Nat, x: Real) -> Nat:
    return lo if k == 0 else bs(k - 1, lo + p2(k - 1) if real(lo + p2(k - 1)) <= x else lo, x)
@table(4096)
def blt(m: Nat) -> Nat:
    return sum((1 if p2(k) <= m else 0 for k in range(12)))
def fmk(s: Nat, e: Nat, m: Nat) -> Nat:
    b = 52 + blt(m // 4503599627370496) if 4503599627370496 <= m else 40 + blt(m // 1099511627776) if 1099511627776 <= m else 28 + blt(m // 268435456) if 268435456 <= m else 16 + blt(m // 65536) if 65536 <= m else 8 + blt(m // 256) if 256 <= m else blt(m)
    return 0 if m == 0 else s * 9223372036854775808 + (e + b - 53) * 9007199254740992 + m * p2(64 - b) // 2048
def fex(a: Nat) -> Nat:
    return a // 9007199254740992 % 1024
def fmul(a: Nat, b: Nat) -> Nat:
    a1 = a % 9007199254740992 // 67108864
    b1 = b % 9007199254740992 // 67108864
    return fmk((a // 9223372036854775808 + b // 9223372036854775808) % 2, fex(a) + fex(b) - 520, a1 * b1 * 256 + (a1 * (b % 67108864) + a % 67108864 * b1) // 262144 + a % 67108864 * (b % 67108864) // 17592186044416)
def fad0(a: Nat, b: Nat) -> Nat:
    m = b % 9007199254740992 * 512 // p2(min(63, fex(a) - fex(b)))
    return fmk(a // 9223372036854775808, fex(a) - 9, a % 9007199254740992 * 512 + m if a // 9223372036854775808 == b // 9223372036854775808 else a % 9007199254740992 * 512 - m)
def fadd(a: Nat, b: Nat) -> Nat:
    return a if b == 0 else fad0(a, b) if b % 9223372036854775808 <= a % 9223372036854775808 else fad0(b, a)
def fsub(a: Nat, b: Nat) -> Nat:
    return fadd(a, b + 9223372036854775808 if b < 9223372036854775808 else b - 9223372036854775808)
def fnat(m: Nat) -> Nat:
    return fmk(0, 564, m)
def flo0(x: Real) -> Nat:
    e = bs(10, 0, log(x) / log(2) + 508.123456789)
    return fmk(0, e, bs(60, 0, x * real(2) ** 564 / real(2) ** e + 0.318309886))
def flo(x: Real) -> Nat:
    return 0 if abs(x) < 1e-100 else flo0(x) if 0 < x else flo0(-x) + 9223372036854775808
def ffix(a: Nat, s: Nat) -> Nat:
    return a % 9007199254740992 * p2(fex(a) + s - 564) if 564 <= fex(a) + s else a % 9007199254740992 // p2(min(63, 564 - fex(a) - s))
def fenc(a: Nat) -> Nat:
    return 18014398509481984 + ffix(a, 54) if a < 9223372036854775808 else 18014398509481984 - ffix(a, 54)
def fdif(a: Nat, b: Nat) -> Nat:
    return fmk(0, 510, a - b) if b <= a else fmk(1, 510, b - a)
@table(2, 512)
def frt(e: Nat, m: Nat) -> Nat:
    return flo(1 / sqrt((1 + e) * (1 + (m + 0.5) / 512)))
@table(1600)
def fe1(i: Nat) -> Nat:
    return flo(exp(-(i / 16)))
@table(4096)
def fe2(i: Nat) -> Nat:
    return flo(exp(-(i / 65536)))
@table(4)
def fk(i: Nat) -> Nat:
    return flo(0.5 if i == 0 else 1 if i == 1 else 0.375 if i == 2 else sqrt(pi))
def fnew(a: Nat, r: Nat) -> Nat:
    e = fsub(fk(1), fmul(a, fmul(r, r)))
    return fadd(r, fmul(fmul(r, e), fadd(fk(0), fmul(fk(2), e))))
def frs(a: Nat) -> Nat:
    return fnew(a, fnew(a, frt(fex(a) % 2, a // 8796093022208 % 512) + 256 * 9007199254740992 - fex(a) // 2 * 9007199254740992))
def fexp(a: Nat) -> Nat:
    t = ffix(a, 56)
    return fmul(fmul(fe1(t // 4503599627370496), fe2(t // 1099511627776 % 4096)), fmk(0, 508, 72057594037927936 - t % 1099511627776 + t % 1099511627776 // 1024 * (t % 1099511627776 // 1024) // 137438953472))
def fm1(j: Nat, h: Nat, v: Nat) -> Nat:
    return fk(1) if j == 0 else v if j == 1 else fadd(fmul(v, fm1(j - 1, h, v)), fmul(fmul(h, fnat(j - 1)), fm1(j - 2, h, v)))
@table(8)
def finv(k: Nat) -> Nat:
    return flo(1 / (k + 1))
def fm3(k: Nat, c: Nat, i: Nat, j: Nat, h: Nat, w: Nat, v: Nat) -> Nat:
    return fmul(fm1(i, h, w), fm1(j, h, v)) if k == 0 else fadd(fmul(fm1(i, h, w), fm1(j, h, v)), fmul(fmul(h, fmul(fnat(i * j), finv(c))), fm3(k - 1, c + 1, i - 1, j - 1, h, w, v)))
def fp1(e: Nat, i: Nat, j: Nat, b: Nat, h: Nat, w: Nat, v: Nat) -> Nat:
    return fm3(min(i, j), 0, i, j, h, w, v) if e == 0 else fsub(0 if j == 0 else fmul(fnat(j), fp1(e - 1, i, j - 1, b, h, w, v)), fmul(b + 9007199254740992, fp1(e - 1, i, j + 1, b, h, w, v)))
def fp2(d: Nat, e: Nat, i: Nat, j: Nat, a: Nat, b: Nat, h: Nat, w: Nat, v: Nat) -> Nat:
    return fp1(e, i, j, b, h, w, v) if d == 0 else fsub(0 if i == 0 else fmul(fnat(i), fp2(d - 1, e, i - 1, j, a, b, h, w, v)), fmul(a + 9007199254740992, fp2(d - 1, e, i + 1, j, a, b, h, w, v)))
def ftri(e: Nat, a: Nat, A: Nat, i: Nat, b: Nat, B: Nat, j: Nat, g: Nat, C: Nat) -> Nat:
    r = frs(fadd(fadd(a, b), g))
    q = fmul(r, r)
    x = fsub(B, A)
    y = fsub(C, A)
    z = fsub(C, B)
    bx = fmul(b, x)
    gy = fmul(g, y)
    hz = fmul(g, z)
    s = fmul(q, fadd(fmul(a, fadd(fmul(bx, x), fmul(gy, y))), fmul(b, fmul(hz, z))))
    return 0 if 518 <= fex(s) else fmul(fmul(fmul(r, fk(3)), fexp(s)), fp2(e, e, i, j, a, b, q - 9007199254740992, fmul(q, fadd(bx, gy)), fmul(q, fsub(hz, fmul(a, x)))))

def nT() -> Nat:
    ...
def TD(t: Nat) -> Nat:
    ...
def TH(t: Nat) -> Nat:
    ...
def TF(t: Nat) -> Nat:
    ...
def Tnx(t: Nat) -> Nat:
    ...
def Tnz(t: Nat) -> Nat:
    ...
def Tact(t: Nat, p: Nat, q: Nat) -> Nat:
    ...
def Tk(t: Nat, a: Nat, b: Nat) -> Nat:
    ...
def Toff(t: Nat, a: Nat, b: Nat) -> Nat:
    ...
def Toffm(t: Nat, a: Nat, b: Nat) -> Nat:
    ...
def TM(t: Nat, a: Nat, b: Nat) -> Nat:
    ...
def Vq(i: Nat) -> Nat:
    ...
def Vm(i: Nat) -> Nat:
    ...
def Fn(f: Nat) -> Nat:
    ...
def Fnu(f: Nat) -> Nat:
    ...
def Fuh(f: Nat) -> Nat:
    ...
def Fu(f: Nat, i: Nat, d: Nat) -> Nat:
    ...
def Fp(f: Nat, u: Nat) -> Nat:
    ...
def Fs(f: Nat, u: Nat) -> Nat:
    ...
def Tx(t: Nat, i: Nat) -> Real:
    ...
def Tz(t: Nat, i: Nat) -> Real:
    ...
def Tv(t: Nat) -> Real:
    ...
def Tmu(t: Nat) -> Real:
    ...
def Ts(t: Nat) -> Real:
    ...
def Tstep(t: Nat) -> Real:
    ...
def Fe(f: Nat, u: Nat) -> Real:
    ...
def Fsc(f: Nat, i: Nat) -> Real:
    ...
def Tw(t: Nat, d: Nat, u: Nat) -> Real:
    ...
def tH(t: Nat) -> Nat:
    return Ga(TH(t), 0)
def tkap(t: Nat) -> Real:
    return Akap(tH(t))
def teps(t: Nat) -> Real:
    return Aeps(Ga(TD(t), 0)) + Aeps(Ga(TD(t), 1)) + Aeps(tH(t))
def cen(t: Nat, d: Nat, u: Nat, p: Real) -> Real:
    return p if u < Fuh(TF(t)) else onz(d, gz(TD(t), Fs(TF(t), u)))
def int1(t: Nat, d: Nat, e: Nat, u: Nat, v: Nat, p: Real, g: Real, C: Real) -> Real:
    return tr2(e, e, Fe(TF(t), u), cen(t, d, u, p), Fp(TF(t), u), Fe(TF(t), v), cen(t, d, v, p), Fp(TF(t), v), g, C)
def gnw(g: Nat) -> Nat:
    return Ln(AW(Ga(g, 0))) + Ln(AW(Ga(g, 1)))
def wa1(t: Nat, g: Nat, d: Nat, u: Nat, v: Nat, a: Nat, k: Nat, p: Real, b: Real) -> Real:
    return ((1 + As(Ga(g, a))) * Lc(AW(Ga(g, a)), k) if d == 1 else 1) * int1(t, d, 0, u, v, p, La(AW(Ga(g, a)), k), b + onz(d, gz(g, a)))
def w1(t: Nat, g: Nat, d: Nat, u: Nat, v: Nat, k: Nat, p: Real, b: Real) -> Real:
    return wa1(t, g, d, u, v, 0, k, p, b) if k < Ln(AW(Ga(g, 0))) else wa1(t, g, d, u, v, 1, k - Ln(AW(Ga(g, 0))), p, b)
def f1(t: Nat, g: Nat, d: Nat, u: Nat, i: Nat, k: Nat, p: Real, b: Real) -> Real:
    return (yc(Gt(g, i), k) if d == 1 else 1) * tri(Ge(g, i), b + onz(d, Gz(g, i)), yp(Gt(g, i), k, d), Fe(TF(t), u), cen(t, d, u, p), Fp(TF(t), u), 0, 0)
def lam(mu: Real, a: Real, b: Real) -> Real:
    return 1 / sqrt(1 / a ** 2 + 1 / b ** 2 - 1 / mu ** 2)
def repI(n: Nat, l: Real, x0: Real) -> Real:
    return 2 / sqrt(pi) * ((l + 4 / sqrt(x0)) ** (2 * n + 1) * boys(n, x0 * (l + 4 / sqrt(x0)) ** 2) - l ** (2 * n + 1) * boys(n, x0 * l ** 2))
def tdist(t: Nat, a: Nat, ix: Nat, iz: Nat) -> Real:
    return Tx(t, ix) ** 2 + (Tz(t, iz) - gz(TD(t), a)) ** 2
def tmid(t: Nat, a: Nat, ix: Nat, iz: Nat) -> Real:
    return (tdist(t, a, ix, iz) + tdist(t, a, ix + 1, iz + 1)) / 2
def trep(t: Nat, a: Nat, n: Nat, ix: Nat, iz: Nat) -> Real:
    return AZ(Ga(TD(t), a)) * AZ(tH(t)) * repI(n, lam(Tmu(t), Anu(Ga(TD(t), a)), Anu(tH(t))), tmid(t, a, ix, iz))
def repbad(t: Nat, a: Nat, b: Nat, cost: Real) -> Nat:
    return sum((0 if not ((a == p or a == p + 1) and (b == q or b == q + 1) and (Tact(t, p, q) == 1)) or Tv(t) + 2 * cost <= sum((trep(t, s, 0, p, q) - trep(t, s, 1, p, q) * (tdist(t, s, a, b) - tmid(t, s, p, q)) for s in range(2))) else 1 for p in range(Tnx(t)) for q in range(Tnz(t))))
def cv0(g: Nat, x: Real) -> Nat:
    return g if abs(x) <= 1 and abs(g - (x + 1) * 18014398509481984) <= 128 else 0
def cv(g: Nat, x: Real) -> Nat:
    return g if 0 < cv0(g, x) else cv0(bs(56, 0, (x + 1) * 18014398509481984 + 0.318309886), x)
def xmul(a: Nat, b: Nat) -> Nat:
    return a // 134217728 * (b // 134217728) + (a // 134217728 * (b % 134217728) + a % 134217728 * (b // 134217728)) // 134217728 + 36028797018963968 - (a + b)
def xrow(s: Nat, l: Nat, M: Nat) -> Nat:
    return 18014398509481984 + (s - l * 18014398509481984) * M - (l * 18014398509481984 - s) * M
def xbad(a: Nat) -> Nat:
    return 0 if 0 < a and a <= 36028797018963968 else 1
def xfar(a: Nat, b: Nat) -> Nat:
    return 0 if a <= b + 100 and b <= a + 100 else 1
def ld(t: Nat, l: Nat) -> Nat:
    return 0 if l <= Tnx(t) else 2 if l <= Tnx(t) + 1 + Tnz(t) else 1
def lp(t: Nat, l: Nat) -> Real:
    return Tx(t, l) if l <= Tnx(t) else Tz(t, l - (Tnx(t) + 1)) if l <= Tnx(t) + 1 + Tnz(t) else 0
def ent(t: Nat, d: Nat, u: Nat, v: Nat, k: Nat, p: Real) -> Real:
    return int1(t, d, 0, u, v, p, 0, 0) if k == 0 else int1(t, d, 1, u, v, p, 0, 0) / 2 + tkap(t) / 3 * int1(t, d, 0, u, v, p, 0, 0) if k == 1 else (int1(t, d, 2, u, v, p, 0, 0) / 4 + tkap(t) / 3 * int1(t, d, 1, u, v, p, 0, 0) + tkap(t) ** 2 / 9 * int1(t, d, 0, u, v, p, 0, 0)) / 1024 if k == 2 else int1(t, d, 0, u, v, p, Ama(tH(t)), p) if k == 3 else (1 + Ts(t)) * Am(tH(t)) / 2 * int1(t, d, 1, u, v, p, Ama(tH(t)), p) if k == 4 else w1(t, TD(t), d, u, v, k - 5, p, 0) if k < 5 + gnw(TD(t)) else w1(t, TH(t), d, u, v, k - (5 + gnw(TD(t))), p, p)
def pwt(g: Nat, i: Nat, d: Nat) -> Real:
    return exp(-0.01 - log(sum(((yc(Gt(g, i), k) ** 2 if d == 1 else 1) * tri(Ge(g, i), 0, yp(Gt(g, i), k, d), Ge(g, i), 0, yp(Gt(g, i), k, d), 0, 0) for k in range(yk(Gt(g, i)))))) / 2)
def rwt(g: Nat, j: Nat) -> Real:
    return exp(log(1.01 * abs(Gsg(g, j)) + 1e-30) / 2)
def tilemain(t: Nat) -> Nat:
    n = Fn(TF(t))
    m = Fnu(TF(t))
    nl = Tnx(t) + Tnz(t) + 3
    nw = gnw(TD(t)) + gnw(TH(t))
    @table(3, m)
    def wt(d: Nat, u: Nat) -> Real:
        return exp(Tw(t, d, u))
    @table(3, m, 3)
    def uF(d: Nat, u: Nat, k: Nat) -> Nat:
        return flo(wt(d, u) if k == 0 else Fe(TF(t), u) if k == 1 else cen(t, d, u, 0))
    @table(nl)
    def uP(l: Nat) -> Nat:
        return flo(lp(t, l))
    def uw0(g: Nat, a: Nat, k: Nat, e: Nat) -> Real:
        return (1 + As(Ga(g, a))) * Lc(AW(Ga(g, a)), k) if e == 0 else La(AW(Ga(g, a)), k) if e == 1 else gz(g, a)
    def uw1(g: Nat, k: Nat, e: Nat) -> Real:
        return uw0(g, 0, k, e) if k < Ln(AW(Ga(g, 0))) else uw0(g, 1, k - Ln(AW(Ga(g, 0))), e)
    @table(nw, 3)
    def uW(k: Nat, e: Nat) -> Nat:
        return flo(uw1(TD(t), k, e) if k < gnw(TD(t)) else uw1(TH(t), k - gnw(TD(t)), e))
    @table(6)
    def uK(k: Nat) -> Nat:
        return flo(tkap(t) / 3 if k == 0 else 1 / 4096 if k == 1 else tkap(t) / 3072 if k == 2 else tkap(t) ** 2 / 9216 if k == 3 else Ama(tH(t)) if k == 4 else (1 + Ts(t)) * Am(tH(t)) / 2)
    def uc(d: Nat, u: Nat, p: Nat) -> Nat:
        return p if u < Fuh(TF(t)) else uF(d, u, 2)
    def ui(d: Nat, e: Nat, u: Nat, v: Nat, p: Nat, g: Nat, C: Nat) -> Nat:
        return ftri(e, uF(d, u, 1), uc(d, u, p), Fp(TF(t), u), uF(d, v, 1), uc(d, v, p), Fp(TF(t), v), g, C)
    def guess(d: Nat, u: Nat, v: Nat, k: Nat, p: Nat) -> Nat:
        return fenc(fmul(fmul(uF(d, u, 0), uF(d, v, 0)), ui(d, 0, u, v, p, 0, 0) if k == 0 else fadd(fmul(fk(0), ui(d, 1, u, v, p, 0, 0)), fmul(uK(0), ui(d, 0, u, v, p, 0, 0))) if k == 1 else fadd(fadd(fmul(uK(1), ui(d, 2, u, v, p, 0, 0)), fmul(uK(2), ui(d, 1, u, v, p, 0, 0))), fmul(uK(3), ui(d, 0, u, v, p, 0, 0))) if k == 2 else ui(d, 0, u, v, p, uK(4), p) if k == 3 else fmul(uK(5), ui(d, 1, u, v, p, uK(4), p)) if k == 4 else fmul(uW(k - 5, 0) if d == 1 else fk(1), ui(d, 0, u, v, p, uW(k - 5, 1), p if 5 + gnw(TD(t)) <= k else uW(k - 5, 2) if d == 2 else 0))))
    def ug(s: Nat) -> Nat:
        return TD(t) if s == 0 else TH(t)
    @table(2, max(Gn(TD(t)), Gn(TH(t))), 3, 5)
    def uG(s: Nat, i: Nat, d: Nat, k: Nat) -> Nat:
        return 0 if Gn(ug(s)) <= i else flo(Ge(ug(s), i) if k == 3 else onz(d, Gz(ug(s), i)) if k == 4 else pwt(ug(s), i, d) * (yc(Gt(ug(s), i), k) if d == 1 else 1))
    def guessf(s: Nat, d: Nat, u: Nat, i: Nat, k: Nat, p: Nat) -> Nat:
        return fenc(fmul(fmul(uF(d, u, 0), uG(s, i, d, k)), ftri(0, uG(s, i, d, 3), fadd(uG(s, i, d, 4), s * p), yp(Gt(ug(s), i), k, d), uF(d, u, 1), uc(d, u, p), Fp(TF(t), u), 0, 0)))
    @table(n)
    def uY(i: Nat) -> Nat:
        return flo(3 * 18014398509481984 * Tstep(t) * Fsc(TF(t), i) / prod((wt(d, Fu(TF(t), i, d)) for d in range(3))))
    def uz(x: Nat, y: Nat, s: Nat) -> Nat:
        return x // 2 * (y // 2) if (x + y) % 2 == s else 0
    def uy(a: Nat, b: Nat, k: Nat, i: Nat, s: Nat) -> Nat:
        return sum((uz(Vm(Toffm(t, a, b) + k * Tk(t, a, b) + c), Vq(Toff(t, a, b) + c * n + i), s) for c in range(Tk(t, a, b))))
    def guessy(a: Nat, b: Nat, k: Nat, i: Nat) -> Nat:
        return fenc(fmul(fmul(fdif(uy(a, b, k, i, 0), uy(a, b, k, i, 1)), uY(i)), fmk(0, 501, 9223372036854775808 // TM(t, a, b))))
    @table(3, m, m, 5 + gnw(TD(t)))
    def N0(d: Nat, u: Nat, v: Nat, k: Nat) -> Nat:
        return 1 if v < u or u < Fuh(TF(t)) else cv(guess(d, u, v, k, 0), wt(d, u) * wt(d, v) * ent(t, d, u, v, k, 0))
    @table(nl, m, m, 5 + nw)
    def N1(l: Nat, u: Nat, v: Nat, k: Nat) -> Nat:
        return 1 if v < u else N0(ld(t, l), u, v, k) if Fuh(TF(t)) <= u and k < 5 + gnw(TD(t)) and (k < 3 or 4 < k) else cv(guess(ld(t, l), u, v, k, uP(l)), wt(ld(t, l), u) * wt(ld(t, l), v) * ent(t, ld(t, l), u, v, k, lp(t, l)))
    @table(Gn(TD(t)), 3)
    def pwD(p: Nat, d: Nat) -> Real:
        return pwt(TD(t), p, d)
    def fcD(j: Nat, k: Nat) -> Real:
        return 3 * rwt(TD(t), j) * Gf(TD(t), j, k) / prod((pwD(Gst(TD(t), j) + k, d) for d in range(3)))
    @table(Gnf(TD(t)))
    def MD(j: Nat) -> Nat:
        return bs(30, 0, sqrt(sum((fcD(j, k) ** 2 for k in range(Glen(TD(t), j)))) + 0.0123)) + 1
    @table(Gnf(TD(t)), Gn(TD(t)))
    def FD(j: Nat, k: Nat) -> Nat:
        return cv(18014398509481984, fcD(j, k) / MD(j)) if k < Glen(TD(t), j) else 1
    @table(Gnf(TD(t)))
    def sgD(j: Nat) -> Nat:
        return cv(0, Gsg(TD(t), j) / rwt(TD(t), j) ** 2 - 0.0001)
    @table(Gn(TH(t)), 3)
    def pwH(p: Nat, d: Nat) -> Real:
        return pwt(TH(t), p, d)
    def fcH(j: Nat, k: Nat) -> Real:
        return 3 * rwt(TH(t), j) * Gf(TH(t), j, k) / prod((pwH(Gst(TH(t), j) + k, d) for d in range(3)))
    @table(Gnf(TH(t)))
    def MH(j: Nat) -> Nat:
        return bs(30, 0, sqrt(sum((fcH(j, k) ** 2 for k in range(Glen(TH(t), j)))) + 0.0123)) + 1
    @table(Gnf(TH(t)), Gn(TH(t)))
    def FH(j: Nat, k: Nat) -> Nat:
        return cv(18014398509481984, fcH(j, k) / MH(j)) if k < Glen(TH(t), j) else 1
    @table(Gnf(TH(t)))
    def sgH(j: Nat) -> Nat:
        return cv(0, Gsg(TH(t), j) / rwt(TH(t), j) ** 2 - 0.0001)
    @table(3, m, Gn(TD(t)), 3)
    def J0(d: Nat, u: Nat, p: Nat, k: Nat) -> Nat:
        return cv(guessf(0, d, u, p, k, 0), wt(d, u) * pwD(p, d) * f1(t, TD(t), d, u, p, k, 0, 0)) if k < yk(Gt(TD(t), p)) else 1
    @table(nl, m, Gn(TD(t)), 3)
    def JD(l: Nat, u: Nat, p: Nat, k: Nat) -> Nat:
        return J0(ld(t, l), u, p, k) if Fuh(TF(t)) <= u else cv(guessf(0, ld(t, l), u, p, k, uP(l)), wt(ld(t, l), u) * pwD(p, ld(t, l)) * f1(t, TD(t), ld(t, l), u, p, k, lp(t, l), 0)) if k < yk(Gt(TD(t), p)) else 1
    @table(nl, m, Gn(TH(t)), 3)
    def JH(l: Nat, u: Nat, p: Nat, k: Nat) -> Nat:
        return cv(guessf(1, ld(t, l), u, p, k, uP(l)), wt(ld(t, l), u) * pwH(p, ld(t, l)) * f1(t, TH(t), ld(t, l), u, p, k, lp(t, l), lp(t, l))) if k < yk(Gt(TH(t), p)) else 1
    ce = cv(0, 1 - teps(t))
    @table(n, 3)
    def U(i: Nat, d: Nat) -> Nat:
        return Fu(TF(t), i, d)
    def vertex(a: Nat, b: Nat) -> Nat:
        nk = Tk(t, a, b)
        M = TM(t, a, b)
        ly = Tnx(t) + Tnz(t) + 2
        lz = Tnx(t) + 1 + b
        @table(nk, n)
        def yy(k: Nat, i: Nat) -> Nat:
            return min(36028797018963968, guessy(a, b, k, i))
        def T3(i: Nat, j: Nat, x: Nat, y: Nat, z: Nat) -> Nat:
            return xmul(xmul(N1(a, min(U(i, 0), U(j, 0)), max(U(i, 0), U(j, 0)), x), N1(ly, min(U(i, 1), U(j, 1)), max(U(i, 1), U(j, 1)), y)), N1(lz, min(U(i, 2), U(j, 2)), max(U(i, 2), U(j, 2)), z))
        def cyc(i: Nat, j: Nat, x: Nat, y: Nat) -> Nat:
            return (T3(i, j, x, y, y) + T3(i, j, y, x, y) + T3(i, j, y, y, x)) // 3
        @table(n, n)
        def K(i: Nat, j: Nat) -> Nat:
            return cyc(i, j, 1, 0)
        @table(n, n)
        def Q(i: Nat, j: Nat) -> Nat:
            return (cyc(i, j, 2, 0) + xmul(18014398509481984 + 35184372088832, cyc(i, j, 0, 1))) // 2
        @table(n, nk)
        def KY(i: Nat, k: Nat) -> Nat:
            return xrow(sum((xmul(yy(k, j), K(i, j)) for j in range(n))), n, M)
        @table(n, Gn(TD(t)))
        def VD(i: Nat, p: Nat) -> Nat:
            return (sum((xmul(xmul(JD(a, U(i, 0), p, k), JD(ly, U(i, 1), p, k)), JD(lz, U(i, 2), p, k)) for k in range(yk(Gt(TD(t), p))))) + (3 - yk(Gt(TD(t), p))) * 18014398509481984) // 3
        @table(n, Gnf(TD(t)))
        def RD(i: Nat, j: Nat) -> Nat:
            return xrow(sum((xmul(FD(j, k), VD(i, Gst(TD(t), j) + k)) for k in range(Glen(TD(t), j)))), Glen(TD(t), j), MD(j))
        @table(n, Gnf(TD(t)))
        def ZD(i: Nat, j: Nat) -> Nat:
            return xmul(sgD(j), RD(i, j))
        @table(n, Gn(TH(t)))
        def VH(i: Nat, p: Nat) -> Nat:
            return (sum((xmul(xmul(JH(a, U(i, 0), p, k), JH(ly, U(i, 1), p, k)), JH(lz, U(i, 2), p, k)) for k in range(yk(Gt(TH(t), p))))) + (3 - yk(Gt(TH(t), p))) * 18014398509481984) // 3
        @table(n, Gnf(TH(t)))
        def RH(i: Nat, j: Nat) -> Nat:
            return xrow(sum((xmul(FH(j, k), VH(i, Gst(TH(t), j) + k)) for k in range(Glen(TH(t), j)))), Glen(TH(t), j), MH(j))
        @table(n, Gnf(TH(t)))
        def ZH(i: Nat, j: Nat) -> Nat:
            return xmul(sgH(j), RH(i, j))
        off = 6 + nw + Gnf(TD(t)) + Gnf(TH(t)) + nk
        dl = n * (5000 + 400 * nw + 12 * off + 4 * n + (sum(((MD(j) * Glen(TD(t), j)) ** 2 for j in range(Gnf(TD(t))))) + sum(((MH(j) * Glen(TH(t), j)) ** 2 for j in range(Gnf(TH(t))))) + nk * (M * n) ** 2) // 3000000)
        @table(n, n)
        def E(i: Nat, j: Nat) -> Nat:
            return 0 if i < j else 3 * xmul(ce, K(i, j)) + 3 * (36028797018963968 - cyc(i, j, 4, 3)) + sum((36028797018963968 - T3(i, j, 5 + k, 5 + k, 5 + k) for k in range(nw))) + sum((xmul(ZD(i, k), RD(j, k)) for k in range(Gnf(TD(t))))) + sum((xmul(ZH(i, k), RH(j, k)) for k in range(Gnf(TH(t))))) + sum((xmul(KY(i, k), KY(j, k)) for k in range(nk)))
        cost = 1.0002 * 2048 / 3 * real(M) ** 2 * sum(((yy(k, i) / 18014398509481984 - 1) * (sum((xmul(yy(k, j), Q(i, j)) for j in range(n))) / 18014398509481984 - n) + abs(yy(k, i) / 18014398509481984 - 1) * (n * 410 / 18014398509481984) for k in range(nk) for i in range(n)))
        def resid(z: Nat) -> Nat:
            def cc(i: Nat, k: Nat, s: Nat) -> Nat:
                return fdif(E(i, k) + k * 18014398509481984, off * 18014398509481984 + (dl if i == k else 0) + s)
            def A_0(i: Nat, j: Nat) -> Nat:
                return 0
            r_0 = frs(cc(0, 0, A_0(0, 0)) % 9223372036854775808) if 0 < n else 0
            @table(n)
            def l_0(i: Nat) -> Nat:
                return 0 if i < 0 else fenc(fmul(r_0, cc(i, 0, A_0(i, 0))))
            def A_1(i: Nat, j: Nat) -> Nat:
                return A_0(i, j) + xmul(l_0(i), l_0(j))
            r_1 = frs(cc(1, 1, A_1(1, 1)) % 9223372036854775808) if 1 < n else 0
            @table(n)
            def l_1(i: Nat) -> Nat:
                return 0 if i < 1 else fenc(fmul(r_1, cc(i, 1, A_1(i, 1))))
            def A_2(i: Nat, j: Nat) -> Nat:
                return A_1(i, j) + xmul(l_1(i), l_1(j))
            r_2 = frs(cc(2, 2, A_2(2, 2)) % 9223372036854775808) if 2 < n else 0
            @table(n)
            def l_2(i: Nat) -> Nat:
                return 0 if i < 2 else fenc(fmul(r_2, cc(i, 2, A_2(i, 2))))
            def A_3(i: Nat, j: Nat) -> Nat:
                return A_2(i, j) + xmul(l_2(i), l_2(j))
            r_3 = frs(cc(3, 3, A_3(3, 3)) % 9223372036854775808) if 3 < n else 0
            @table(n)
            def l_3(i: Nat) -> Nat:
                … (68 more lines like those above)
            def A_15(i: Nat, j: Nat) -> Nat:
                return 0 if i < j or j <= 14 else A_14(i, j) + xmul(l_14(i), l_14(j))
            r_15 = frs(cc(15, 15, A_15(15, 15)) % 9223372036854775808) if 15 < n else 0
            @table(n)
            def l_15(i: Nat) -> Nat:
                … (86 more lines like those above)
            def A_30(i: Nat, j: Nat) -> Nat:
                return 0 if i < j or j <= 29 else A_29(i, j) + xmul(l_29(i), l_29(j))
            r_30 = frs(cc(30, 30, A_30(30, 30)) % 9223372036854775808) if 30 < n else 0
            @table(n)
            def l_30(i: Nat) -> Nat:
                … (86 more lines like those above)
            def A_45(i: Nat, j: Nat) -> Nat:
                return 0 if i < j or j <= 44 else A_44(i, j) + xmul(l_44(i), l_44(j))
            r_45 = frs(cc(45, 45, A_45(45, 45)) % 9223372036854775808) if 45 < n else 0
            @table(n)
            def l_45(i: Nat) -> Nat:
                … (631 more lines like those above)
            @table(n, n)
            def L(i: Nat, k: Nat) -> Nat:
                return ((((((l_0(i) if k < 1 else l_1(i)) if k < 2 else l_2(i) if k < 3 else l_3(i)) if k < 4 else (l_4(i) if k < 5 else l_5(i)) if k < 6 else l_6(i) if k < 7 else l_7(i) if k < 8 else l_8(i)) if k < 9 else ((l_9(i) if k < 10 else l_10(i)) if k < 11 else l_11(i) if k < 12 else l_12(i)) if k < 13 else (l_13(i) if k < 14 else l_14(i)) if k < 15 else l_15(i) if k < 16 else l_16(i) if k < 17 else l_17(i)) if k < 18 else (((l_18(i) if k < 19 else l_19(i)) if k < 20 else l_20(i) if k < 21 else l_21(i)) if k < 22 else (l_22(i) if k < 23 else l_23(i)) if k < 24 else l_24(i) if k < 25 e … (3065 more characters)
            return sum((xfar(E(i, j) + (j + 1) * 18014398509481984, off * 18014398509481984 + (dl if i == j else 0) + sum((xmul(min(36028797018963968, L(i, k)), min(36028797018963968, L(j, k))) for k in range(j + 1)))) for i in range(n) for j in range(i + 1)))
        return repbad(t, a, b, cost) + sum((sum((xbad(KY(i, k)) for k in range(nk))) + sum((xbad(RD(i, k)) for k in range(Gnf(TD(t))))) + sum((xbad(RH(i, k)) for k in range(Gnf(TH(t))))) for i in range(n))) + resid(0)
    return xbad(ce) + sum((xbad(N1(l, u, v, k)) for l in range(nl) for u in range(m) for v in range(m) for k in range(5 + nw))) + sum((xbad(JD(l, u, p, k)) for l in range(nl) for u in range(m) for p in range(Gn(TD(t))) for k in range(3))) + sum((xbad(sgD(j)) + sum((xbad(FD(j, k)) for k in range(Glen(TD(t), j)))) for j in range(Gnf(TD(t))))) + sum((xbad(JH(l, u, p, k)) for l in range(nl) for u in range(m) for p in range(Gn(TH(t))) for k in range(3))) + sum((xbad(sgH(j)) + sum((xbad(FH(j, k)) for k in range(Glen(TH(t), j)))) for j in range(Gnf(TH(t))))) + sum((0 if Tk(t, a, b) == 0 else vertex(a, b) for a in range(Tnx(t) + 1) for b in range(Tnz(t) + 1)))
assert all(((TD(t) < nG() and TH(t) < nG() and (En(Gc(TH(t), 0)) == 0 and En(Gc(TH(t), 1)) == 0) and all((0 < Fe(TF(t), Fu(TF(t), iv3, dv3)) and Fu(TF(t), iv3, dv3) < Fnu(TF(t)) for iv3 in range(Fn(TF(t))) for dv3 in range(3))) and (0 < Ts(t)) and (0 < Tnx(t)) and (0 < Tnz(t)) and all((0 < sum((1 if (Fp(TF(t), Fu(TF(t), iv4, 0)) == yp(yv4, kv4, 0) and Fe(TF(t), Fu(TF(t), iv4, 0)) == Abe(tH(t), yl(yv4), jv4) and ((2 if Fu(TF(t), iv4, 0) < Fuh(TF(t)) else min(Fs(TF(t), Fu(TF(t), iv4, 0)), 1)) == 2)) and (Fp(TF(t), Fu(TF(t), iv4, 1)) == yp(yv4, kv4, 1) and Fe(TF(t), Fu(TF(t), iv4, 1)) == Abe(tH(t), yl(yv4), jv4) and ((2 if Fu(TF(t), iv4, 1) < Fuh(TF(t)) else min(Fs(TF(t), Fu(TF(t), iv4, 1)), 1)) == 2)) and (Fp(TF(t), Fu(TF(t), iv4, 2)) == yp(yv4, kv4, 2) and Fe(TF(t), Fu(TF(t), iv4, 2)) == Abe(tH(t), yl(yv4), jv4) and ((2 if Fu(TF(t), iv4, 2) < Fuh(TF(t)) else min(Fs(TF(t), Fu(TF(t), iv4, 2)), 1)) == 2)) else 0 for iv4 in range(Fn(TF(t))))) for yv4 in range(16) for jv4 in range(Anb(tH(t), yl(yv4))) for kv4 in range(yk(yv4)))) and all((Anb(Ga(TH(t), 1), yl(yv1)) == 0 for yv1 in range(16))) and all((all((0 < sum((1 if (Fp(TF(t), Fu(TF(t), iv8, 0)) == yp(yv8, kv8, 0) and Fe(TF(t), Fu(TF(t), iv8, 0)) == Abe(Ga(TD(t), av1), yl(yv8), jv8) and ((2 if Fu(TF(t), iv8, 0) < Fuh(TF(t)) else min(Fs(TF(t), Fu(TF(t), iv8, 0)), 1)) == av1)) and (Fp(TF(t), Fu(TF(t), iv8, 1)) == yp(yv8, kv8, 1) and Fe(TF(t), Fu(TF(t), iv8, 1)) == Abe(Ga(TD(t), av1), yl(yv8), jv8) and ((2 if Fu(TF(t), iv8, 1) < Fuh(TF(t)) else min(Fs(TF(t), Fu(TF(t), iv8, 1)), 1)) == av1)) and (Fp(TF(t), Fu(TF(t), iv8, 2)) == yp(yv8, kv8, 2) and Fe(TF(t), Fu(TF(t), iv8, 2)) == Abe(Ga(TD(t), av1), yl(yv8), jv8) and ((2 if Fu(TF(t), iv8, 2) < Fuh(TF(t)) else min(Fs(TF(t), Fu(TF(t), iv8, 2)), 1)) == av1)) else 0 for iv8 in range(Fn(TF(t))))) for yv8 in range(16) for jv8 in range(Anb(Ga(TD(t), av1), yl(yv8))) for kv8 in range(yk(yv8)))) and Akap(Ga(TD(t), av1)) == tkap(t) and (Am(Ga(TD(t), av1)) == 0) and (Arho(Ga(TD(t), av1)) == 0) for av1 in range(2))) and (teps(t) + sum((Ath(Ga(TD(t), av1)) + Ath(Ga(TH(t), av1)) for av1 in range(2))) + (1 + 1 / Ts(t)) * Am(tH(t)) <= 1)) and all((Tact(t, pv12, qv12) == 0 or (((Tx(t, pv12 + 1) - Tx(t, pv12)) ** 2 + (Tz(t, qv12 + 1) - Tz(t, qv12)) ** 2) / 4 <= Arho(tH(t)) and all((0 < Tk(t, pv12 + iv12, qv12 + jv12) for iv12 in range(2) for jv12 in range(2)))) for pv12 in range(Tnx(t)) for qv12 in range(Tnz(t)))) and (tilemain(t) == 0) for t in range(nT())))

def errW(Z: Real, nu: Real, rad: Real) -> Real:
    return Z * erfc(nu * rad) / rad * (exp(nu ** 2 - 2) / (nu ** 2 * (rad + 1)) ** 2)
def ynorm(t: Nat, e: Real) -> Real:
    return sqrt(ytri(e, 0, t, e, 0, t, 0, 0))
def ytail(t: Nat, e: Real, rad: Real) -> Real:
    return exp(-(0.9 * e) * rad ** 2 - 2) / (0.9 * e * rad) ** 2 * ynorm(t, e / 10)
def errO(c: Nat, rad: Real) -> Real:
    return sum((abs(Eo(c, p, q)) * (ytail(Et(c, p), Ee(c, p), rad) * ynorm(Et(c, q), Ee(c, q)) + ynorm(Et(c, p), Ee(c, p)) * ytail(Et(c, q), Ee(c, q), rad)) for p in range(En(c)) for q in range(En(c))))
def errG(g: Nat, rad: Real) -> Real:
    return sum((errW(AZ(Ga(g, a)), Anu(Ga(g, a)), rad) + errO(Gc(g, a), rad) for a in range(2)))
def nS() -> Nat:
    ...
def StD(s: Nat) -> Nat:
    ...
def StH(s: Nat) -> Nat:
    ...
def Snx(s: Nat) -> Nat:
    ...
def Snz(s: Nat) -> Nat:
    ...
def Scell(s: Nat, i: Nat, j: Nat) -> Nat:
    ...
def Sp(s: Nat, i: Nat, j: Nat) -> Nat:
    ...
def Sq(s: Nat, i: Nat, j: Nat) -> Nat:
    ...
def Smu(s: Nat) -> Real:
    ...
def Sv(s: Nat) -> Real:
    ...
def Sk(s: Nat) -> Real:
    ...
def Sd(s: Nat) -> Real:
    ...
def SrD(s: Nat) -> Real:
    ...
def SrH(s: Nat) -> Real:
    ...
def Sx(s: Nat, i: Nat) -> Real:
    ...
def Sz(s: Nat, j: Nat) -> Real:
    ...
def Sm(s: Nat) -> Real:
    ...
def sg(s: Nat) -> Nat:
    return TD(StD(s))
def snu(s: Nat) -> Real:
    return Anu(Ga(TD(StH(s)), 0))
def skap(s: Nat) -> Real:
    return tkap(StD(s))
assert all(((0 < Snx(s) and 0 < Snz(s) and (Sx(s, 0) <= 0) and (Sd(s) <= Sx(s, Snx(s))) and (Sz(s, 0) <= -Sd(s)) and (GR(sg(s)) + Sd(s) <= Sz(s, Snz(s))) and all((Scell(s, iv1, jv1) < nT() and ((GR(TD(Scell(s, iv1, jv1))) == GR(sg(s)) and all((AZ(Ga(TD(Scell(s, iv1, jv1)), av3)) == AZ(Ga(sg(s), av3)) and Anu(Ga(TD(Scell(s, iv1, jv1)), av3)) == Anu(Ga(sg(s), av3)) and (Gc(TD(Scell(s, iv1, jv1)), av3) == Gc(sg(s), av3)) for av3 in range(2)))) and AZ(tH(Scell(s, iv1, jv1))) == 1 and (Anu(tH(Scell(s, iv1, jv1))) == snu(s)) and (Tmu(Scell(s, iv1, jv1)) == Smu(s)) and (skap(s) <= tkap(Scell(s, iv1, jv1))) and (Sv(s) <= Tv(Scell(s, iv1, jv1)) - 10 * tkap(Scell(s, iv1, jv1))) and (Sp(s, iv1, jv1) < Tnx(Scell(s, iv1, jv1))) and (Sq(s, iv1, jv1) < Tnz(Scell(s, iv1, jv1))) and (Tact(Scell(s, iv1, jv1), Sp(s, iv1, jv1), Sq(s, iv1, jv1)) == 1) and (Tx(Scell(s, iv1, jv1), Sp(s, iv1, jv1)) <= Sx(s, iv1)) and (Sx(s, iv1 + 1) <= Tx(Scell(s, iv1, jv1), Sp(s, iv1, jv1) + 1)) and (Tz(Scell(s, iv1, jv1), Sq(s, iv1, jv1)) <= Sz(s, jv1)) and (Sz(s, jv1 + 1) <= Tz(Scell(s, iv1, jv1), Sq(s, iv1, jv1) + 1))) or (0 <= Sx(s, iv1) and Sd(s) ** 2 <= Sx(s, iv1) ** 2 + max(0, max(-Sz(s, jv1 + 1), Sz(s, jv1) - GR(sg(s)))) ** 2) for iv1 in range(Snx(s)) for jv1 in range(Snz(s))))) and ((StD(s) < nT() and AZ(tH(StD(s))) == 0 and (0 < Tx(StD(s), 0)) and (Tx(StD(s), 0) <= Tx(StD(s), 1)) and (Tz(StD(s), 0) <= Tz(StD(s), 1)) and (Tact(StD(s), 0, 0) == 1)) and (StH(s) < nT() and AZ(tH(StH(s))) == 0 and (0 < Tx(StH(s), 0)) and (Tx(StH(s), 0) <= Tx(StH(s), 1)) and (Tz(StH(s), 0) <= Tz(StH(s), 1)) and (Tact(StH(s), 0, 0) == 1)) and (En(Gc(TD(StH(s)), 0)) == 0 and En(Gc(TD(StH(s)), 1)) == 0) and (AZ(Ga(TD(StH(s)), 0)) == 1) and (tkap(StH(s)) == skap(s)) and (0 <= GR(sg(s)) and all((0 <= gz(sg(s), av9) + Ez(Gc(sg(s), av9), pv9) and gz(sg(s), av9) + Ez(Gc(sg(s), av9), pv9) <= GR(sg(s)) for av9 in range(2) for pv9 in range(En(Gc(sg(s), av9)))))) and (0 < Sk(s)) and (0 < SrD(s)) and (0 < SrH(s)) and (pi / 2 < Sk(s) * (Sd(s) - SrD(s) - SrH(s))) and (Sv(s) <= Tv(StD(s)) + Tv(StH(s)) - 10 * (skap(s) + Sk(s) ** 2 * (1 / 2 + errG(sg(s), SrD(s)) + errW(1, snu(s), SrH(s)))))) and (snu(s) <= Smu(s) and all((Anu(Ga(sg(s), av10)) <= Smu(s) and Kmu(EK(Gc(sg(s), av10))) == Smu(s) for av10 in range(2)))) for s in range(nS() + 2)))
def selfE(mu: Real, Z: Real, nu: Real) -> Real:
    return Z ** 2 * lam(mu, nu, nu) / sqrt(pi)
def constE(mu: Real, a: Real, b: Real, c: Real) -> Real:
    return 10 * mu / sqrt(pi) + selfE(mu, 5, a) + selfE(mu, 3, b) + selfE(mu, 1, c)
def sR(s: Nat) -> Real:
    return GR(sg(s))
def sN(s: Nat, a: Nat) -> Real:
    return Anu(Ga(sg(s), a))
def sE(s: Nat) -> Real:
    return Sv(s) + Ec(Gc(sg(s), 0)) + Ec(Gc(sg(s), 1)) - constE(Smu(s), sN(s, 0), sN(s, 1), snu(s)) + 15 * (erfc(lam(Smu(s), sN(s, 0), sN(s, 1)) * sR(s)) / sR(s))
assert all((0 < sR(s) and AZ(Ga(sg(s), 0)) == 5 and (AZ(Ga(sg(s), 1)) == 3) and (0 < Ebe(Gc(sg(s), 0)) + Ebe(Gc(sg(s), 1)) and 1 <= Eb(Gc(sg(s), 0)) * Eb(Gc(sg(s), 1)) * exp(Ebe(Gc(sg(s), 0)) * Ebe(Gc(sg(s), 1)) / (Ebe(Gc(sg(s), 0)) + Ebe(Gc(sg(s), 1))) * sR(s) ** 2)) for s in range(nS())))
def target() -> Real:
    ...
def Xk() -> Real:
    ...
def XrD() -> Real:
    ...
def XrH() -> Real:
    ...
assert 1 < nS() and target() <= 0 and (0 <= sE(0)) and all((target() * (2 * Sm(s) * sR(s) - Sm(s) ** 2) <= sR(s) ** 2 * sE(s) and target() * (2 * Sm(s) * sR(s + 1) - Sm(s) ** 2) <= sR(s + 1) ** 2 * sE(s + 1) for s in range(nS() - 1)))
def endval(s: Nat, e: Nat) -> Real:
    return Sv(s) + Tv(StD(e)) - 10 * (Xk() ** 2 * (1 / 2 + (errG(sg(s), XrD()) + errW(1, snu(s), XrH())) + errG(sg(e), XrD())))
assert (sR(nS()) == 0 and AZ(Ga(sg(nS()), 0)) == 5 and (AZ(Ga(sg(nS()), 1)) == 0) and (En(Gc(sg(nS()), 1)) == 0)) and (sR(nS() + 1) == 0 and AZ(Ga(sg(nS() + 1), 0)) == 3 and (AZ(Ga(sg(nS() + 1), 1)) == 0) and (En(Gc(sg(nS() + 1), 1)) == 0)) and (Smu(nS() + 1) == Smu(nS())) and (snu(nS() + 1) == snu(nS())) and (skap(nS() + 1) == skap(nS())) and (0 < Ebe(Gc(sg(nS()), 0)) + Ebe(Gc(sg(nS() + 1), 0)) and 1 <= Eb(Gc(sg(nS()), 0)) * Eb(Gc(sg(nS() + 1), 0)) * exp(Ebe(Gc(sg(nS()), 0)) * Ebe(Gc(sg(nS() + 1), 0)) / (Ebe(Gc(sg(nS()), 0)) + Ebe(Gc(sg(nS() + 1), 0))) * sR(nS() - 1) ** 2)) and (0 < Xk()) and (0 < XrD()) and (0 < XrH()) and (XrD() <= sR(nS() - 1) / 2) and (pi / 2 < Xk() * (sR(nS() - 1) / 2 - XrD() - XrH())) and (target() <= min(endval(nS(), nS() + 1), endval(nS() + 1, nS())) + Ec(Gc(sg(nS()), 0)) + Ec(Gc(sg(nS() + 1), 0)) - constE(Smu(nS()), sN(nS(), 0), sN(nS() + 1, 0), snu(nS())))

def u_up() -> Real:
    ...
def u_n() -> Nat:
    ...
def u_nP() -> Nat:
    ...
def u_nS() -> Nat:
    ...
def u_nD() -> Nat:
    ...
def u_sh(i: Nat) -> Nat:
    ...
def u_e(i: Nat) -> Real:
    ...
def u_z(i: Nat) -> Real:
    ...
def u_l(i: Nat, j: Nat) -> Nat:
    ...
def u_pa(i: Nat) -> Nat:
    ...
def u_pb(i: Nat) -> Nat:
    ...
def u_sp(i: Nat) -> Nat:
    ...
def u_sa(i: Nat) -> Nat:
    ...
def u_sb(i: Nat) -> Nat:
    ...
def u_px(i: Nat, j: Nat) -> Nat:
    ...
def u_cp(i: Nat) -> Nat:
    ...
def u_cP(i: Nat) -> Nat:
    ...
def u_co(i: Nat) -> Nat:
    ...
def u_C(i: Nat, j: Nat) -> Real:
    ...
def u_zL() -> Real:
    ...
def u_zH() -> Real:
    ...
def u_m(i: Nat) -> Nat:
    ...
def u_c(i: Nat) -> Real:
    ...
def u_h1(i: Nat) -> Nat:
    ...
def u_h2(i: Nat) -> Nat:
    ...

def u_X(p: Nat, k: Nat) -> Real:
    return u_z(u_sh(p)) if k == 2 else 0
@table(u_n(), u_n(), 3, 5)
def u_E(p: Nat, q: Nat, k: Nat, t: Nat) -> Real:
    return qm_product(u_e(u_sh(p)), u_X(p, k), u_l(p, k), u_e(u_sh(q)), u_X(q, k), u_l(q, k), t)
@table(u_n(), u_n(), 3)
def u_o(p: Nat, q: Nat, k: Nat) -> Real:
    return qm_overlap(u_e(u_sh(p)), u_X(p, k), u_l(p, k), u_e(u_sh(q)), u_X(q, k), u_l(q, k))
def u_k(p: Nat, q: Nat, k: Nat) -> Real:
    return qm_slopes(u_e(u_sh(p)), u_X(p, k), u_l(p, k), u_e(u_sh(q)), u_X(q, k), u_l(q, k))
@table(u_n(), u_n())
def u_S(p: Nat, q: Nat) -> Real:
    return u_o(p, q, 0) * u_o(p, q, 1) * u_o(p, q, 2)
def u_V(p: Nat, q: Nat, z: Real) -> Real:
    a = u_e(u_sh(p)) + u_e(u_sh(q))
    d = (u_e(u_sh(p)) * u_z(u_sh(p)) + u_e(u_sh(q)) * u_z(u_sh(q))) / a - z
    return 2 * pi / a * sum(u_E(p, q, 0, t) * sum(u_E(p, q, 1, u) * sum(u_E(p, q, 2, v) * qm_hermite_coulomb(a, t, u, v, 0, 0, d) for v in range(u_l(p, 2) + u_l(q, 2) + 1)) for u in range(u_l(p, 1) + u_l(q, 1) + 1)) for t in range(u_l(p, 0) + u_l(q, 0) + 1))
@table(u_n(), u_n())
def u_H(p: Nat, q: Nat) -> Real:
    return (u_k(p, q, 0) * u_o(p, q, 1) * u_o(p, q, 2) + u_o(p, q, 0) * u_k(p, q, 1) * u_o(p, q, 2) + u_o(p, q, 0) * u_o(p, q, 1) * u_k(p, q, 2)) / 2 - (5 * u_V(p, q, 0) + 3 * u_V(p, q, u_zL()) + u_V(p, q, u_zH()))
@table(32, 32)
def u_W(i: Nat, j: Nat) -> Real:
    return 0 if j < i else sum(u_C(j, p) * sum(u_S(p, q) * u_C(i, q) for q in range(u_n())) for p in range(u_n())) - sum(u_W(k, j) * u_W(k, i) / u_W(k, k) for k in range(i))
@table(32, u_n())
def u_U(i: Nat, p: Nat) -> Real:
    return (u_C(i, p) - sum(u_W(k, i) / sqrt(u_W(k, k)) * u_U(k, p) for k in range(i))) / sqrt(u_W(i, i))
@table(32, 32)
def u_h(i: Nat, j: Nat) -> Real:
    return sum(sum(u_U(i, p) * u_H(p, q) * u_U(j, q) for q in range(u_n())) for p in range(u_n()))
@table(u_nS())
def u_p(S: Nat) -> Real:
    return u_e(u_sa(S)) + u_e(u_sb(S))
@table(u_nS())
def u_P(S: Nat) -> Real:
    return (u_e(u_sa(S)) * u_z(u_sa(S)) + u_e(u_sb(S)) * u_z(u_sb(S))) / u_p(S)
@table(u_nS(), u_nS())
def u_al(S: Nat, T: Nat) -> Real:
    return u_p(S) * u_p(T) / (u_p(S) + u_p(T))
@table(u_nS(), u_nS())
def u_x(S: Nat, T: Nat) -> Real:
    return u_al(S, T) * (u_P(S) - u_P(T)) ** 2
@table(u_nS(), u_nS())
def u_ex(S: Nat, T: Nat) -> Real:
    return exp(-u_x(S, T))
@table(u_nS(), u_nS())
def u_top(S: Nat, T: Nat) -> Real:
    return boys(8, u_x(S, T))
@table(u_nS(), u_nS())
def u_pre(S: Nat, T: Nat) -> Real:
    return 2 * pi ** 2 * sqrt(pi / (u_p(S) + u_p(T))) / (u_p(S) * u_p(T))
@table(u_nS(), u_nS(), 9)
def u_F(S: Nat, T: Nat, n: Nat) -> Real:
    return (-2 * u_al(S, T)) ** n * (qm_boys_down(n, 8 - n, u_x(S, T), u_ex(S, T), u_top(S, T)) if n <= 8 else boys(n, u_x(S, T)))
def u_R(v: Nat, S: Nat, T: Nat, n: Nat) -> Real:
    return u_F(S, T, n) if v == 0 else (u_P(S) - u_P(T)) * u_R(v - 1, S, T, n + 1) + (0 if v == 1 else (v - 1) * u_R(v - 2, S, T, n + 1))
def u_cz(t: Nat) -> Nat:
    return 1 if t == 0 else 0 if t == 1 else (t - 1) * u_cz(t - 2)
def u_hc(S: Nat, T: Nat, t: Nat, u: Nat, v: Nat, s: Nat) -> Real:
    return 0 if u_cz(t) * u_cz(u) == 0 else real(u_cz(t) * u_cz(u)) * (u_R(v, S, T, t // 2 + u // 2) if s % 2 == 0 else -u_R(v, S, T, t // 2 + u // 2))
def u_in(S: Nat, T: Nat, p: Nat, q: Nat, a: Nat, b: Nat, c: Nat) -> Real:
    return sum(u_E(p, q, 0, t) * sum(u_E(p, q, 1, u) * sum(u_E(p, q, 2, v) * u_hc(S, T, a + t, b + u, c + v, t + u + v) for v in range(u_l(p, 2) + u_l(q, 2) + 1)) for u in range(u_l(p, 1) + u_l(q, 1) + 1)) for t in range(u_l(p, 0) + u_l(q, 0) + 1))
def u_eri(S: Nat, T: Nat, p: Nat, q: Nat, r: Nat, s: Nat) -> Real:
    return u_pre(S, T) * sum(u_E(p, q, 0, t) * sum(u_E(p, q, 1, u) * sum(u_E(p, q, 2, v) * u_in(S, T, r, s, t, u, v) for v in range(u_l(p, 2) + u_l(q, 2) + 1)) for u in range(u_l(p, 1) + u_l(q, 1) + 1)) for t in range(u_l(p, 0) + u_l(q, 0) + 1))
def u_odd(c: Nat) -> Nat:
    return c % 2 + c // 8 % 2
def u_r0(P: Nat, Q: Nat) -> Real:
    return u_eri(u_sp(P), u_sp(Q), u_pa(P), u_pb(P), u_pa(Q), u_pb(Q))
@table(u_nP(), u_nP())
def u_T0(P: Nat, Q: Nat) -> Real:
    return u_r0(P, Q) if u_odd(u_cP(P) + u_cP(Q)) + (Q - P) == 0 else 0
def u_a0(P: Nat, Q: Nat) -> Real:
    return u_T0(P, Q) if u_odd(u_cP(P) + u_cP(Q)) + (Q - P) == 0 else u_T0(Q, P) if u_odd(u_cP(Q) + u_cP(P)) + (P - Q) == 0 else u_r0(P, Q)
def u_r1(P: Nat, r: Nat, l: Nat) -> Real:
    return sum(0 if u_U(l, s) == 0 else u_U(l, s) * u_a0(P, u_px(r, s)) for s in range(u_n()))
@table(u_nP(), u_n(), 32)
def u_T1(P: Nat, r: Nat, l: Nat) -> Real:
    return u_r1(P, r, l) if u_odd(u_cP(P) + u_cp(r) + u_co(l)) == 0 else 0
def u_a1(P: Nat, r: Nat, l: Nat) -> Real:
    return u_T1(P, r, l) if u_odd(u_cP(P) + u_cp(r) + u_co(l)) == 0 else u_r1(P, r, l)
def u_r2(P: Nat, k: Nat, l: Nat) -> Real:
    return sum(0 if u_U(k, s) == 0 else u_U(k, s) * u_a1(P, s, l) for s in range(u_n()))
@table(u_nP(), 32, 32)
def u_T2(P: Nat, k: Nat, l: Nat) -> Real:
    return u_r2(P, k, l) if u_odd(u_cP(P) + u_co(k) + u_co(l)) == 0 else 0
def u_a2(P: Nat, k: Nat, l: Nat) -> Real:
    return u_T2(P, k, l) if u_odd(u_cP(P) + u_co(k) + u_co(l)) == 0 else u_r2(P, k, l)
def u_r3(p: Nat, j: Nat, k: Nat, l: Nat) -> Real:
    return sum(0 if u_U(j, s) == 0 else u_U(j, s) * u_a2(u_px(p, s), k, l) for s in range(u_n()))
@table(u_n(), 32, 32, 32)
def u_T3(p: Nat, j: Nat, k: Nat, l: Nat) -> Real:
    return u_r3(p, j, k, l) if u_odd(u_cp(p) + u_co(j) + u_co(k) + u_co(l)) == 0 else 0
def u_a3(p: Nat, j: Nat, k: Nat, l: Nat) -> Real:
    return u_T3(p, j, k, l) if u_odd(u_cp(p) + u_co(j) + u_co(k) + u_co(l)) == 0 else u_r3(p, j, k, l)
def u_r4(i: Nat, j: Nat, k: Nat, l: Nat) -> Real:
    return sum(0 if u_U(i, s) == 0 else u_U(i, s) * u_a3(s, j, k, l) for s in range(u_n()))
@table(32, 32, 32, 32)
def u_T4(i: Nat, j: Nat, k: Nat, l: Nat) -> Real:
    return u_r4(i, j, k, l) if u_odd(u_co(i) + u_co(j) + u_co(k) + u_co(l)) == 0 else 0
def u_a4(i: Nat, j: Nat, k: Nat, l: Nat) -> Real:
    return u_T4(i, j, k, l) if u_odd(u_co(i) + u_co(j) + u_co(k) + u_co(l)) == 0 else u_r4(i, j, k, l)
@table(64)
def u_pw(p: Nat) -> Nat:
    return 2 ** p
def u_bit(m: Nat, p: Nat) -> Nat:
    return m // u_pw(p) % 2
def u_ph(p: Nat, m: Nat) -> Real:
    return real(1) if sum(u_bit(m, q) for q in range(p)) % 2 == 0 else -real(1)
def u_ix(m: Nat) -> Nat:
    return min(u_h1(m % 65521 + u_h2(m % 16381)), u_nD() - 1)
def u_c1(m: Nat, p: Nat) -> Real:
    return sum(0 if u_bit(m, 2 * j + p % 2) == 1 else u_h(p // 2, j) * (u_ph(2 * j + p % 2, m) * u_c(u_ix(m + u_pw(2 * j + p % 2)))) if u_m(u_ix(m + u_pw(2 * j + p % 2))) == m + u_pw(2 * j + p % 2) else 0 for j in range(32))
def u_c2(m: Nat, p: Nat, k: Nat, l: Nat) -> Real:
    return sum(0 if u_bit(m, 2 * j + p % 2) == 1 else u_a4(p // 2, j, k, l) * (u_ph(2 * j + p % 2, m) * u_c(u_ix(m + u_pw(2 * j + p % 2)))) if u_m(u_ix(m + u_pw(2 * j + p % 2))) == m + u_pw(2 * j + p % 2) else 0 for j in range(32))
def u_c3(m: Nat, p: Nat, r: Nat) -> Real:
    return sum(0 if u_bit(m, 2 * l + r % 2) == 1 else u_ph(2 * l + r % 2, m) * u_c2(m + u_pw(2 * l + r % 2), p, r // 2, l) for l in range(32))
def u_c4(m: Nat, p: Nat) -> Real:
    return sum(u_ph(r, m) * u_c3(m - u_pw(r), p, r) if u_bit(m, r) == 1 else 0 for r in range(p))
def u_Hv(m: Nat) -> Real:
    return sum(u_ph(p, m) * (u_c1(m - u_pw(p), p) + u_c4(m - u_pw(p), p)) if u_bit(m, p) == 1 else 0 for p in range(64))
assert 0 < u_zL() and u_zH() < 0 and 0 < u_nD()
assert all(0 < u_e(u_sh(p)) for p in range(u_n()))
assert all(all(u_px(p, q) < u_nP() and (u_pa(u_px(p, q)) == p and u_pb(u_px(p, q)) == q or u_pa(u_px(p, q)) == q and u_pb(u_px(p, q)) == p) for q in range(u_n())) for p in range(u_n()))
assert all(u_pa(P) < u_n() and u_pb(P) < u_n() and u_sa(u_sp(P)) == u_sh(u_pa(P)) and u_sb(u_sp(P)) == u_sh(u_pb(P)) for P in range(u_nP()))
assert all(0 < u_W(i, i) for i in range(32))
assert all(u_ix(u_m(d)) == d and u_m(d) // 4294967296 < 4294967296 and sum(u_bit(u_m(d), p) for p in range(64)) == 10 and all(sum(u_bit(u_m(d), p) if p % 2 == s else 0 for p in range(64)) == 5 for s in range(2)) for d in range(u_nD()))
assert show(sum(u_c(d) * u_Hv(u_m(d)) for d in range(u_nD())) + (15 / u_zL() + 5 / -u_zH() + 3 / (u_zL() - u_zH()) - u_up()) * sum(u_c(d) * u_c(d) for d in range(u_nD()))) < 0

assert -37.4985 <= target() and u_up() <= -32.7784
```

The certificate's arrays, by value or by size: Ln: 59; Lc: 59 × 33; La: 59 × 33; nA = 31; AW = [0, 3, 6, 9, 0, 3, 11, 0, 3, 14, 17, 19, 22, 17, 19, 25, 17, 19, 22, 28, 31, 34, 37, 40, 43, 22, 46, 49, 52, 55, 57]; AP = [1, 1, 7, 1, 1, 1, 12, 1, 1, 15, 1, 1, 23, 1, 1, 26, 1, 1, 23, 29, 32, 35, 38, 41, 44, 23, 47, 50, 53, 1, 1]; AV = [2, 4, 8, 10, 2, 4, 13, 2, 4, 16, 18, 20, 24, 18, 20, 27, 18, 20, 24, 30, 33, 36, 39, 42, 45, 24, 48, 51, 54, 56, 58]; AN: 31; An: 31; Anb: 31 × 5; Anf: 31 × 5; AZ: 31; Anu: 31; Akap: 31; Arho: 31; Aeps: 31; Am: 31; Ama: 31; As: 31; Ath: 31; Amax: 31; Adel: 31; Ar: 31 × 738; Abe: 31 × 5 × 11; Afe: 31 × 5 × 13; Apsi: 31 × 5 × 16 × 13; AC: 31 × 5 × 13 × 13; Ainv: 31 × 5 × 11 × 11; nK = 2; KL = [5, 21]; KN = [100000, 100000]; Kmu = [0.47, 0.6]; Kg = [0.2562, 0.4176]; Kmax = [15.96, 12.5]; nE = 11; En = [18, 13, 0, 26, 0, 26, 26, 26, 26, 26, 26]; EK = [0, 0, 0, 1, 1, 1, 1, 1, 1, 1, 1]; Et: 11 × 26; Enu = [91, 45, 0, 171, 0, 171, 171, 171, 171, 171, 171]; Eu: 11 × 26 × 3; EUp: 11 × 18; Er: 11 × 3; Epa: 11 × 26 × 26 × 3; Elo: 11 × 171; Ehi: 11 × 171; Eoff: 11 × 3; Ee: 11 × 26; Ez: 11 × 26; Eb = [1e-07, 1e-07, 1000000000.0, 2e-09, 1000000000.0, 2e-09, 2e-09, 2e-09, 2e-09, 2e-09, 2e-09]; Ebe = [2.0, 2.6, 1.0, 0.0, 1.0, 0.0, 0.0, 0.0, 0.0, 0.0, 0.0]; Eo: 11 × 26 × 26; Ec: 11; Edel: 11; Emin: 11; EUe: 11 × 18; EUz: 11 × 18; EX: 11 × 26 × 26; Ebd: 11 × 105; Estep: 11; EL: 795548; nG = 60; Ga: 60 × 2; Gc: 60 × 2; Gn: 60; Gt: 60 × 140; Gnb: 60 × 2; Gnf: 60; Gst: 60 × 140; Glen: 60 × 140; GR: 60; Ge: 60 × 140; Gz: 60 × 140; GB: 60 × 2 × 140 × 140; Gf: 60 × 140 × 48; Gsg: 60 × 140; nT = 82; TD: 82; TH: 82; TF: 82; Tnx: 82; ….

The calls to `show` printed:

```text
[-7.742223312547840118211498e-5 +/- 3.00e-30]
```

## Proof

Comments that start with `-->` or `/->` are Lean's own output: what is new in the first goal and its hypotheses before the next tactic, apart from very long entries. In them, … is a subterm that hasn't changed since that goal or hypothesis was last shown.

```lean
-- Left out here: 1325 repetitive declarations (Config, unit, unitOf, …, ip).
section
noncomputable section
namespace LB
open QM Numerics Real Finset
def pot (w f g : Space → ℝ) : ℝ := ∫ x, w x * (f x * g x)
def kin (w f g : Space → ℝ) : ℝ := (∑ k, pot w (pd (unit k) f) (pd (unit k) g)) / 2
def TT (f : Space → ℝ) : ℝ := (∫ x, gradSq f x) / 2
def KK (κ : ℝ) (f g : Space → ℝ) : ℝ := kin (fun _ => 1) f g + κ * ip f g
def zp (P : Space) (z : ℝ) : Space := P + z • unit 2
def Wt (Z ν : ℝ) (c x : Space) : ℝ := Z * (1 / ‖x - c‖ - softCoulomb ν ‖x - c‖)

lemma pot_one (f g) : pot (fun _ => 1) f g = ip f g := by simp [pot, ip]
lemma ip_comm (f g) : ip f g = ip g f := by simp [ip, mul_comm]
lemma kin_self {w u : Space → ℝ} (hw : Weight w) (hu : Trial u) : kin w u u = (∫ x, w x * gradSq u x) / 2 := by
  unfold kin pot gradSq
  --> ⊢ (∑ k, ∫ (x : Space), w x * (pd (unit k) u x * pd (unit k) u x)) / 2 = (∫ (x : Space), w x * ∑ k, pd (unit k) u x ^ 2) / 2
  rw [← integral_finsetSum _ (fun k _ => by fun_prop)]
  --> ⊢ (∫ (a : Space), ∑ i, w a * (pd (unit i) u a * pd (unit i) u a)) / 2 = …
  simp [mul_sum, sq]
lemma kin_one {u : Space → ℝ} (hu : Trial u) : kin (fun _ => 1) u u = TT u := by
  rw [kin_self (by fun_prop) hu]; /-> ⊢ (∫ (x : Space), 1 * gradSq u x) / 2 = TT u -/ simp [TT]
lemma TT_nonneg (u) : 0 ≤ TT u := div_nonneg (integral_nonneg fun x => by unfold gradSq; positivity) (by norm_num)
@[fun_prop] lemma weight_Wt (Z ν c) : Weight (Wt Z ν c) := by
  have := slow_softCoulomb ν (r := fun x : Space => ‖x - c‖) (by fun_prop)
  --> this : Slow fun x => softCoulomb ν ‖x - c‖
  exact Weight.const_mul (Weight.sub (by fun_prop) this.weight) _
lemma zp_apply (P : Space) (z : ℝ) (d : Fin 3) : zp P z d = P d + onz d z := by
  fin_cases d <;> simp [zp, unit, onz]
@[simp] lemma zp_zero (P : Space) : zp P 0 = P := by simp [zp]

lemma Llo_le {L : ℕ} (h : Ldec L) {a b t : ℝ} (h0 : a ≤ t) (h1 : t ≤ b) : Llo L a b ≤ Lev L t := by
  refine sum_le_sum fun k hk => ?_
  --> k : ℕ;  hk : k ∈ range (Ln L)
  --> ⊢ Lc L k * rexp (-La L k * if Lc L k < 0 then a else b) ≤ Lc L k * rexp (-La L k * t)
  have := h k (mem_range.1 hk)
  --> this : 0 ≤ La L k
  split_ifs with hc
  --> hc : Lc L k < 0  ⊢ Lc L k * rexp (-La L k * a) ≤ Lc L k * rexp (-La L k * t)
  · exact mul_le_mul_of_nonpos_left (exp_le_exp.2 (by nlinarith)) hc.le
  --> hc : ¬Lc L k < 0  ⊢ Lc L k * rexp (-La L k * b) ≤ Lc L k * rexp (-La L k * t)
  · exact mul_le_mul_of_nonneg_left (exp_le_exp.2 (by nlinarith)) (not_lt.1 hc)
lemma Ltail_le {L : ℕ} (h : Ldec L) {a t : ℝ} (h0 : a ≤ t) : Ltail L a ≤ Lev L t := by
  refine sum_le_sum fun k hk => ?_
  --> k : ℕ;  hk : k ∈ range (Ln L)
  --> ⊢ (if Lc L k < 0 ∨ La L k = 0 then Lc L k * rexp (-La L k * a) else 0) ≤ Lc L k * rexp (-La L k * t)
  have := h k (mem_range.1 hk)
  --> this : 0 ≤ La L k
  split_ifs with hc
  --> hc : Lc L k < 0 ∨ La L k = 0  ⊢ Lc L k * rexp (-La L k * a) ≤ Lc L k * rexp (-La L k * t)
  · rcases hc with hc | hc
    --> hc : Lc L k < 0
    · exact mul_le_mul_of_nonpos_left (exp_le_exp.2 (by nlinarith)) hc.le
    --> hc : La L k = 0
    · simp [hc]
  --> hc : ¬(Lc L k < 0 ∨ La L k = 0)  ⊢ 0 ≤ Lc L k * rexp (-La L k * t)
  · exact mul_nonneg (not_lt.1 (not_or.1 hc).1) (exp_pos _).le
lemma Lev_nonneg {L : ℕ} (h : Lpos L) (t : ℝ) : 0 ≤ Lev L t :=
  sum_nonneg fun k hk => mul_nonneg (h k (mem_range.1 hk)).2.le (exp_pos _).le
lemma Lev_anti {L : ℕ} (h : Lpos L) {a t : ℝ} (h0 : a ≤ t) : Lev L t ≤ Lev L a := by
  refine sum_le_sum fun k hk => ?_
  --> k : ℕ;  hk : k ∈ range (Ln L)  ⊢ Lc L k * rexp (-La L k * t) ≤ Lc L k * rexp (-La L k * a)
  have := h k (mem_range.1 hk)
  --> this : 0 < La L k ∧ 0 < Lc L k
  exact mul_le_mul_of_nonneg_left (exp_le_exp.2 (by nlinarith)) this.2.le
@[fun_prop] lemma Lev_cont (L : ℕ) : Continuous (Lev L) := by unfold Lev; /-> ⊢ Continuous fun t => ∑ k ∈ range (Ln L), Lc L k * rexp (-La L k * t) -/ fun_prop
lemma Lev_slow {L : ℕ} (h : Lpos L) (c : Space) (ρ : ℝ) : Slow fun x => Lev L (‖x - c‖ ^ 2 + ρ) :=
  Slow.of_bounded (C := Lev L ρ) (by fun_prop) fun x => by
    --> ⊢ |Lev L (‖x - c‖ ^ 2 + ρ)| ≤ Lev L ρ
    rw [abs_of_nonneg (Lev_nonneg h _)]; /-> ⊢ Lev L (‖x - c‖ ^ 2 + ρ) ≤ Lev L ρ -/ exact Lev_anti h (by nlinarith [sq_nonneg ‖x - c‖])
lemma Lev_slow0 {L : ℕ} (h : Lpos L) (c : Space) : Slow fun x => Lev L (‖x - c‖ ^ 2) := by
  simpa using Lev_slow h c 0
lemma node_cell {R r : ℝ} {n : ℕ} (hn : 0 < n) (h0 : 0 ≤ r) (h1 : r ≤ R) :
    ∃ i < n, 0 ≤ node R n i ∧ node R n i ≤ r ∧ r ≤ node R n (i + 1) := by
  obtain ⟨i, hi, h⟩ := exists_mesh_cell (x := r) (node R n) hn (by simp [node, hn.ne', h0, h1])
  --> i : ℕ;  hi : i < n;  h : r ∈ Set.Icc (node R n i) (node R n (i + 1))
  exact ⟨i, hi, mul_nonneg (h0.trans h1) (sq_nonneg _), h⟩

lemma erfc_eq (x : ℝ) : erfc x = 2 / √π * ∫ t in Set.Ioi x, exp (-t ^ 2) := by
  have i : Integrable fun t : ℝ => exp (-t ^ 2) := by simpa using integrable_exp_neg_mul_sq one_pos
  have h := integral_gaussian_Ioi 1
  simp only [neg_mul, one_mul, div_one] at h
  rw [erfc, erf, ← intervalIntegral.integral_Ioi_sub_Ioi' i.integrableOn i.integrableOn, h]
  have : 0 < √π := by positivity
  field_simp; ring
lemma erfc_nonneg (x : ℝ) : 0 ≤ erfc x := by rw [erfc_eq]; positivity
lemma erfc_decay {x y : ℝ} (h : x ≤ y) : erfc y ≤ erfc x * exp (x ^ 2 - y ^ 2) := by
  have i : Integrable fun t : ℝ => exp (-t ^ 2) := by simpa using integrable_exp_neg_mul_sq one_pos
  rw [erfc_eq, erfc_eq, mul_assoc]
  --> ⊢ 2 / √π * ∫ (t : ℝ) in Set.Ioi y, rexp (-t ^ 2) ≤ 2 / √π * ((∫ (t : ℝ) in Set.Ioi x, rexp (-t ^ 2)) * rexp (x ^ 2 - y ^ 2))
  refine mul_le_mul_of_nonneg_left ?_ (by positivity)
  --> ⊢ ∫ (t : ℝ) in Set.Ioi y, rexp (-t ^ 2) ≤ (∫ (t : ℝ) in Set.Ioi x, rexp (-t ^ 2)) * rexp (x ^ 2 - y ^ 2)
  rw [← (measurePreserving_add_right volume (y - x)).setIntegral_preimage_emb (measurableEmbedding_addRight _),
    Set.preimage_add_const_Ioi, sub_sub_cancel, ← integral_mul_const]
  --> ⊢ ∫ (x_1 : ℝ) in Set.Ioi x, rexp (-(x_1 + (y - x)) ^ 2) ≤ ∫ (a : ℝ) in Set.Ioi x, rexp (-a ^ 2) * rexp (x ^ 2 - y ^ 2)
  refine setIntegral_mono_on (i.comp_add_right _).integrableOn (i.mul_const _).integrableOn measurableSet_Ioi fun t ht => ?_
  --> t : ℝ;  ht : t ∈ Set.Ioi x  ⊢ rexp (-(t + (y - x)) ^ 2) ≤ rexp (-t ^ 2) * rexp (x ^ 2 - y ^ 2)
  rw [← exp_add]; /-> ⊢ rexp (-(t + (y - x)) ^ 2) ≤ rexp (-t ^ 2 + (x ^ 2 - y ^ 2)) -/ exact exp_le_exp.2 (by have : x < t := ht; /-> ⊢ -(t + (y - x)) ^ 2 ≤ -t ^ 2 + (x ^ 2 - y ^ 2) -/ nlinarith)
lemma erfc_anti {x y : ℝ} (h0 : 0 ≤ x) (h : x ≤ y) : erfc y ≤ erfc x :=
  (erfc_decay h).trans (mul_le_of_le_one_right (erfc_nonneg _) (exp_le_one_iff.2 (by nlinarith)))
lemma erfc_le {y : ℝ} (h : 0 ≤ y) : erfc y ≤ exp (-y ^ 2) := by
  simpa [erfc, erf] using erfc_decay h
lemma short_eq (ν : ℝ) {r : ℝ} (h : r ≠ 0) : 1 / r - softCoulomb ν r = erfc (ν * r) / r := by
  rw [softCoulomb_eq_erf _ h, erfc]; /-> ⊢ 1 / r - erf (ν * r) / r = (1 - erf (ν * r)) / r -/ ring
lemma pow_gauss_anti (n : ℕ) {a R r : ℝ} (hR : 0 < R) (h : R ≤ r) (ha : n ≤ 2 * (a * R ^ 2)) :
    r ^ n * exp (-a * r ^ 2) ≤ R ^ n * exp (-a * R ^ 2) := by
  obtain ⟨q, rfl⟩ : ∃ q, r = R * q := ⟨r / R, by field_simp⟩
  --> ⊢ (R * q) ^ n * rexp (-a * (R * q) ^ 2) ≤ R ^ n * rexp (-a * R ^ 2)
  have hq : 1 ≤ q := by nlinarith
  rw [mul_pow, mul_assoc]
  --> ⊢ R ^ n * (q ^ n * rexp (-a * (R * q) ^ 2)) ≤ R ^ n * rexp (-a * R ^ 2)
  refine mul_le_mul_of_nonneg_left ?_ (by positivity)
  --> ⊢ q ^ n * rexp (-a * (R * q) ^ 2) ≤ rexp (-a * R ^ 2)
  calc _ ≤ exp (q - 1) ^ n * exp (-a * (R * q) ^ 2) := by gcongr; /-> ⊢ q ≤ rexp (q - 1) -/ linarith [add_one_le_exp (q - 1)]
    _ ≤ _ := by
      rw [← exp_nat_mul, ← exp_add]
      --> ⊢ rexp (↑n * (q - 1) + -a * (R * q) ^ 2) ≤ rexp (-a * R ^ 2)
      have : (0:ℝ) ≤ a * R ^ 2 := by linarith [n.cast_nonneg (α := ℝ)]
      exact exp_le_exp.2 (by nlinarith [mul_nonneg this (sq_nonneg (q - 1)), mul_le_mul_of_nonneg_right ha (sub_nonneg.2 hq)])

def gd : ℕ → ℝ → ℝ → ℕ → ℝ → ℝ
  | 0, a, A, i, x => (x - A) ^ i * exp (-a * (x - A) ^ 2)
  | d + 1, a, A, i, x => i * gd d a A (i - 1) x - 2 * a * gd d a A (i + 1) x
lemma gd_deriv (d : ℕ) (a A : ℝ) (i : ℕ) (x : ℝ) : HasDerivAt (gd d a A i) (gd (d + 1) a A i x) x := by
  induction d generalizing i with
  | zero =>
    --> ⊢ HasDerivAt (gd 0 a A i) (gd (0 + 1) a A i x) x
    have h := (hasDerivAt_id' x).sub_const A
    --> h : HasDerivAt (fun x => x - A) 1 x
    refine ((h.fun_pow i).fun_mul ((h.fun_pow 2).const_mul (-a)).exp).congr_deriv ?_
    --> ⊢ ↑i * (x - A) ^ (i - 1) * 1 * rexp (-a * (x - A) ^ 2) + (x - A) ^ i * (rexp (-a * (x - A) ^ 2) * (-a * (↑2 * (x - A) ^ (2 - 1) * 1))) = gd (0 + 1) a A i x
    simp only [gd]; norm_num; ring
  --> ih : ∀ (i : ℕ), HasDerivAt (gd d a A i) (gd (d + 1) a A i x) x
  --> ⊢ HasDerivAt (gd (d + 1) a A i) (gd (d + 1 + 1) a A i x) x
  | succ d ih => exact ((ih (i - 1)).const_mul (i : ℝ)).fun_sub ((ih (i + 1)).const_mul (2 * a))
lemma gd_trial (d : ℕ) {a : ℝ} (ha : 0 < a) (A : ℝ) (i : ℕ) : Trial (gd d a A i) := by
  induction d generalizing i with
  --> ⊢ Trial (gd 0 a A i)
  | zero => show Trial fun x : ℝ => (x - A) ^ i * exp (-a * (x - A) ^ 2); fun_prop (disch := positivity)
  --> ih : ∀ (i : ℕ), Trial (gd d a A i)  ⊢ Trial (gd (d + 1) a A i)
  | succ d ih => exact ((ih (i - 1)).const_mul (i : ℝ)).sub ((ih (i + 1)).const_mul (2 * a))

def HasInt (f : ℝ → ℝ) (v : ℝ) : Prop := Integrable f ∧ ∫ x, f x = v
lemma HasInt.comb {f g h : ℝ → ℝ} {u v w : ℝ} (hf : HasInt f u) (hg : HasInt g v) (a b : ℝ)
    (e : ∀ x, h x = a * f x + b * g x) (e' : w = a * u + b * v) : HasInt h w := by
  rw [funext e, e']
  --> ⊢ HasInt (fun x => a * f x + b * g x) (a * u + b * v)
  refine ⟨(hf.1.const_mul a).add (hg.1.const_mul b), ?_⟩
  --> ⊢ ∫ (x : ℝ), (fun x => a * f x + b * g x) x = a * u + b * v
  rw [integral_add (hf.1.const_mul a) (hg.1.const_mul b), integral_const_mul, integral_const_mul, hf.2, hg.2]
lemma mom1_int {p : ℝ} (hp : 0 < p) (B v : ℝ) (j : ℕ) :
    HasInt (fun x => (x - B) ^ j * exp (-p * (x - (B + v)) ^ 2)) (√(π / p) * mom1 j (1 / (2 * p)) v) := by
  induction j using Nat.strong_induction_on with | _ j ih
  --> ih : ∀ m < j, HasInt (fun x => (x - B) ^ m * rexp (-p * (x - (B + v)) ^ 2)) (√(π / p) * mom1 m (1 / (2 * p)) v)
  rcases j with _ | j
  --> ih : ∀ m < 0, HasInt (fun x => (x - B) ^ m * rexp (-p * (x - (B + v)) ^ 2)) (√(π / p) * mom1 m (1 / (2 * p)) v)
  --> ⊢ HasInt (fun x => (x - B) ^ 0 * rexp (-p * (x - (B + v)) ^ 2)) (√(π / p) * mom1 0 (1 / (2 * p)) v)
  · refine ⟨by fun_prop (disch := positivity), ?_⟩
    --> ⊢ ∫ (x : ℝ), (fun x => (x - B) ^ 0 * rexp (-p * (x - (B + v)) ^ 2)) x = √(π / p) * mom1 0 (1 / (2 * p)) v
    rw [mom1]; simp only [pow_zero, one_mul, if_true, mul_one]
    --> ⊢ ∫ (x : ℝ), rexp (-p * (x - (B + v)) ^ 2) = √(π / p)
    rw [integral_sub_right_eq_self (fun x => exp (-p * x ^ 2)), integral_gaussian]
  --> ih : ∀ m < j + 1, HasInt (fun x => (x - B) ^ m * rexp (-p * (x - (B + v)) ^ 2)) (√(π / p) * mom1 m (1 / (2 * p)) v)
  --> ⊢ HasInt (fun x => (x - B) ^ (j + 1) * rexp (-p * (x - (B + v)) ^ 2)) (√(π / p) * mom1 (j + 1) (1 / (2 * p)) v)
  have i : Integrable fun x : ℝ => (j * (x - B) ^ (j - 1) - 2 * p * (x - (B + v)) * (x - B) ^ j) * exp (-p * (x - (B + v)) ^ 2) := by
    fun_prop (disch := positivity)
  have z : HasInt _ 0 := ⟨i, integral_eq_zero_of_hasDerivAt_of_integrable (f := fun x => (x - B) ^ j * exp (-p * (x - (B + v)) ^ 2))
    (fun x => ((((hasDerivAt_id' x).sub_const B).fun_pow j).fun_mul ((((hasDerivAt_id' x).sub_const (B + v)).fun_pow 2).const_mul (-p)).exp).congr_deriv
      (by norm_num; ring)) i (by fun_prop (disch := positivity))⟩
  --> z : HasInt (fun x => (↑j * (x - B) ^ (j - 1) - 2 * p * (x - (B + v)) * (x - B) ^ j) * rexp (-p * (x - (B + v)) ^ 2)) 0
  refine ((ih j (by omega)).comb (ih (j - 1) (by omega)) v (j / (2 * p)) (fun _ => rfl) rfl).comb z 1 (-1 / (2 * p)) (fun x => ?_) ?_
  --> x : ℝ
  --> ⊢ … = 1 * (v * ((x - B) ^ j * rexp (-p * (x - (B + v)) ^ 2)) + ↑j / (2 * p) * ((x - B) ^ (j - 1) * rexp (-p * (x - (B + v)) ^ 2))) + -1 / (2 * p) * ((↑j * (x - B) ^ (j - 1) - 2 * p * (x - (B + v)) * (x - B) ^ j) * rexp (-p * (x - (B + v)) ^ 2))
  · field_simp; /-> ⊢ (x - B) ^ (j + 1) * p * 2 = p * v * (x - B) ^ j * 2 + ↑j * (x - B) ^ (j - 1) + -(↑j * (x - B) ^ (j - 1) - p * (x - (B + v)) * (x - B) ^ j * 2) -/ ring
  --> ⊢ √(π / p) * mom1 (j + 1) (1 / (2 * p)) v = 1 * (v * (√(π / p) * mom1 j (1 / (2 * p)) v) + ↑j / (2 * p) * (√(π / p) * mom1 (j - 1) (1 / (2 * p)) v)) + -1 / (2 * p) * 0
  · rw [mom1]
    --> ⊢ (√(π / p) * if j + 1 = 0 then 1 else if j + 1 = 1 then v else v * mom1 (j + 1 - 1) (1 / (2 * p)) v + 1 / (2 * p) * ↑(j + 1 - 1) * mom1 (j + 1 - 2) (1 / (2 * p)) v) = …
    rcases j with _ | j
    --> ih : ∀ m < 0 + 1, HasInt (fun x => (x - B) ^ m * rexp (-p * (x - (B + v)) ^ 2)) (√(π / p) * mom1 m (1 / (2 * p)) v)
    --> i : Integrable (fun x => (↑0 * (x - B) ^ (0 - 1) - 2 * p * (x - (B + v)) * (x - B) ^ 0) * rexp (-p * (x - (B + v)) ^ 2)) volume
    --> z : HasInt (fun x => (↑0 * (x - B) ^ (0 - 1) - 2 * p * (x - (B + v)) * (x - B) ^ 0) * rexp (-p * (x - (B + v)) ^ 2)) 0
    --> ⊢ (√(π / p) * if 0 + 1 = 0 then 1 else if 0 + 1 = 1 then v else v * mom1 (0 + 1 - 1) (1 / (2 * p)) v + 1 / (2 * p) * ↑(0 + 1 - 1) * mom1 (0 + 1 - 2) (1 / (2 * p)) v) = 1 * (v * (√(π / p) * mom1 0 (1 / (2 * p)) v) + ↑0 / (2 * p) * (√(π / p) * mom1 (0 - 1) (1 / (2 * p)) v)) + -1 / (2 * p) * 0
    · rw [mom1.eq_1 0]; simp; /-> ⊢ √(π / p) * v = v * √(π / p) -/ ring
    --> ih : ∀ m < j + 1 + 1, …
    --> i : Integrable (fun x => (↑(j + 1) * (x - B) ^ (j + 1 - 1) - 2 * p * (x - (B + v)) * (x - B) ^ (j + 1)) * rexp (-p * (x - (B + v)) ^ 2)) volume
    --> z : HasInt (fun x => (↑(j + 1) * (x - B) ^ (j + 1 - 1) - 2 * p * (x - (B + v)) * (x - B) ^ (j + 1)) * rexp (-p * (x - (B + v)) ^ 2)) 0
    --> ⊢ (√(π / p) * if j + 1 + 1 = 0 then 1 else if j + 1 + 1 = 1 then v else v * mom1 (j + 1 + 1 - 1) (1 / (2 * p)) v + 1 / (2 * p) * ↑(j + 1 + 1 - 1) * mom1 (j + 1 + 1 - 2) (1 / (2 * p)) v) = 1 * (v * (√(π / p) * mom1 (j + 1) (1 / (2 * p)) v) + ↑(j + 1) / (2 * p) * (√(π / p) * mom1 (j + 1 - 1) (1 / (2 * p)) v)) + -1 / (2 * p) * 0
    · simp; /-> ⊢ √(π / p) * (v * mom1 (j + 1) (p⁻¹ * 2⁻¹) v + p⁻¹ * 2⁻¹ * (↑j + 1) * mom1 j (p⁻¹ * 2⁻¹) v) = v * (√(π / p) * mom1 (j + 1) (p⁻¹ * 2⁻¹) v) + (↑j + 1) / (2 * p) * (√(π / p) * mom1 j (p⁻¹ * 2⁻¹) v) -/ ring
lemma mom2_int {p : ℝ} (hp : 0 < p) (A B v : ℝ) (i j : ℕ) :
    HasInt (fun x => (x - A) ^ i * (x - B) ^ j * exp (-p * (x - (B + v)) ^ 2)) (√(π / p) * mom2 i j (1 / (2 * p)) v (B - A)) := by
  induction i generalizing j with
  --> ⊢ HasInt (fun x => (x - A) ^ 0 * (x - B) ^ j * rexp (-p * (x - (B + v)) ^ 2)) (√(π / p) * mom2 0 j (1 / (2 * p)) v (B - A))
  | zero => rw [mom2]; /-> ⊢ HasInt … (√(π / p) * if 0 = 0 then mom1 j (1 / (2 * p)) v else mom2 (0 - 1) (j + 1) (1 / (2 * p)) v (B - A) + (B - A) * mom2 (0 - 1) j (1 / (2 * p)) v (B - A)) -/ simpa using mom1_int hp B v j
  --> ih : ∀ (j : ℕ), HasInt (fun x => (x - A) ^ i * (x - B) ^ j * rexp (-p * (x - (B + v)) ^ 2)) (√(π / p) * mom2 i j (1 / (2 * p)) v (B - A))
  --> ⊢ HasInt (fun x => (x - A) ^ (i + 1) * (x - B) ^ j * rexp (-p * (x - (B + v)) ^ 2)) (√(π / p) * mom2 (i + 1) j (1 / (2 * p)) v (B - A))
  | succ i ih => exact (ih (j + 1)).comb (ih j) 1 (B - A) (fun x => by ring) (by rw [mom2]; simp; /-> ⊢ √(π / p) * (mom2 i (j + 1) (p⁻¹ * 2⁻¹) v (B - A) + (B - A) * mom2 i j (p⁻¹ * 2⁻¹) v (B - A)) = √(π / p) * mom2 i (j + 1) (p⁻¹ * 2⁻¹) v (B - A) + (B - A) * (√(π / p) * mom2 i j (p⁻¹ * 2⁻¹) v (B - A)) -/ ring)
lemma tr2_zero (a A i b B j g C) : tr2 0 0 a A i b B j g C = tri a A i b B j g C := by
  simp only [tr2, tri]; rw [po2, if_pos rfl, po1, if_pos rfl]
lemma tr2_int {a b g : ℝ} (hp : 0 < a + b + g) (A B C : ℝ) (d e i j : ℕ) :
    HasInt (fun x => exp (-g * (x - C) ^ 2) * (gd d a A i x * gd e b B j x)) (tr2 d e a A i b B j g C) := by
  induction d generalizing i with
  | succ d ih =>
    --> ih : ∀ (i : ℕ), HasInt (fun x => rexp (-g * (x - C) ^ 2) * (gd d a A i x * gd e b B j x)) (tr2 d e a A i b B j g C)
    --> ⊢ HasInt (fun x => rexp (-g * (x - C) ^ 2) * (gd (d + 1) a A i x * gd e b B j x)) (tr2 (d + 1) e a A i b B j g C)
    refine (ih (i - 1)).comb (ih (i + 1)) i (-2 * a) (fun x => by rw [gd]; ring) ?_
    --> ⊢ tr2 (d + 1) e a A i b B j g C = ↑i * tr2 d e a A (i - 1) b B j g C + -2 * a * tr2 d e a A (i + 1) b B j g C
    simp only [tr2]; rw [po2]; by_cases h : i = 0 <;> simp [h] <;> ring
  | zero =>
  --> ⊢ HasInt (fun x => rexp (-g * (x - C) ^ 2) * (gd 0 a A i x * gd e b B j x)) (tr2 0 e a A i b B j g C)
  induction e generalizing j with
  | succ e ih =>
    --> ih : ∀ (j : ℕ), HasInt (fun x => rexp (-g * (x - C) ^ 2) * (gd 0 a A i x * gd e b B j x)) (tr2 0 e a A i b B j g C)
    --> ⊢ HasInt (fun x => rexp (-g * (x - C) ^ 2) * (gd 0 a A i x * gd (e + 1) b B j x)) (tr2 0 (e + 1) a A i b B j g C)
    refine (ih (j - 1)).comb (ih (j + 1)) j (-2 * b) (fun x => by simp only [gd]; ring) ?_
    --> ⊢ tr2 0 (e + 1) a A i b B j g C = ↑j * tr2 0 e a A i b B (j - 1) g C + -2 * b * tr2 0 e a A i b B (j + 1) g C
    simp only [tr2]; rw [po2, if_pos rfl, po2, if_pos rfl, po2, if_pos rfl, po1]; by_cases h : j = 0 <;> simp [h] <;> ring
  | zero =>
    --> ⊢ HasInt (fun x => rexp (-g * (x - C) ^ 2) * (gd 0 a A i x * gd 0 b B j x)) (tr2 0 0 a A i b B j g C)
    have h := mom2_int hp A B ((g * (C - B) - a * (B - A)) / (a + b + g)) i j
    --> h : HasInt (fun x => (x - A) ^ i * (x - B) ^ j * rexp (-(a + b + g) * (x - (B + (g * (C - B) - a * (B - A)) / (a + b + g))) ^ 2)) (√(π / (a + b + g)) * mom2 i j (1 / (2 * (a + b + g))) ((g * (C - B) - a * (B - A)) / (a + b + g)) (B - A))
    rw [tr2_zero]
    --> ⊢ HasInt (fun x => rexp (-g * (x - C) ^ 2) * (gd 0 a A i x * gd 0 b B j x)) (tri a A i b B j g C)
    refine h.comb h (exp ((g * (C - B) - a * (B - A)) * ((g * (C - B) - a * (B - A)) / (a + b + g)) - a * (B - A) * (B - A) - g * (C - B) * (C - B))) 0 (fun x => ?_) (by simp only [tri]; ring)
    --> x : ℝ
    --> ⊢ … = rexp ((g * (C - B) - a * (B - A)) * ((g * (C - B) - a * (B - A)) / (a + b + g)) - a * (B - A) * (B - A) - g * (C - B) * (C - B)) * ((x - A) ^ i * (x - B) ^ j * rexp (-(a + b + g) * (x - (B + (g * (C - B) - a * (B - A)) / (a + b + g))) ^ 2)) + 0 * ((x - A) ^ i * (x - B) ^ j * rexp (-(a + b + g) * (x - (B + (g * (C - B) - a * (B - A)) / (a + b + g))) ^ 2))
    have : ∀ u v w s t X Y : ℝ, u + v + w = s + t → exp u * (X * exp v * (Y * exp w)) = exp s * (X * Y * exp t) := by
      intro u v w s t X Y h
      --> u v w s t X Y : ℝ;  h : u + v + w = s + t
      have := congrArg exp h
      --> this : rexp (u + v + w) = rexp (s + t)
      simp only [exp_add] at this; /-> this : rexp u * rexp v * rexp w = rexp s * rexp t -/ linear_combination X * Y * this
    rw [zero_mul, add_zero]
    --> ⊢ rexp (-g * (x - C) ^ 2) * (gd 0 a A i x * gd 0 b B j x) = rexp ((g * (C - B) - a * (B - A)) * ((g * (C - B) - a * (B - A)) / (a + b + g)) - a * (B - A) * (B - A) - g * (C - B) * (C - B)) * ((x - A) ^ i * (x - B) ^ j * rexp (-(a + b + g) * (x - (B + (g * (C - B) - a * (B - A)) / (a + b + g))) ^ 2))
    exact this _ _ _ _ _ _ _ (by field_simp; /-> ⊢ (-(g * (x - C) ^ 2) + -(a * (x - A) ^ 2) + -(b * (x - B) ^ 2)) * (a + b + g) = (g * (C - B) - a * (B - A)) ^ 2 - a * (B - A) ^ 2 * (a + b + g) - g * (C - B) ^ 2 * (a + b + g) + -(x * (a + b + g) - (B * (a + b + g) + (g * (C - B) - a * (B - A)))) ^ 2 -/ ring)
lemma tr2_shift (P : ℝ) (d e a A i b B j g C) : tr2 d e a (P + A) i b (P + B) j g (P + C) = tr2 d e a A i b B j g C := by
  simp only [tr2, add_sub_add_left_eq_sub]

/-- a product of derivatives of Cartesian Gaussians -/
def CG (o : Fin 3 → ℕ) (a C : Fin 3 → ℝ) (p : Fin 3 → ℕ) (x : Space) : ℝ := ∏ d, gd (o d) (a d) (C d) (p d) (x d)
lemma CG_trial (o) {a : Fin 3 → ℝ} (ha : ∀ d, 0 < a d) (C p) : Trial (CG o a C p) := by
  have h : Trial fun x : Fin 3 → ℝ => ∏ d, gd (o d) (a d) (C d) (p d) (x d) := Trial.prod fun d => gd_trial _ (ha d) _ _
  exact h.comp (Proper.equiv (EuclideanSpace.equiv (Fin 3) ℝ))
@[fun_prop] lemma CG_diff (o a C p) : Differentiable ℝ (CG o a C p) := by
  have : ∀ d a A i, Differentiable ℝ (gd d a A i) := fun d a A i x => (gd_deriv d a A i x).differentiableAt
  unfold CG; simp only [Fin.prod_univ_three]
  --> ⊢ Differentiable ℝ fun x => gd (o 0) (a 0) (C 0) (p 0) (x.ofLp 0) * gd (o 1) (a 1) (C 1) (p 1) (x.ofLp 1) * gd (o 2) (a 2) (C 2) (p 2) (x.ofLp 2)
  exact (((this _ _ _ _).comp (by fun_prop)).mul ((this _ _ _ _).comp (by fun_prop))).mul ((this _ _ _ _).comp (by fun_prop))
lemma CG_pd (o a C p) (k : Fin 3) : pd (unit k) (CG o a C p) = CG (fun d => if d = k then o d + 1 else o d) a C p := by
  ext x; unfold CG
  --> x : Space
  --> ⊢ pd (unit k) (fun x => ∏ d, gd (o d) (a d) (C d) (p d) (x.ofLp d)) x = ∏ d, gd (… d) (a d) (C d) (p d) (x.ofLp d)
  rw [pd_prod_coord (fun d x => gd_deriv (o d) (a d) (C d) (p d) x)]
  --> ⊢ (∏ j, if j = k then gd (o j + 1) (a j) (C j) (p j) (x.ofLp j) else gd (o j) (a j) (C j) (p j) (x.ofLp j)) = …
  exact prod_congr rfl fun d _ => by beta_reduce; /-> d : Fin 3;  x✝ : d ∈ univ  ⊢ (if d = k then gd (o d + 1) (a d) (C d) (p d) (x.ofLp d) else gd (o d) (a d) (C d) (p d) (x.ofLp d)) = gd (if d = k then o d + 1 else o d) (a d) (C d) (p d) (x.ofLp d) -/ split_ifs <;> rfl
lemma CG_pot {a b : Fin 3 → ℝ} {g : ℝ} (h : ∀ d, 0 < a d + b d + g) (o o' A B p q) (c : Space) :
    pot (fun x => exp (-g * ‖x - c‖ ^ 2)) (CG o a A p) (CG o' b B q) =
      ∏ d, tr2 (o d) (o' d) (a d) (A d) (p d) (b d) (B d) (q d) g (c d) := by
  simp only [pot, CG, exp_norm_sq, ← prod_mul_distrib, PiLp.sub_apply]
  --> ⊢ ∫ (x : Space), ∏ x_1, rexp (-g * (x.ofLp x_1 - c.ofLp x_1) ^ 2) * (gd (o x_1) (a x_1) (A x_1) (p x_1) (x.ofLp x_1) * gd (o' x_1) (b x_1) (B x_1) (q x_1) (x.ofLp x_1)) = ∏ x, tr2 (o x) (o' x) (a x) (A x) (p x) (b x) (B x) (q x) g (c.ofLp x)
  rw [integral_prod_coord fun d x => exp (-g * (x - c d) ^ 2) * (gd (o d) (a d) (A d) (p d) x * gd (o' d) (b d) (B d) (q d) x)]
  --> ⊢ ∏ k, ∫ (x : ℝ), rexp (-g * (x - c.ofLp k) ^ 2) * (gd (o k) (a k) (A k) (p k) x * gd (o' k) (b k) (B k) (q k) x) = …
  exact prod_congr rfl fun d _ => (tr2_int (h d) ..).2
lemma CG_int {a b : Fin 3 → ℝ} {g : ℝ} (h : ∀ d, 0 < a d + b d + g) (o o' A B p q) (c : Space) :
    Integrable fun x => exp (-g * ‖x - c‖ ^ 2) * (CG o a A p x * CG o' b B q x) := by
  simp only [CG, exp_norm_sq, ← prod_mul_distrib, PiLp.sub_apply]
  --> ⊢ Integrable (fun x => ∏ x_1, rexp (-g * (x.ofLp x_1 - c.ofLp x_1) ^ 2) * (gd (o x_1) (a x_1) (A x_1) (p x_1) (x.ofLp x_1) * gd (o' x_1) (b x_1) (B x_1) (q x_1) (x.ofLp x_1))) volume
  exact (PiLp.volume_preserving_ofLp (Fin 3)).integrable_comp_of_integrable
    (Integrable.fintype_prod fun d => (tr2_int (h d) (A d) (B d) (c d) (o d) (o' d) (p d) (q d)).1)

def YG (t : ℕ) (a : ℝ) (c : Space) (x : Space) : ℝ :=
  ∑ k ∈ range (yk t), yc t k * CG (fun _ => 0) (fun _ => a) (fun d => c d) (fun d => yp t k d) x
def YP (t : ℕ) (x : Space) : ℝ := ∑ k ∈ range (yk t), yc t k * ∏ d : Fin 3, x d ^ yp t k d
lemma YG_eq (t a c x) : YG t a c x = YP t (x - c) * exp (-a * ‖x - c‖ ^ 2) := by
  simp only [YG, YP, CG, gd, exp_norm_sq, prod_mul_distrib, sum_mul, mul_assoc, PiLp.sub_apply]
@[fun_prop] lemma YG_trial (t : ℕ) {a : ℝ} (ha : 0 < a) (c : Space) : Trial (YG t a c) :=
  Trial.sum _ fun k _ => (CG_trial _ (fun _ => ha) _ _).const_mul _
@[fun_prop] lemma YG_diff (t a c) : Differentiable ℝ (YG t a c) := by unfold YG; /-> ⊢ Differentiable ℝ fun x => ∑ k ∈ range (yk t), yc t k * CG (fun x => 0) (fun x => a) (fun d => c.ofLp d) (fun d => yp t k ↑d) x -/ fun_prop
lemma mom1_odd (h : ℝ) (j : ℕ) (hj : j % 2 = 1) : mom1 j h 0 = 0 := by
  induction j using Nat.strong_induction_on with | _ j ih
  --> ih : ∀ m < j, m % 2 = 1 → mom1 m h 0 = 0
  rw [mom1, if_neg (by omega)]; split_ifs
  --> h✝ : j = 1  ⊢ 0 = 0
  · rfl
  --> h✝ : ¬j = 1  ⊢ 0 * mom1 (j - 1) h 0 + h * ↑(j - 1) * mom1 (j - 2) h 0 = 0
  · rw [ih (j - 2) (by omega) (by omega)]; /-> ⊢ 0 * mom1 (j - 1) h 0 + h * ↑(j - 1) * 0 = 0 -/ simp
lemma mom2_odd (h : ℝ) (i j : ℕ) (hj : (i + j) % 2 = 1) : mom2 i j h 0 0 = 0 := by
  induction i generalizing j with
  --> hj : (0 + j) % 2 = 1  ⊢ mom2 0 j h 0 0 = 0
  | zero => rw [mom2]; /-> ⊢ (if 0 = 0 then mom1 j h 0 else mom2 (0 - 1) (j + 1) h 0 0 + 0 * mom2 (0 - 1) j h 0 0) = 0 -/ simpa using mom1_odd h j (by omega)
  --> ih : ∀ (j : ℕ), (i + j) % 2 = 1 → mom2 i j h 0 0 = 0;  hj : (i + 1 + j) % 2 = 1
  --> ⊢ mom2 (i + 1) j h 0 0 = 0
  | succ i ih => rw [mom2]; /-> ⊢ (if i + 1 = 0 then mom1 j h 0 else mom2 (i + 1 - 1) (j + 1) h 0 0 + 0 * mom2 (i + 1 - 1) j h 0 0) = 0 -/ simpa using ih (j + 1) (by omega)
lemma yp_par {t k : ℕ} (hk : k < yk t) : yp t k 0 % 2 = yp t 0 0 % 2 ∧ yp t k 1 % 2 = yp t 0 1 % 2 := by
  have ht : t < 16 := by
    by_contra h
    --> h : ¬t < 16  ⊢ False
    have : 10 ^ 16 ≤ 10 ^ t := Nat.pow_le_pow_right (by norm_num) (by omega)
    rw [yk, Nat.div_eq_of_lt (by omega)] at hk; /-> hk : k < 0 % 10 -/ omega
  revert k; revert t; unfold yp yk; decide +kernel
lemma YG_mul (w : ℝ) (s t a b A B x) : w * (YG s a A x * YG t b B x) = ∑ k ∈ range (yk s), ∑ l ∈ range (yk t), yc s k * yc t l *
    (w * (CG (fun _ => 0) (fun _ => a) (fun d => A d) (fun d => yp s k d) x * CG (fun _ => 0) (fun _ => b) (fun d => B d) (fun d => yp t l d) x)) := by
  rw [YG, YG, sum_mul_sum]; simp only [mul_sum]
  exact sum_congr rfl fun _ _ => sum_congr rfl fun _ _ => by ring
lemma YG_int {a b g : ℝ} (h : 0 < a + b + g) (s t : ℕ) (A B c : Space) :
    Integrable fun x => exp (-g * ‖x - c‖ ^ 2) * (YG s a A x * YG t b B x) := by
  simp only [YG_mul]
  --> ⊢ Integrable (fun x => ∑ x_1 ∈ range (yk s), ∑ x_2 ∈ range (yk t), yc s x_1 * yc t x_2 * (rexp (-g * ‖x - c‖ ^ 2) * (CG (fun x => 0) (fun x => a) (fun d => A.ofLp d) (fun d => yp s x_1 ↑d) x * CG (fun x => 0) (fun x => b) (fun d => B.ofLp d) (fun d => yp t x_2 ↑d) x))) volume
  exact integrable_finsetSum _ fun _ _ => integrable_finsetSum _ fun _ _ => (CG_int (fun _ => h) ..).const_mul _
lemma YG_pot {a b g : ℝ} (h : 0 < a + b + g) (s t : ℕ) (P : Space) (A B C : ℝ) :
    pot (fun x => exp (-g * ‖x - zp P C‖ ^ 2)) (YG s a (zp P A)) (YG t b (zp P B)) = ytri a A s b B t g C := by
  simp only [pot, YG_mul]
  --> ⊢ ∫ (x : Space), ∑ x_1 ∈ range (yk s), ∑ x_2 ∈ range (yk t), yc s x_1 * yc t x_2 * (rexp (-g * ‖x - zp P C‖ ^ 2) * (CG (fun x => 0) (fun x => a) (fun d => (zp P A).ofLp d) (fun d => yp s x_1 ↑d) x * CG (fun x => 0) (fun x => b) (fun d => (zp P B).ofLp d) (fun d => yp t x_2 ↑d) x)) = ytri a A s b B t g C
  rw [integral_finsetSum _ fun _ _ => integrable_finsetSum _ fun _ _ => (CG_int (fun _ => h) ..).const_mul _]
  --> ⊢ ∑ i ∈ range (yk s), ∫ (a_1 : Space), ∑ i_1 ∈ range (yk t), yc s i * yc t i_1 * (rexp (-g * ‖a_1 - zp P C‖ ^ 2) * (CG (fun x => 0) (fun x => a) (fun d => (zp P A).ofLp d) (fun d => yp s i ↑d) a_1 * CG (fun x => 0) (fun x => b) (fun d => (zp P B).ofLp d) (fun d => yp t i_1 ↑d) a_1)) = ytri a A s b B t g C
  rw [sum_congr rfl fun _ _ => integral_finsetSum _ fun _ _ => (CG_int (fun _ => h) ..).const_mul _]
  --> ⊢ ∑ x ∈ range (yk s), ∑ i ∈ range (yk t), ∫ (a_1 : Space), yc s x * yc t i * (rexp (-g * ‖a_1 - zp P C‖ ^ 2) * (CG (fun x => 0) (fun x => a) (fun d => (zp P A).ofLp d) (fun d => yp s x ↑d) a_1 * CG (fun x => 0) (fun x => b) (fun d => (zp P B).ofLp d) (fun d => yp t i ↑d) a_1)) ∂volume = ytri a A s b B t g C
  have := CG_pot (a := fun _ => a) (b := fun _ => b) (fun _ => h)
  --> this : ∀ (o o' : Fin 3 → ℕ) (A B : Fin 3 → ℝ) (p q : Fin 3 → ℕ) (c : Space), pot (fun x => rexp (-g * ‖x - c‖ ^ 2)) (CG o (fun x => a) A p) (CG o' (fun x => b) B q) = ∏ d, tr2 (o d) (o' d) a (A d) (p d) b (B d) (q d) g (c.ofLp d)
  simp only [pot] at this
  --> this : ∀ (o o' : Fin 3 → ℕ) (A B : Fin 3 → ℝ) (p q : Fin 3 → ℕ) (c : Space), ∫ (x : Space), rexp (-g * ‖x - c‖ ^ 2) * (CG o (fun x => a) A p x * CG o' (fun x => b) B q x) = ∏ x, tr2 (o x) (o' x) a (A x) (p x) b (B x) (q x) g (c.ofLp x)
  simp only [integral_const_mul, this, zp_apply, tr2_shift]
  --> ⊢ ∑ x ∈ range (yk s), ∑ x_1 ∈ range (yk t), yc s x * yc t x_1 * ∏ x_2, tr2 0 0 a (onz (↑x_2) A) (yp s x ↑x_2) b (onz (↑x_2) B) (yp t x_1 ↑x_2) g (onz (↑x_2) C) = ytri a A s b B t g C
  simp only [tr2_zero, Fin.prod_univ_three, ytri, tri]
  have e0 : ∀ z, onz (0 : Fin 3) z = 0 := fun _ => rfl
  have e1 : ∀ z, onz (1 : Fin 3) z = 0 := fun _ => rfl
  have e2 : ∀ z, onz (2 : Fin 3) z = z := fun _ => rfl
  simp only [e0, e1, e2, sub_self, mul_zero, zero_div, exp_zero]
  simp only [Fin.val_zero, Fin.val_one, Fin.val_two]
  split_ifs with hp
  --> hp : (yp s 0 0 + yp t 0 0) % 2 = 1 ∨ (yp s 0 1 + yp t 0 1) % 2 = 1  ⊢ (long)
  · refine sum_eq_zero fun k hk => sum_eq_zero fun l hl => ?_
    --> k : ℕ;  hk : k ∈ range (yk s);  l : ℕ;  hl : l ∈ range (yk t)  ⊢ (long)
    have := yp_par (mem_range.1 hk); have := yp_par (mem_range.1 hl)
    --> this✝ : yp s k 0 % 2 = yp s 0 0 % 2 ∧ yp s k 1 % 2 = yp s 0 1 % 2
    --> this : yp t l 0 % 2 = yp t 0 0 % 2 ∧ yp t l 1 % 2 = yp t 0 1 % 2  ⊢ (long)
    rcases hp with hp | hp
    --> hp : (yp s 0 0 + yp t 0 0) % 2 = 1  ⊢ (long)
    · rw [mom2_odd _ (yp s k 0) (yp t l 0) (by omega)]; /-> ⊢ yc s k * yc t l * (√(π / (a + b + g)) * 1 * 0 * (√(π / (a + b + g)) * 1 * mom2 (yp s k 1) (yp t l 1) (1 / (2 * (a + b + g))) 0 0) * (√(π / (a + b + g)) * rexp ((g * (C - B) - a * (B - A)) * ((g * (C - B) - a * (B - A)) / (a + b + g)) - a * (B - A) * (B - A) - g * (C - B) * (C - B)) * mom2 (yp s k 2) (yp t l 2) (1 / (2 * (a + b + g))) ((g * (C - B) - a * (B - A)) / (a + b + g)) (B - A))) = 0 -/ simp
    --> hp : (yp s 0 1 + yp t 0 1) % 2 = 1  ⊢ (long)
    · rw [mom2_odd _ (yp s k 1) (yp t l 1) (by omega)]; /-> ⊢ yc s k * yc t l * (√(π / (a + b + g)) * 1 * mom2 (yp s k 0) (yp t l 0) (1 / (2 * (a + b + g))) 0 0 * (√(π / (a + b + g)) * 1 * 0) * (√(π / (a + b + g)) * rexp ((g * (C - B) - a * (B - A)) * ((g * (C - B) - a * (B - A)) / (a + b + g)) - a * (B - A) * (B - A) - g * (C - B) * (C - B)) * mom2 (yp s k 2) (yp t l 2) (1 / (2 * (a + b + g))) ((g * (C - B) - a * (B - A)) / (a + b + g)) (B - A))) = 0 -/ simp
  --> hp : ¬((yp s 0 0 + yp t 0 0) % 2 = 1 ∨ (yp s 0 1 + yp t 0 1) % 2 = 1)  ⊢ (long)
  · simp only [mul_sum]
    exact sum_congr rfl fun _ _ => sum_congr rfl fun _ _ => by ring
lemma YG_ip {a b : ℝ} (h : 0 < a + b) (s t : ℕ) (P : Space) (A B C : ℝ) :
    ip (YG s a (zp P A)) (YG t b (zp P B)) = ytri a A s b B t 0 C := by
  rw [← YG_pot (by linarith) s t P]; /-> ⊢ … = pot (fun x => rexp (-0 * ‖x - zp P C‖ ^ 2)) (YG s a (zp P A)) (YG t b (zp P B)) -/ simp [pot_one]

-- Left out here: 14 repetitive declarations (Facts, pwcell, pwtail, …, rp_H_eq).
end LB
end
theorem NAtom.facts (h : NAtom.Facts) : Numerics.AtomFact0 := h.1

-- Left out here: 21 repetitive declarations (Facts, kercell, kertail, …, ee_YG_eq).
theorem NEE.facts (h : NEE.Facts) : Numerics.EEFact0 ∧ Numerics.EEFact1 := ⟨h.1, h.2.1⟩
end

-- Module LEE1
section
noncomputable section
namespace LB
open QM Numerics Real Finset MeasureTheory
def S4 (n : ℕ) (F : ℕ → ℕ → ℕ → ℕ → ℝ) : ℝ := ∑ p ∈ range n, ∑ q ∈ range n, ∑ r ∈ range n, ∑ s ∈ range n, F p q r s
section
variable {n : ℕ} (F G : ℕ → ℕ → ℕ → ℕ → ℝ)
lemma S4_12 : S4 n F = S4 n fun p q r s => F q p r s := sum_comm
lemma S4_23 : S4 n F = S4 n fun p q r s => F p r q s := sum_congr rfl fun _ _ => sum_comm
lemma S4_34 : S4 n F = S4 n fun p q r s => F p q s r := sum_congr rfl fun _ _ => sum_congr rfl fun _ _ => sum_comm
lemma S4_add : S4 n (fun p q r s => F p q r s + G p q r s) = S4 n F + S4 n G := by simp only [S4, sum_add_distrib]
lemma S4_sub : S4 n (fun p q r s => F p q r s - G p q r s) = S4 n F - S4 n G := by simp only [S4, sum_sub_distrib]
lemma S4_mul (t : ℝ) : S4 n (fun p q r s => t * F p q r s) = t * S4 n F := by simp only [S4, mul_sum]
lemma S4_flat : S4 n F = ∑ i ∈ range (n * n), ∑ j ∈ range (n * n), F (i / n) (i % n) (j / n) (j % n) := by
  rw [sum_range_div_mod n n fun p q => ∑ j ∈ range (n * n), F p q (j / n) (j % n)]
  exact sum_congr rfl fun p _ => sum_congr rfl fun q _ => (sum_range_div_mod n n (F p q)).symm
variable {F G}
lemma S4_congr (h : ∀ p < n, ∀ q < n, ∀ r < n, ∀ s < n, F p q r s = G p q r s) : S4 n F = S4 n G :=
  sum_congr rfl fun p a => sum_congr rfl fun q b => sum_congr rfl fun r c => sum_congr rfl fun s d => h p (mem_range.1 a) q (mem_range.1 b) r (mem_range.1 c) s (mem_range.1 d)
end
section
variable {H : Type*} [SeminormedAddCommGroup H] [InnerProductSpace ℝ H]
lemma masked_sos (N K : ℕ) (cl : ℕ → ℕ) (hc : ∀ i, cl i < 4) (L : ℕ → ℕ → ℝ) (b : ℕ → ℝ) (v : ℕ → H) (w : H) :
    0 ≤ ∑ i ∈ range N, ∑ j ∈ range N, (if cl i = cl j then ∑ k ∈ range K, L i k * L j k else 0) * inner ℝ (v i) (v j) + 2 * ∑ i ∈ range N, (if cl i = 0 then ∑ k ∈ range K, L i k * b k else 0) * inner ℝ (v i) w + (∑ k ∈ range K, b k * b k) * inner ℝ w w := by
  have one : ∀ (l : ℕ → ℝ) (b : ℝ), 0 ≤ ∑ i ∈ range N, ∑ j ∈ range N, (l i * l j) * inner ℝ (v i) (v j) + 2 * ∑ i ∈ range N, (l i * b) * inner ℝ (v i) w + (b * b) * inner ℝ w w := fun l b => by
    --> l : ℕ → ℝ;  b : ℝ
    --> ⊢ 0 ≤ ∑ i ∈ range N, ∑ j ∈ range N, l i * l j * inner ℝ (v i) (v j) + 2 * ∑ i ∈ range N, l i * b * inner ℝ (v i) w + b * b * inner ℝ w w
    have := real_inner_self_nonneg (x := ∑ i ∈ range N, l i • v i + b • w)
    --> this : 0 ≤ inner ℝ (∑ i ∈ range N, l i • v i + b • w) (∑ i ∈ range N, l i • v i + b • w)
    rw [real_inner_add_add_self, sum_inner, sum_inner] at this
    --> this : 0 ≤ ∑ i ∈ range N, inner ℝ (l i • v i) (∑ i ∈ range N, l i • v i) + 2 * ∑ i ∈ range N, inner ℝ (l i • v i) (b • w) + inner ℝ (b • w) (b • w)
    simp only [real_inner_smul_left] at this
    --> this : 0 ≤ ∑ x ∈ range N, l x * inner ℝ (v x) (∑ i ∈ range N, l i • v i) + 2 * ∑ x ∈ range N, l x * inner ℝ (v x) (b • w) + b * inner ℝ w (b • w)
    simpa only [inner_sum, real_inner_smul_right, mul_sum, mul_assoc] using this
  have e : ∀ (x y : ℕ) (f g : ℕ → ℝ), x < 4 → (if x = y then ∑ k ∈ range K, f k * g k else 0) = ∑ m ∈ range 4 ×ˢ range K, (if x = m.1 then f m.2 else 0) * (if y = m.1 then g m.2 else 0) := fun x y f g hx => by
    --> x y : ℕ;  f g : ℕ → ℝ;  hx : x < 4
    --> ⊢ (if x = y then ∑ k ∈ range K, f k * g k else 0) = ∑ m ∈ range 4 ×ˢ range K, (if x = m.1 then f m.2 else 0) * if y = m.1 then g m.2 else 0
    rw [sum_product, sum_eq_single_of_mem x (mem_range.2 hx) fun m _ h => by simp [h.symm]]
    --> ⊢ … = ∑ y_1 ∈ range K, (if x = (x, y_1).1 then f (x, y_1).2 else 0) * if y = (x, y_1).1 then g (x, y_1).2 else 0
    by_cases h : x = y
    --> h : x = y
    · simp [h]
    --> h : ¬x = y
    · simp [h, Ne.symm h]
  have := sum_nonneg (s := range 4 ×ˢ range K) fun m _ => one (fun i => if cl i = m.1 then L i m.2 else 0) (if 0 = m.1 then b m.2 else 0)
  --> this : 0 ≤ ∑ i ∈ range 4 ×ˢ range K, (∑ i_1 ∈ range N, ∑ j ∈ range N, ((if cl i_1 = i.1 then L i_1 i.2 else 0) * if cl j = i.1 then L j i.2 else 0) * inner ℝ (v i_1) (v j) + 2 * ∑ i_1 ∈ range N, ((if cl i_1 = i.1 then L i_1 i.2 else 0) * if 0 = i.1 then b i.2 else 0) * inner ℝ (v i_1) w + ((if 0 = i.1 then b i.2 else 0) * if 0 = i.1 then b i.2 else 0) * inner ℝ w w)
  have e0 := e 0 0 b b (by norm_num); rw [if_pos rfl] at e0
  --> e0 : ∑ k ∈ range K, b k * b k = ∑ m ∈ range 4 ×ˢ range K, (if 0 = m.1 then b m.2 else 0) * if 0 = m.1 then b m.2 else 0
  simp only [e _ _ _ _ (hc _), e0, sum_mul]
  --> ⊢ 0 ≤ ∑ x ∈ range N, ∑ x_1 ∈ range N, ∑ i ∈ range 4 ×ˢ range K, ((if cl x = i.1 then L x i.2 else 0) * if cl x_1 = i.1 then L x_1 i.2 else 0) * inner ℝ (v x) (v x_1) + 2 * ∑ x ∈ range N, ∑ i ∈ range 4 ×ˢ range K, ((if cl x = i.1 then L x i.2 else 0) * if 0 = i.1 then b i.2 else 0) * inner ℝ (v x) w + ∑ i ∈ range 4 ×ˢ range K, ((if 0 = i.1 then b i.2 else 0) * if 0 = i.1 then b i.2 else 0) * inner ℝ w w
  rw [sum_add_distrib, sum_add_distrib, ← mul_sum] at this
  --> this : 0 ≤ ∑ x ∈ range 4 ×ˢ range K, ∑ i ∈ range N, ∑ j ∈ range N, ((if cl i = x.1 then L i x.2 else 0) * if cl j = x.1 then L j x.2 else 0) * inner ℝ (v i) (v j) + 2 * ∑ i ∈ range 4 ×ˢ range K, … + ∑ x ∈ range 4 ×ˢ range K, ((if 0 = x.1 then b x.2 else 0) * if 0 = x.1 then b x.2 else 0) * inner ℝ w w
  refine this.trans_eq ?_
  --> ⊢ ∑ x ∈ range 4 ×ˢ range K, ∑ i ∈ range N, ∑ j ∈ range N, ((if cl i = x.1 then L i x.2 else 0) * if cl j = x.1 then L j x.2 else 0) * inner ℝ (v i) (v j) + 2 * ∑ i ∈ range 4 ×ˢ range K, ∑ i_1 ∈ range N, ((if cl i_1 = i.1 then L i_1 i.2 else 0) * if 0 = i.1 then b i.2 else 0) * inner ℝ (v i_1) w + ∑ x ∈ range 4 ×ˢ range K, ((if 0 = x.1 then b x.2 else 0) * if 0 = x.1 then b x.2 else 0) * inner ℝ w w = …
  congr 2
  --> ⊢ ∑ x ∈ range 4 ×ˢ range K, ∑ i ∈ range N, ∑ j ∈ range N, ((if cl i = x.1 then L i x.2 else 0) * if cl j = x.1 then L j x.2 else 0) * inner ℝ (v i) (v j) = ∑ x ∈ range N, ∑ x_1 ∈ range N, ∑ i ∈ range 4 ×ˢ range K, ((if cl x = i.1 then L x i.2 else 0) * if cl x_1 = i.1 then L x_1 i.2 else 0) * inner ℝ (v x) (v x_1)
  · rw [sum_comm]; /-> ⊢ ∑ y ∈ range N, ∑ x ∈ range 4 ×ˢ range K, ∑ j ∈ range N, ((if cl y = x.1 then L y x.2 else 0) * if cl j = x.1 then L j x.2 else 0) * inner ℝ (v y) (v j) = … -/ exact sum_congr rfl fun _ _ => sum_comm
  --> ⊢ 2 * ∑ i ∈ range 4 ×ˢ range K, ∑ i_1 ∈ range N, ((if cl i_1 = i.1 then L i_1 i.2 else 0) * if 0 = i.1 then b i.2 else 0) * inner ℝ (v i_1) w = 2 * ∑ x ∈ range N, ∑ i ∈ range 4 ×ˢ range K, ((if cl x = i.1 then L x i.2 else 0) * if 0 = i.1 then b i.2 else 0) * inner ℝ (v x) w
  · rw [sum_comm]
lemma ee_sos (c w : ℕ) (v : ℕ → ℕ → H) (u : H) : 0 ≤ S4 (En c) (fun p q r s => ee_Z c w p q r s * inner ℝ (v p q) (v r s)) + 2 * ∑ p ∈ range (En c), ∑ q ∈ range (En c), (if ee_cl c (p * En c + q) = 0 then ∑ k ∈ range (Er c w), ee_L2 c w (p * En c + q) k * Ebd c k else 0) * inner ℝ (v p q) u + (∑ k ∈ range (Er c w), Ebd c k * Ebd c k) * inner ℝ u u := by
  rw [← sum_range_div_mod, S4_flat]
  --> ⊢ 0 ≤ ∑ i ∈ range (En c * En c), ∑ j ∈ range (En c * En c), ee_Z c w (i / En c) (i % En c) (j / En c) (j % En c) * inner ℝ (v (i / En c) (i % En c)) (v (j / En c) (j % En c)) + 2 * ∑ p ∈ range (En c * En c), (if ee_cl c (p / En c * En c + p % En c) = 0 then ∑ k ∈ range (Er c w), ee_L2 c w (p / En c * En c + p % En c) k * Ebd c k else 0) * inner ℝ (v (p / En c) (p % En c)) u + …
  simp only [ee_Z, Nat.div_add_mod', ee_ZZ_eq]
  --> ⊢ 0 ≤ ∑ x ∈ range (En c * En c), ∑ x_1 ∈ range (En c * En c), (if ee_cl c x = ee_cl c x_1 then ∑ k ∈ range (Er c w), ee_L2 c w x k * ee_L2 c w x_1 k else 0) * inner ℝ (v (x / En c) (x % En c)) (v (x_1 / En c) (x_1 % En c)) + 2 * ∑ x ∈ range (En c * En c), (if ee_cl c x = 0 then ∑ x_1 ∈ range (Er c w), ee_L2 c w x x_1 * Ebd c x_1 else 0) * inner ℝ (v (x / En c) (x % En c)) u + …
  exact masked_sos _ _ _ (fun i => by rw [ee_cl_eq]; omega) _ _ (fun i => v (i / En c) (i % En c)) u
lemma ee_sos0 (c w : ℕ) (v : ℕ → ℕ → H) : 0 ≤ S4 (En c) (fun p q r s => ee_Z c w p q r s * inner ℝ (v p q) (v r s)) := by
  simpa only [inner_zero_right, mul_zero, sum_const_zero, add_zero] using ee_sos c w v 0
lemma ee_car (c : ℕ) (Ψ : H) (A C : ℕ → ℕ → Module.End ℝ H) (h1 : inner ℝ Ψ Ψ = 1) (adj : ∀ σ p u w, inner ℝ (C σ p u) w = inner ℝ u (A σ p w)) (aa : ∀ σ p τ q u, A σ p (A τ q u) = -A τ q (A σ p u))
    (ac : ∀ p < En c, ∀ q < En c, ∀ σ τ u, A σ p (C τ q u) = (if σ = τ then ee_S c p q else 0) • u - C τ q (A σ p u))
    (γ : ℕ → ℕ → ℝ) (Γ : ℕ → ℕ → ℕ → ℕ → ℝ) (hγ : ∀ p < En c, ∀ q < En c, γ p q = ∑ σ ∈ range 2, inner ℝ (A σ p Ψ) (A σ q Ψ))
    (hΓ : ∀ p < En c, ∀ q < En c, ∀ r < En c, ∀ s < En c, Γ p q r s = ∑ σ ∈ range 2, ∑ τ ∈ range 2, inner ℝ (A τ q (A σ p Ψ)) (A τ s (A σ r Ψ))) (hm : eemain c) :
    2 * (Ec c + 45 * Edel c + ∑ p ∈ range (En c), ∑ q ∈ range (En c), Eo c p q * γ p q) ≤ S4 (En c) fun p q r s => (ee_Y1 c p q r s + ee_Y1 c q p s r) * Γ p q r s := by
  have adj' : ∀ σ p u w, inner ℝ w (C σ p u) = inner ℝ u (A σ p w) := fun σ p u w => by rw [real_inner_comm, adj]
  have ic : ∀ p < En c, ∀ q < En c, ∀ σ τ u w, inner ℝ (C σ p u) (C τ q w) = (if σ = τ then ee_S c p q else 0) * inner ℝ u w - inner ℝ (A τ q u) (A σ p w) := fun p hp q hq σ τ u w => by
    --> p : ℕ;  hp : p < En c;  q : ℕ;  hq : q < En c;  σ τ : ℕ;  u w : H
    --> ⊢ inner ℝ ((C σ p) u) ((C τ q) w) = (if σ = τ then ee_S c p q else 0) * inner ℝ u w - inner ℝ ((A τ q) u) ((A σ p) w)
    rw [adj, ac p hp q hq, inner_sub_right, real_inner_smul_right, adj', real_inner_comm (A τ q u)]
  have sw : ∀ σ p τ q u, inner ℝ u (A σ p (A τ q Ψ)) = -inner ℝ u (A τ q (A σ p Ψ)) := fun σ p τ q u => by rw [aa, inner_neg_right]
  have sw' : ∀ σ p τ q u, inner ℝ (A σ p (A τ q Ψ)) u = -inner ℝ (A τ q (A σ p Ψ)) u := fun σ p τ q u => by rw [aa, inner_neg_left]
  have hQ : 0 ≤ S4 (En c) fun p q r s => ee_Z c 0 p q r s * (Γ p q r s + (4 * ee_S c p r * ee_S c q s - 2 * ee_S c p s * ee_S c q r) - 2 * ee_S c p r * γ q s - 2 * ee_S c q s * γ p r + ee_S c p s * γ q r + ee_S c q r * γ p s) := by
    have t := fun σ τ => ee_sos0 c 0 fun p q => C σ p (C τ q Ψ)
    --> t : ∀ (σ τ : ℕ), 0 ≤ S4 (En c) fun p q r s => ee_Z c 0 p q r s * inner ℝ ((C σ p) ((C τ q) Ψ)) ((C σ r) ((C τ s) Ψ))
    refine (add_nonneg (add_nonneg (t 0 0) (t 0 1)) (add_nonneg (t 1 0) (t 1 1))).trans_eq ?_
    --> ⊢ ((S4 (En c) fun p q r s => ee_Z c 0 p q r s * inner ℝ ((C 0 p) ((C 0 q) Ψ)) ((C 0 r) ((C 0 s) Ψ))) + S4 (En c) fun p q r s => ee_Z c 0 p q r s * inner ℝ ((C 0 p) ((C 1 q) Ψ)) ((C 0 r) ((C 1 s) Ψ))) + ((S4 (En c) fun p q r s => ee_Z c 0 p q r s * inner ℝ ((C 1 p) ((C 0 q) Ψ)) ((C 1 r) ((C 0 s) Ψ))) + S4 (En c) fun p q r s => ee_Z c 0 p q r s * inner ℝ ((C 1 p) ((C 1 q) Ψ)) ((C 1 r) ((C 1 s) Ψ))) = …
    simp only [← S4_add]; refine S4_congr fun p hp q hq r hr s hs => ?_
    --> p : ℕ;  hp : p < En c;  q : ℕ;  hq : q < En c;  r : ℕ;  hr : r < En c;  s : ℕ;  hs : s < En c
    --> ⊢ (long)
    have k : ∀ σ τ, inner ℝ (C σ p (C τ q Ψ)) (C σ r (C τ s Ψ)) = inner ℝ (A τ q (A σ p Ψ)) (A τ s (A σ r Ψ)) + ee_S c p r * ee_S c q s - ee_S c p r * inner ℝ (A τ q Ψ) (A τ s Ψ) - ee_S c q s * inner ℝ (A σ p Ψ) (A σ r Ψ) + (if σ = τ then ee_S c p s else 0) * (inner ℝ (A τ q Ψ) (A σ r Ψ) - if τ = σ then ee_S c q r else 0) + (if τ = σ then ee_S c q r else 0) * inner ℝ (A σ p Ψ) (A τ s Ψ) := fun σ τ => by
      --> σ τ : ℕ
      --> ⊢ inner ℝ ((C σ p) ((C τ q) Ψ)) ((C σ r) ((C τ s) Ψ)) = inner ℝ ((A τ q) ((A σ p) Ψ)) ((A τ s) ((A σ r) Ψ)) + ee_S c p r * ee_S c q s - ee_S c p r * inner ℝ ((A τ q) Ψ) ((A τ s) Ψ) - ee_S c q s * inner ℝ ((A σ p) Ψ) ((A σ r) Ψ) + (if σ = τ then ee_S c p s else 0) * (inner ℝ ((A τ q) Ψ) ((A σ r) Ψ) - if τ = σ then ee_S c q r else 0) + (if τ = σ then ee_S c q r else 0) * inner ℝ ((A σ p) Ψ) ((A τ s) Ψ)
      rw [adj, adj]
      --> ⊢ inner ℝ Ψ ((A τ q) ((A σ p) ((C σ r) ((C τ s) Ψ)))) = …
      simp only [ac p hp r hr, ac p hp s hs, ac q hq r hr, ac q hq s hs, map_sub, map_smul, inner_sub_right, real_inner_smul_right, if_true]
      --> ⊢ ee_S c p r * (ee_S c q s * inner ℝ Ψ Ψ - inner ℝ Ψ ((C τ s) ((A τ q) Ψ))) - ((if σ = τ then ee_S c p s else 0) * ((if τ = σ then ee_S c q r else 0) * inner ℝ Ψ Ψ - inner ℝ Ψ ((C σ r) ((A τ q) Ψ))) - ((if τ = σ then ee_S c q r else 0) * inner ℝ Ψ ((C τ s) ((A σ p) Ψ)) - (ee_S c q s * inner ℝ Ψ ((C σ r) ((A σ p) Ψ)) - inner ℝ Ψ ((C σ r) ((C τ s) ((A τ q) ((A σ p) Ψ))))))) = …
      simp only [adj', adj, h1]; ring
    rw [hΓ p hp q hq r hr s hs, hγ q hq s hs, hγ p hp r hr, hγ q hq r hr, hγ p hp s hs]
    --> ⊢ … + … + (… + …) = ee_Z c 0 p q r s * (∑ σ ∈ range 2, ∑ τ ∈ range 2, inner ℝ ((A τ q) ((A σ p) Ψ)) ((A τ s) ((A σ r) Ψ)) + … - 2 * ee_S c p r * ∑ σ ∈ range 2, inner ℝ ((A σ q) Ψ) ((A σ s) Ψ) - 2 * ee_S c q s * ∑ σ ∈ range 2, inner ℝ ((A σ p) Ψ) ((A σ r) Ψ) + ee_S c p s * ∑ σ ∈ range 2, inner ℝ ((A σ q) Ψ) ((A σ r) Ψ) + ee_S c q r * ∑ σ ∈ range 2, inner ℝ ((A σ p) Ψ) ((A σ s) Ψ))
    simp only [k, sum_range_succ, sum_range_zero, if_true, zero_ne_one, one_ne_zero, if_false]; ring
  have G0 : ∀ p < En c, ∀ q < En c, ∀ r < En c, ∀ s < En c, inner ℝ (C 0 p (A 0 q Ψ) + C 1 p (A 1 q Ψ)) (C 0 r (A 0 s Ψ) + C 1 r (A 1 s Ψ)) = ee_S c p r * γ q s + Γ q r p s := fun p hp q hq r hr s hs => by
    --> p : ℕ;  hp : p < En c;  q : ℕ;  hq : q < En c;  r : ℕ;  hr : r < En c;  s : ℕ;  hs : s < En c
    --> ⊢ inner ℝ ((C 0 p) ((A 0 q) Ψ) + (C 1 p) ((A 1 q) Ψ)) ((C 0 r) ((A 0 s) Ψ) + (C 1 r) ((A 1 s) Ψ)) = ee_S c p r * γ q s + Γ q r p s
    rw [hΓ q hq r hr p hp s hs, hγ q hq s hs]
    --> ⊢ … = ee_S c p r * ∑ σ ∈ range 2, inner ℝ ((A σ q) Ψ) ((A σ s) Ψ) + ∑ σ ∈ range 2, ∑ τ ∈ range 2, inner ℝ ((A τ r) ((A σ q) Ψ)) ((A τ s) ((A σ p) Ψ))
    simp only [inner_add_left, inner_add_right, ic p hp r hr, sw _ p _ s, sum_range_succ, sum_range_zero, if_true, zero_ne_one, one_ne_zero, if_false]; ring
  have hG : 0 ≤ (S4 (En c) fun p q r s => ee_Z c 1 p q r s * (ee_S c p r * γ q s + Γ q r p s)) + 2 * ∑ p ∈ range (En c), ∑ q ∈ range (En c), ee_zb c p q * γ p q + ∑ k ∈ range (Er c 1), Ebd c k * Ebd c k := by
    refine (ee_sos c 1 (fun p q => C 0 p (A 0 q Ψ) + C 1 p (A 1 q Ψ)) Ψ).trans_eq ?_
    --> ⊢ (S4 (En c) fun p q r s => ee_Z c 1 p q r s * inner ℝ ((C 0 p) ((A 0 q) Ψ) + (C 1 p) ((A 1 q) Ψ)) ((C 0 r) ((A 0 s) Ψ) + (C 1 r) ((A 1 s) Ψ))) + 2 * ∑ p ∈ range (En c), ∑ q ∈ range (En c), (if ee_cl c (p * En c + q) = 0 then ∑ k ∈ range (Er c 1), ee_L2 c 1 (p * En c + q) k * Ebd c k else 0) * inner ℝ ((C 0 p) ((A 0 q) Ψ) + (C 1 p) ((A 1 q) Ψ)) Ψ + (∑ k ∈ range (Er c 1), Ebd c k * Ebd c k) * inner ℝ Ψ Ψ = …
    rw [h1, mul_one]; congr 2
    --> ⊢ … = S4 (En c) …
    · exact S4_congr fun p hp q hq r hr s hs => by rw [G0 p hp q hq r hr s hs]
    --> ⊢ 2 * ∑ p ∈ range (En c), ∑ q ∈ range (En c), (if ee_cl c (p * En c + q) = 0 then ∑ k ∈ range (Er c 1), ee_L2 c 1 (p * En c + q) k * Ebd c k else 0) * inner ℝ ((C 0 p) ((A 0 q) Ψ) + (C 1 p) ((A 1 q) Ψ)) Ψ = 2 * ∑ p ∈ range (En c), ∑ q ∈ range (En c), ee_zb c p q * γ p q
    · congr 1; refine sum_congr rfl fun p hp => sum_congr rfl fun q hq => ?_
      --> p : ℕ;  hp : p ∈ range (En c);  q : ℕ;  hq : q ∈ range (En c)  ⊢ … = ee_zb c p q * γ p q
      rw [hγ p (mem_range.1 hp) q (mem_range.1 hq), inner_add_left, adj, adj, real_inner_comm (A 0 p Ψ), real_inner_comm (A 1 p Ψ)]
      --> ⊢ … * (inner ℝ ((A 0 p) Ψ) ((A 0 q) Ψ) + inner ℝ ((A 1 p) Ψ) ((A 1 q) Ψ)) = ee_zb c p q * ∑ σ ∈ range 2, inner ℝ ((A σ p) Ψ) ((A σ q) Ψ)
      simp only [ee_zb, sum_range_succ, sum_range_zero, zero_add]
  have hT : 0 ≤ S4 (En c) fun p q r s => ee_Z c 2 p q r s * (2 * ee_S c p r * γ q s - Γ q r s p - (ee_S c p r * γ q s + Γ q r p s) / 2) := by
    have t := fun σ τ => ee_sos0 c 2 fun p q => C σ p (A τ q Ψ)
    --> t : ∀ (σ τ : ℕ), 0 ≤ S4 (En c) fun p q r s => ee_Z c 2 p q r s * inner ℝ ((C σ p) ((A τ q) Ψ)) ((C σ r) ((A τ s) Ψ))
    refine (add_nonneg (add_nonneg (t 0 1) (t 1 0)) (mul_nonneg (show (0:ℝ) ≤ 1 / 2 by norm_num) (ee_sos0 c 2 fun p q => C 0 p (A 0 q Ψ) - C 1 p (A 1 q Ψ)))).trans_eq ?_
    --> ⊢ (((S4 (En c) fun p q r s => ee_Z c 2 p q r s * inner ℝ ((C 0 p) ((A 1 q) Ψ)) ((C 0 r) ((A 1 s) Ψ))) + S4 (En c) fun p q r s => ee_Z c 2 p q r s * inner ℝ ((C 1 p) ((A 0 q) Ψ)) ((C 1 r) ((A 0 s) Ψ))) + 1 / 2 * S4 (En c) fun p q r s => ee_Z c 2 p q r s * inner ℝ ((C 0 p) ((A 0 q) Ψ) - (C 1 p) ((A 1 q) Ψ)) ((C 0 r) ((A 0 s) Ψ) - (C 1 r) ((A 1 s) Ψ))) = …
    simp only [← S4_mul, ← S4_add]; refine S4_congr fun p hp q hq r hr s hs => ?_
    --> p : ℕ;  hp : p < En c;  q : ℕ;  hq : q < En c;  r : ℕ;  hr : r < En c;  s : ℕ;  hs : s < En c
    --> ⊢ … + … + 1 / 2 * (ee_Z c 2 p q r s * …) = …
    rw [← G0 p hp q hq r hr s hs, hΓ q hq r hr s hs p hp, hγ q hq s hs]
    --> ⊢ … = ee_Z c 2 p q r s * (2 * ee_S c p r * ∑ σ ∈ range 2, inner ℝ ((A σ q) Ψ) ((A σ s) Ψ) - ∑ σ ∈ range 2, ∑ τ ∈ range 2, inner ℝ ((A τ r) ((A σ q) Ψ)) ((A τ p) ((A σ s) Ψ)) - inner ℝ ((C 0 p) ((A 0 q) Ψ) + (C 1 p) ((A 1 q) Ψ)) ((C 0 r) ((A 0 s) Ψ) + (C 1 r) ((A 1 s) Ψ)) / 2)
    simp only [inner_add_left, inner_add_right, inner_sub_left, inner_sub_right, ic p hp r hr, sum_range_succ, sum_range_zero, if_true, zero_ne_one, one_ne_zero, if_false]; ring
  obtain ⟨m1, m2, -⟩ := hm
  --> m1 : Ec c + (∑ p ∈ range (En c), ∑ q ∈ range (En c), ∑ r ∈ range (En c), ∑ s ∈ range (En c), ee_Z c 0 p q r s * (4 * ee_S c p r * ee_S c q s - 2 * ee_S c p s * ee_S c q r) + ∑ k ∈ range (Er c 1), Ebd c k * Ebd c k) + 45 * Edel c ≤ 0
  --> m2 : psd (En c) fun p q => ee_oo c p q - Eo c p q
  change Ec c + (S4 (En c) (fun p q r s => ee_Z c 0 p q r s * (4 * ee_S c p r * ee_S c q s - 2 * ee_S c p s * ee_S c q r)) + _) + _ ≤ 0 at m1
  --> m1 : Ec c + ((S4 (En c) fun p q r s => …) + …) + 45 * Edel c ≤ 0
  have o1 : ∑ p ∈ range (En c), ∑ q ∈ range (En c), Eo c p q * γ p q ≤ ∑ p ∈ range (En c), ∑ q ∈ range (En c), ee_oo c p q * γ p q := by
    have t := fun σ => psd_trace m2 (B := fun p q => inner ℝ (A σ p Ψ) (A σ q Ψ)) (fun x => (real_inner_self_nonneg (x := ∑ i ∈ range (En c), x i • A σ i Ψ)).trans_eq (by
      --> σ : ℕ;  x : ℕ → ℝ
      --> ⊢ inner ℝ (∑ i ∈ range (En c), x i • (A σ i) Ψ) (∑ i ∈ range (En c), x i • (A σ i) Ψ) = ∑ i ∈ range (En c), ∑ j ∈ range (En c), x i * (fun p q => inner ℝ ((A σ p) Ψ) ((A σ q) Ψ)) i j * x j
      rw [sum_inner]; simp only [inner_sum, real_inner_smul_left, real_inner_smul_right]; exact sum_congr rfl fun _ _ => sum_congr rfl fun _ _ => by ring)) fun _ _ _ _ => real_inner_comm _ _
    --> t : ∀ (σ : ℕ), 0 ≤ ∑ i ∈ range (En c), ∑ j ∈ range (En c), (ee_oo c i j - Eo c i j) * inner ℝ ((A σ i) Ψ) ((A σ j) Ψ)
    rw [← sub_nonneg]; refine (add_nonneg (t 0) (t 1)).trans_eq ?_
    --> ⊢ ∑ i ∈ range (En c), ∑ j ∈ range (En c), (ee_oo c i j - Eo c i j) * inner ℝ ((A 0 i) Ψ) ((A 0 j) Ψ) + ∑ i ∈ range (En c), ∑ j ∈ range (En c), (ee_oo c i j - Eo c i j) * inner ℝ ((A 1 i) Ψ) ((A 1 j) Ψ) = … - ∑ p ∈ range (En c), ∑ q ∈ range (En c), Eo c p q * γ p q
    simp only [← sum_add_distrib, ← sum_sub_distrib]; refine sum_congr rfl fun p hp => sum_congr rfl fun q hq => ?_
    --> p : ℕ;  hp : p ∈ range (En c);  q : ℕ;  hq : q ∈ range (En c)
    --> ⊢ (ee_oo c p q - Eo c p q) * inner ℝ ((A 0 p) Ψ) ((A 0 q) Ψ) + (ee_oo c p q - Eo c p q) * inner ℝ ((A 1 p) Ψ) ((A 1 q) Ψ) = ee_oo c p q * γ p q - Eo c p q * γ p q
    rw [hγ p (mem_range.1 hp) q (mem_range.1 hq)]; simp only [sum_range_succ, sum_range_zero]; /-> ⊢ … = ee_oo c p q * (0 + inner ℝ ((A 0 p) Ψ) ((A 0 q) Ψ) + inner ℝ ((A 1 p) Ψ) ((A 1 q) Ψ)) - Eo c p q * (0 + inner ℝ ((A 0 p) Ψ) ((A 0 q) Ψ) + inner ℝ ((A 1 p) Ψ) ((A 1 q) Ψ)) -/ ring
  have o2 : ∑ p ∈ range (En c), ∑ q ∈ range (En c), ee_oo c p q * γ p q = -((S4 (En c) fun p q r s => ee_S c p r * (ee_Z c 0 p q s r + ee_Z c 0 q p r s - 2 * ee_Z c 0 p q r s - 2 * ee_Z c 0 q p s r + ee_Z c 1 p q r s + 3 / 2 * ee_Z c 2 p q r s) * γ q s) + 2 * ∑ p ∈ range (En c), ∑ q ∈ range (En c), ee_zb c p q * γ p q) := by
    rw [S4_12, S4_34, S4_23]
    --> ⊢ … = -((S4 (En c) fun p q r s => ee_S c r s * (ee_Z c 0 r p q s + ee_Z c 0 p r s q - 2 * ee_Z c 0 r p s q - 2 * ee_Z c 0 p r q s + ee_Z c 1 r p s q + 3 / 2 * ee_Z c 2 r p s q) * γ p q) + …)
    simp only [S4, ee_oo, neg_mul, sum_neg_distrib, add_mul (∑ _ ∈ _, _), sum_mul, sum_add_distrib, mul_sum, mul_assoc (2:ℝ)]
  have y : (S4 (En c) fun p q r s => (ee_Y1 c p q r s + ee_Y1 c q p s r) * Γ p q r s) = 2 * S4 (En c) fun p q r s => ee_Y1 c p q r s * Γ p q r s := by
    simp only [add_mul]; rw [S4_add, two_mul]; congr 1
    --> ⊢ (S4 (En c) fun p q r s => ee_Y1 c q p s r * Γ p q r s) = S4 (En c) fun p q r s => ee_Y1 c p q r s * Γ p q r s
    rw [S4_12, S4_34]; refine S4_congr fun p hp q hq r hr s hs => ?_
    --> p : ℕ;  hp : p < En c;  q : ℕ;  hq : q < En c;  r : ℕ;  hr : r < En c;  s : ℕ;  hs : s < En c
    --> ⊢ ee_Y1 c p q r s * Γ q p s r = ee_Y1 c p q r s * Γ p q r s
    rw [hΓ p hp q hq r hr s hs, hΓ q hq p hp s hs r hr, sum_comm]; /-> ⊢ ee_Y1 c p q r s * ∑ y ∈ range 2, ∑ x ∈ range 2, inner ℝ ((A y p) ((A x q) Ψ)) ((A y r) ((A x s) Ψ)) = ee_Y1 c p q r s * ∑ σ ∈ range 2, ∑ τ ∈ range 2, inner ℝ ((A τ q) ((A σ p) Ψ)) ((A τ s) ((A σ r) Ψ)) -/ simp only [sw _ r _ s, sw' _ p _ q, neg_neg]
  have a1 := sub_eq_zero.2 (S4_34 (n := En c) fun p q r s => ee_Z c 0 p q r s * ee_S c p s * γ q r)
  --> a1 : ((S4 (En c) fun p q r s => ee_Z c 0 p q r s * ee_S c p s * γ q r) - S4 (En c) fun p q r s => ee_Z c 0 p q s r * ee_S c p r * γ q s) = 0
  have a2 := sub_eq_zero.2 (S4_12 (n := En c) fun p q r s => ee_Z c 0 p q r s * ee_S c q r * γ p s)
  --> a2 : ((S4 (En c) fun p q r s => ee_Z c 0 p q r s * ee_S c q r * γ p s) - S4 (En c) fun p q r s => ee_Z c 0 q p r s * ee_S c p r * γ q s) = 0
  have a3 := sub_eq_zero.2 ((S4_12 (n := En c) fun p q r s => -2 * ee_Z c 0 p q r s * ee_S c q s * γ p r).trans (S4_34 _))
  --> a3 : ((S4 (En c) fun p q r s => -2 * ee_Z c 0 p q r s * ee_S c q s * γ p r) - S4 (En c) fun p q r s => -2 * ee_Z c 0 q p s r * ee_S c p r * γ q s) = 0
  have a4 := sub_eq_zero.2 ((S4_12 (n := En c) fun p q r s => (ee_Z c 1 p q r s - ee_Z c 2 p q r s / 2) * Γ q r p s).trans (S4_23 _))
  --> a4 : ((S4 (En c) fun p q r s => (ee_Z c 1 p q r s - ee_Z c 2 p q r s / 2) * Γ q r p s) - S4 (En c) fun p q r s => (ee_Z c 1 r p q s - ee_Z c 2 r p q s / 2) * Γ p q r s) = 0
  have a5 := sub_eq_zero.2 (((S4_12 (n := En c) fun p q r s => -ee_Z c 2 p q r s * Γ q r s p).trans (S4_23 _)).trans (S4_34 _))
  --> a5 : ((S4 (En c) fun p q r s => -ee_Z c 2 p q r s * Γ q r s p) - S4 (En c) fun p q r s => -ee_Z c 2 s p q r * Γ p q r s) = 0
  have fin : ∀ {Q G T a1 a2 a3 a4 a5 Y O K z b e o oo Y' d : ℝ}, 0 ≤ Q → 0 ≤ G + z + b → 0 ≤ T → a1 = 0 → a2 = 0 → a3 = 0 → a4 = 0 → a5 = 0 → e + (K + b) + d ≤ 0 → o ≤ oo → oo = -(O + z) → Y' = 2 * Y → Q + G + T = Y + O + K + (a1 + a2 + a3 + a4 + a5) → 2 * (e + d + o) ≤ Y' := by
    clear * -; intros; /-> Q✝ G✝ T✝ a1✝ a2✝ a3✝ a4✝ a5✝ Y✝ O✝ K✝ z✝ b✝ e✝ o✝ oo✝ Y'✝ d✝ : ℝ;  a✝¹² : 0 ≤ Q✝;  a✝¹¹ : 0 ≤ G✝ + z✝ + b✝;  a✝¹⁰ : 0 ≤ T✝;  a✝⁹ : a1✝ = 0;  a✝⁸ : a2✝ = 0;  a✝⁷ : a3✝ = 0;  a✝⁶ : a4✝ = 0;  a✝⁵ : a5✝ = 0;  a✝⁴ : e✝ + (K✝ + b✝) + d✝ ≤ 0;  a✝³ : o✝ ≤ oo✝;  a✝² : oo✝ = -(O✝ + z✝);  a✝¹ : Y'✝ = 2 * Y✝;  a✝ : Q✝ + G✝ + T✝ = Y✝ + O✝ + K✝ + (a1✝ + a2✝ + a3✝ + a4✝ + a5✝)  ⊢ 2 * (e✝ + d✝ + o✝) ≤ Y'✝ -/ linarith
  refine fin hQ hG hT a1 a2 a3 a4 a5 m1 o1 o2 y ?_
  simp only [← S4_add, ← S4_sub]; refine S4_congr fun p _ q _ r _ s _ => ?_
  --> p : ℕ;  x✝³ : p < En c;  q : ℕ;  x✝² : q < En c;  r : ℕ;  x✝¹ : r < En c;  s : ℕ;  x✝ : s < En c
  --> ⊢ (long)
  simp only [ee_Y1]; ring
end
end LB
end
end

-- Module LEE2
section
noncomputable section
namespace LB
open QM Numerics Real Finset MeasureTheory
section
variable {X Y : Type*} [MeasureSpace X] [MeasureSpace Y] {f g : X → ℝ} {u v : ℝ}
def HI (f : X → ℝ) (v : ℝ) : Prop := Integrable f ∧ ∫ x, f x = v
lemma HI.add (a : HI f u) (b : HI g v) : HI (fun x => f x + g x) (u + v) := ⟨a.1.add b.1, by rw [integral_add a.1 b.1, a.2, b.2]⟩
lemma HI.mul (a : HI f u) (t : ℝ) : HI (fun x => t * f x) (t * u) := ⟨a.1.const_mul t, by rw [integral_const_mul, a.2]⟩
lemma HI.cg (a : HI f u) (e : ∀ x, g x = f x) (e' : v = u) : HI g v := by rwa [funext e, e']
lemma HI.sum {n : ℕ} {f : ℕ → X → ℝ} {v : ℕ → ℝ} (h : ∀ i < n, HI (f i) (v i)) : HI (fun x => ∑ i ∈ range n, f i x) (∑ i ∈ range n, v i) := …  -- left out, as it's much like another proof
lemma HI.comp (a : HI f u) {φ : Y → X} (h : MeasurePreserving φ) : HI (fun y => f (φ y)) u :=
  ⟨h.integrable_comp_of_integrable a.1, by rw [← integral_map h.aemeasurable (by rw [h.map_eq]; exact a.1.1), h.map_eq, a.2]⟩
end
lemma HI.six {F : Fin 3 → ℝ × ℝ → ℝ} {v : Fin 3 → ℝ} (h : ∀ d, HI (F d) (v d)) (P : Space) : HI (fun y : Config 2 => ∏ d, F d (y 0 d - P d, y 1 d - P d)) (∏ d, v d) := by
  have a : HI (fun x : Fin 3 → ℝ × ℝ => ∏ d, F d (x d)) (∏ d, v d) := ⟨Integrable.fintype_prod fun d => (h d).1, by rw [integral_fintype_prod_volume_eq_prod]; /-> ⊢ ∏ i, ∫ (x : ℝ × ℝ), F i x = ∏ d, v d -/ exact prod_congr rfl fun d _ => (h d).2⟩
  have m := (PiLp.volume_preserving_ofLp (Fin 3)).comp (measurePreserving_sub_right volume P)
  --> m : MeasurePreserving (WithLp.ofLp ∘ fun x => x - P) volume volume
  exact (((a.comp (volume_measurePreserving_arrowProdEquivProdArrow ℝ ℝ (Fin 3)).symm).comp (Y := Space × Space) (m.prod m)).comp (volume_preserving_finTwoArrow Space)).cg (fun _ => rfl) rfl
def Wk (s t : ℝ) : List (ℝ × ℝ × ℝ) → ℕ → ℕ → ℝ
  | [], i, j => mom1 i s 0 * mom1 j t 0
  | l :: r, i, j => l.1 * Wk s t r i j + l.2.1 * Wk s t r (i + 1) j + l.2.2 * Wk s t r i (j + 1)
lemma Wk_int {p q : ℝ} (hp : 0 < p) (hq : 0 < q) (L : List (ℝ × ℝ × ℝ)) (i j : ℕ) : HI (fun x : ℝ × ℝ => (L.map fun l => l.1 + l.2.1 * x.1 + l.2.2 * x.2).prod * (x.1 ^ i * exp (-p * x.1 ^ 2) * (x.2 ^ j * exp (-q * x.2 ^ 2)))) (√(π / p) * √(π / q) * Wk (1 / (2 * p)) (1 / (2 * q)) L i j) := by
  induction L generalizing i j with
  | nil =>
    --> ⊢ HI (fun x => (List.map … []).prod * …) (√(π / p) * √(π / q) * Wk (1 / (2 * p)) (1 / (2 * q)) [] i j)
    have a := mom1_int hp 0 0 i; have b := mom1_int hq 0 0 j
    --> a : HasInt (fun x => (x - 0) ^ i * rexp (-p * (x - (0 + 0)) ^ 2)) (√(π / p) * mom1 i (1 / (2 * p)) 0)
    --> b : HasInt (fun x => (x - 0) ^ j * rexp (-q * (x - (0 + 0)) ^ 2)) (√(π / q) * mom1 j (1 / (2 * q)) 0)
    simp only [add_zero, sub_zero] at a b
    --> a : HasInt (fun x => x ^ i * rexp (-p * x ^ 2)) (√(π / p) * mom1 i (1 / (2 * p)) 0)
    --> b : HasInt (fun x => x ^ j * rexp (-q * x ^ 2)) (√(π / q) * mom1 j (1 / (2 * q)) 0)
    simp only [List.map_nil, List.prod_nil, one_mul, Wk]
    --> ⊢ HI (fun x => x.1 ^ i * rexp (-p * x.1 ^ 2) * (x.2 ^ j * rexp (-q * x.2 ^ 2))) (√(π / p) * √(π / q) * (mom1 i (1 / (2 * p)) 0 * mom1 j (1 / (2 * q)) 0))
    refine ⟨a.1.mul_prod b.1, (integral_prod_mul (fun x : ℝ => x ^ i * exp (-p * x ^ 2)) (fun x : ℝ => x ^ j * exp (-q * x ^ 2))).trans ?_⟩
    --> ⊢ (∫ (x : ℝ), x ^ i * rexp (-p * x ^ 2) ∂volume) * ∫ (y : ℝ), y ^ j * rexp (-q * y ^ 2) ∂volume = √(π / p) * √(π / q) * …
    rw [a.2, b.2]; /-> ⊢ √(π / p) * mom1 i (1 / (2 * p)) 0 * (√(π / q) * mom1 j (1 / (2 * q)) 0) = … -/ ring
  | cons l r ih =>
    --> l : ℝ × ℝ × ℝ;  r : List (ℝ × ℝ × ℝ)
    --> ih : ∀ (i j : ℕ), HI (fun x => (List.map (fun l => l.1 + l.2.1 * x.1 + l.2.2 * x.2) r).prod * (x.1 ^ i * rexp (-p * x.1 ^ 2) * (x.2 ^ j * rexp (-q * x.2 ^ 2)))) (√(π / p) * √(π / q) * Wk (1 / (2 * p)) (1 / (2 * q)) r i j)
    --> ⊢ HI (fun x => (List.map … (l :: r)).prod * …) (√(π / p) * √(π / q) * Wk (1 / (2 * p)) (1 / (2 * q)) (l :: r) i j)
    refine ((((ih i j).mul l.1).add ((ih (i + 1) j).mul l.2.1)).add ((ih i (j + 1)).mul l.2.2)).cg (fun x => ?_) ?_
    --> x : ℝ × ℝ  ⊢ (long)
    · simp only [List.map_cons, List.prod_cons]; ring
    --> ⊢ √(π / p) * √(π / q) * … = l.1 * (√(π / p) * √(π / q) * Wk (1 / (2 * p)) (1 / (2 * q)) r i j) + l.2.1 * (√(π / p) * √(π / q) * Wk (1 / (2 * p)) (1 / (2 * q)) r (i + 1) j) + l.2.2 * (√(π / p) * √(π / q) * Wk (1 / (2 * p)) (1 / (2 * q)) r i (j + 1))
    · rw [Wk]; /-> ⊢ √(π / p) * √(π / q) * (l.1 * … + l.2.1 * … + l.2.2 * …) = l.1 * (√(π / p) * √(π / q) * Wk (1 / (2 * p)) (1 / (2 * q)) r i j) + l.2.1 * (√(π / p) * √(π / q) * Wk (1 / (2 * p)) (1 / (2 * q)) r (i + 1) j) + l.2.2 * (√(π / p) * √(π / q) * Wk (1 / (2 * p)) (1 / (2 * q)) r i (j + 1)) -/ ring
lemma mom1_val (s : ℝ) : mom1 0 s 0 = 1 ∧ mom1 1 s 0 = 0 ∧ mom1 2 s 0 = s ∧ mom1 3 s 0 = 0 ∧ mom1 4 s 0 = 3 * s ^ 2 := by
  have a0 : mom1 0 s 0 = 1 := by rw [mom1, if_pos rfl]
  have a1 : mom1 1 s 0 = 0 := by rw [mom1, if_neg (by decide), if_pos rfl]
  have r : ∀ j, mom1 (j + 2) s 0 = s * (j + 1) * mom1 j s 0 := fun j => by
    --> j : ℕ  ⊢ mom1 (j + 2) s 0 = s * (↑j + 1) * mom1 j s 0
    rw [mom1, if_neg (by omega), if_neg (by omega), zero_mul, zero_add, Nat.add_sub_cancel, show j + 2 - 1 = j + 1 from rfl]; push_cast; /-> ⊢ s * (↑j + 1) * mom1 j s 0 = s * (↑j + 1) * mom1 j s 0 -/ rfl
  have a2 : mom1 2 s 0 = s := by rw [r 0, a0]; /-> ⊢ s * (↑0 + 1) * 1 = s -/ simp
  refine ⟨a0, a1, a2, by rw [r 1, a1]; simp, by rw [r 2, a2]; push_cast; /-> ⊢ s * (2 + 1) * s = 3 * s ^ 2 -/ ring⟩
lemma gem_int {k1 k2 k3 k4 : ℕ} (h1 : k1 ≤ 1) (h2 : k2 ≤ 1) (h3 : k3 ≤ 1) (h4 : k4 ≤ 1) {a1 a2 a3 a4 g t m : ℝ} (b1 : m ≤ a1) (b2 : m ≤ a2) (b3 : m ≤ a3) (b4 : m ≤ a4) (hg : g < m) (ht : t < m) (A1 A2 A3 A4 : ℝ) :
    HI (fun x : ℝ × ℝ => gd 0 a1 A1 k1 x.1 * gd 0 a2 A2 k2 x.1 * gd 0 a3 A3 k3 x.2 * gd 0 a4 A4 k4 x.2 * exp (g * (x.1 - x.2) ^ 2 + t * (x.1 + x.2) ^ 2)) (gem k1 k2 k3 k4 a1 a2 a3 a4 A1 A2 A3 A4 g t) := by
  simp only [gem]
  generalize eu : a1 + a2 - g - t = u
  --> u : ℝ;  eu : a1 + a2 - g - t = u  ⊢ (long)
  generalize ev : a3 + a4 - g - t = v
  --> v : ℝ;  ev : a3 + a4 - g - t = v  ⊢ (long)
  generalize eo : g - t = o
  --> o : ℝ;  eo : g - t = o  ⊢ (long)
  have hv : 0 < v := by linarith
  have hD : 0 < u * v - o * o := by linarith [mul_pos (show 0 < u - o by linarith) (show 0 < v + o by linarith), mul_pos (show 0 < u + o by linarith) (show 0 < v - o by linarith)]
  generalize eD : u * v - o * o = D at *
  --> D : ℝ;  eD : u * v - o * o = D;  hD : 0 < D  ⊢ (long)
  generalize e1 : a1 * A1 + a2 * A2 = m1
  --> m1 : ℝ;  e1 : a1 * A1 + a2 * A2 = m1  ⊢ (long)
  generalize e2 : a3 * A3 + a4 * A4 = m2
  --> m2 : ℝ;  e2 : a3 * A3 + a4 * A4 = m2  ⊢ (long)
  generalize ex : (v * m1 - o * m2) / D = x
  --> x : ℝ;  ex : (v * m1 - o * m2) / D = x  ⊢ (long)
  generalize ey : (u * m2 - o * m1) / D = y
  --> y : ℝ;  ey : (u * m2 - o * m1) / D = y  ⊢ (long)
  have f1 : m1 = u * x + o * y := by rw [← ex, ← ey]; field_simp; rw [← eD]; /-> ⊢ m1 * (u * v - o * o) = u * (m1 * v - o * m2) + o * (u * m2 - m1 * o) -/ ring
  have f2 : m2 = o * x + v * y := by rw [← ex, ← ey]; field_simp; rw [← eD]; /-> ⊢ m2 * (u * v - o * o) = o * (v * m1 - m2 * o) + v * (m2 * u - o * m1) -/ ring
  have li : ∀ k ≤ 1, ∀ z x A : ℝ, (z - A) ^ k = lin k (x - A) + k * (z - x) := fun k hk z x A => by interval_cases k <;> simp [lin]
  have M : MeasurePreserving fun z : ℝ × ℝ => (z.1 - x, z.2 - (y - o / v * (z.1 - x))) :=
    (measurePreserving_sub_right volume x).skew_product (g := fun a b => b - (y - o / v * (a - x))) (by fun_prop) (ae_of_all _ fun a => (measurePreserving_sub_right volume _).map_eq)
  refine (((Wk_int (div_pos hD hv) hv [(lin k1 (x - A1), k1, 0), (lin k2 (x - A2), k2, 0), (lin k3 (y - A3), -(o / v) * k3, k3), (lin k4 (y - A4), -(o / v) * k4, k4)] 0 0).comp M).mul (exp (x * m1 + y * m2 - (a1 * A1 * A1 + a2 * A2 * A2 + a3 * A3 * A3 + a4 * A4 * A4)))).cg (fun ⟨z, w⟩ => ?_) ?_
  --> x✝ : ℝ × ℝ;  z w : ℝ  ⊢ (long)
  · have E : exp (-a1 * (z - A1) ^ 2) * exp (-a2 * (z - A2) ^ 2) * exp (-a3 * (w - A3) ^ 2) * exp (-a4 * (w - A4) ^ 2) * exp (g * (z - w) ^ 2 + t * (z + w) ^ 2) = exp (x * m1 + y * m2 - (a1 * A1 * A1 + a2 * A2 * A2 + a3 * A3 * A3 + a4 * A4 * A4)) * (exp (-(D / v) * (z - x) ^ 2) * exp (-v * (w - (y - o / v * (z - x))) ^ 2)) := by
      simp only [← exp_add]; congr 1
      --> ⊢ -a1 * (z - A1) ^ 2 + -a2 * (z - A2) ^ 2 + -a3 * (w - A3) ^ 2 + -a4 * (w - A4) ^ 2 + (g * (z - w) ^ 2 + t * (z + w) ^ 2) = x * m1 + y * m2 - … + (-(D / v) * (z - x) ^ 2 + -v * (w - (y - o / v * (z - x))) ^ 2)
      have : -(D / v) * (z - x) ^ 2 + -v * (w - (y - o / v * (z - x))) ^ 2 = -(u * (z - x) ^ 2 + v * (w - y) ^ 2 + 2 * o * (z - x) * (w - y)) := by rw [← eD]; field_simp; /-> ⊢ -((u * v - o ^ 2) * (z - x) ^ 2) + -(v * w - (v * y - o * (z - x))) ^ 2 = -(v * (u * (z - x) ^ 2 + v * (w - y) ^ 2 + o * (z - x) * (w - y) * 2)) -/ ring
      rw [this]
      --> ⊢ … = … + -(u * (z - x) ^ 2 + v * (w - y) ^ 2 + 2 * o * (z - x) * (w - y))
      linear_combination -z ^ 2 * eu - w ^ 2 * ev - 2 * z * w * eo + 2 * z * e1 + 2 * w * e2 + (2 * z - x) * f1 + (2 * w - y) * f2
    simp only [gd, List.map_cons, List.map_nil, List.prod_cons, List.prod_nil]
    have r : ∀ l k : ℝ, l + -(o / v) * k * (z - x) + k * (w - (y - o / v * (z - x))) = l + k * (w - y) := fun l k => by ring
    simp only [r, zero_mul, add_zero, ← li _ h1, ← li _ h2, ← li _ h3, ← li _ h4, pow_zero, one_mul]
    linear_combination (z - A1) ^ k1 * (z - A2) ^ k2 * (w - A3) ^ k3 * (w - A4) ^ k4 * E
  · have s : √(π / (D / v)) * √(π / v) = π / √D := by
      rw [← sqrt_mul (by positivity), show π / (D / v) * (π / v) = π ^ 2 / D by field_simp, sqrt_div (by positivity), sqrt_sq pi_pos.le]
    rw [s, mul_comm (π / √D) (exp _), mul_assoc (exp _)]; congr 2
    generalize lin k1 (x - A1) = l1; generalize lin k2 (x - A2) = l2; generalize lin k3 (y - A3) = l3; generalize lin k4 (y - A4) = l4
    --> l1 l2 l3 l4 : ℝ
    --> ⊢ (l1 * l2 * l3 * l4 + if k1 + k2 + k3 + k4 < 2 then 0 else (↑(k1 * k2) * l3 * l4 * v + ↑(k3 * k4) * l1 * l2 * u - (↑k1 * l2 + ↑k2 * l1) * (↑k3 * l4 + ↑k4 * l3) * o + ↑(k1 * k2 * k3 * k4) * (u * v + 2 * o * o) / (2 * D)) / (2 * D)) = Wk (1 / (2 * (D / v))) (1 / (2 * v)) [(l1, ↑k1, 0), (l2, ↑k2, 0), (l3, -(o / v) * ↑k3, ↑k3), (l4, -(o / v) * ↑k4, ↑k4)] 0 0
    have U : u = (D + o * o) / v := by rw [← eD]; field_simp; /-> ⊢ u * v = u * v - o ^ 2 + o ^ 2 -/ ring
    simp only [Wk, Nat.reduceAdd, zero_add, mom1_val, zero_mul, mul_zero, add_zero]; rw [U]
    clear * - h1 h2 h3 h4 hv hD
    split_ifs with h
    --> h : k1 + k2 + k3 + k4 < 2  ⊢ (long)
    · interval_cases k1 <;> interval_cases k2 <;> interval_cases k3 <;> interval_cases k4 <;> first | omega | (push_cast; ring)
    --> h : ¬k1 + k2 + k3 + k4 < 2  ⊢ (long)
    · push_cast; field_simp; ring
lemma erfc_ge {x : ℝ} (h : 0 ≤ x) : 1 / (5 * √π) * exp (-(x + 1 / 10) ^ 2) ≤ erfc x := by
  have I : Integrable fun t : ℝ => exp (-t ^ 2) := by simpa using integrable_exp_neg_mul_sq one_pos
  have a : ∫ t in Set.Ioc x (x + 1 / 10), exp (-t ^ 2) ≤ ∫ t in Set.Ioi x, exp (-t ^ 2) := setIntegral_mono_set I.integrableOn (ae_of_all _ fun _ => (exp_pos _).le) (ae_of_all _ fun _ h => h.1)
  have b : ∫ t in x..x + 1 / 10, exp (-(x + 1 / 10) ^ 2) ≤ ∫ t in x..x + 1 / 10, exp (-t ^ 2) := intervalIntegral.integral_mono_on (by linarith) intervalIntegrable_const I.intervalIntegrable fun t ht => exp_le_exp.2 (by nlinarith [ht.1, ht.2])
  rw [intervalIntegral.integral_const, intervalIntegral.integral_of_le (by linarith), smul_eq_mul] at b
  --> b : (x + 1 / 10 - x) * rexp (-(x + 1 / 10) ^ 2) ≤ ∫ (x : ℝ) in Set.Ioc x (x + 1 / 10), rexp (-x ^ 2) ∂volume
  rw [erfc_eq]; refine le_trans (le_of_eq ?_) (mul_le_mul_of_nonneg_left (b.trans a) (by positivity)); /-> ⊢ 1 / (5 * √π) * rexp (-(x + 1 / 10) ^ 2) = 2 / √π * ((x + 1 / 10 - x) * rexp (-(x + 1 / 10) ^ 2)) -/ ring
lemma ker_le {k : ℕ} (h : kerok k) {r : ℝ} (hr : 0 < r) : r ≤ erfc (Kmu k * r) * exp (Kg k * r ^ 2) * Lev (KL k) (r ^ 2) := by
  obtain ⟨m, R, N, D, ⟨t1, t2, t3⟩, C⟩ := h
  --> m : 0 < Kmu k;  R : 0 < Kmax k;  N : 0 < KN k;  D : Ldec (KL k)
  --> C : ∀ i < KN k, kercell k (node (Kmax k) (KN k) i) (node (Kmax k) (KN k) (i + 1))
  --> t1 : Kmu k ^ 2 ≤ Kg k;  t2 : 1 / Kmax k ≤ 2 * (Kg k - Kmu k ^ 2) * Kmax k - Kmu k / 5
  --> t3 : Kmax k ≤ 1 / (5 * √π) * rexp (Kg k * Kmax k ^ 2 - (Kmu k * Kmax k + 1 / 10) ^ 2) * Ltail (KL k) (Kmax k ^ 2)
  have g : 0 ≤ Kg k := (sq_nonneg _).trans t1
  have e0 := erfc_nonneg (Kmu k * r)
  --> e0 : 0 ≤ erfc (Kmu k * r)
  rcases le_total r (Kmax k) with l | l
  --> l : r ≤ Kmax k
  · obtain ⟨i, hi, a, b, c⟩ := node_cell N hr.le l
    --> i : ℕ;  hi : i < KN k;  a : 0 ≤ node (Kmax k) (KN k) i;  b : node (Kmax k) (KN k) i ≤ r
    --> c : r ≤ node (Kmax k) (KN k) (i + 1)
    have := c.trans (C i hi)
    --> this : r ≤ erfc (Kmu k * node (Kmax k) (KN k) (i + 1)) * rexp (Kg k * node (Kmax k) (KN k) i ^ 2) * Llo (KL k) (node (Kmax k) (KN k) i ^ 2) (node (Kmax k) (KN k) (i + 1) ^ 2)
    have p := (pos_of_mul_pos_right (hr.trans_le this) (mul_nonneg (erfc_nonneg _) (exp_pos _).le)).le
    --> p : 0 ≤ Llo (KL k) (node (Kmax k) (KN k) i ^ 2) (node (Kmax k) (KN k) (i + 1) ^ 2)
    exact this.trans (mul_le_mul (mul_le_mul (erfc_anti (by positivity) (by gcongr)) (by gcongr) (exp_pos _).le e0) (Llo_le D (by gcongr) (by gcongr)) p (by positivity))
  --> l : Kmax k ≤ r
  · have p := (pos_of_mul_pos_right (R.trans_le t3) (by positivity)).le
    --> p : 0 ≤ Ltail (KL k) (Kmax k ^ 2)
    have a : r / Kmax k * exp (Kg k * Kmax k ^ 2 - (Kmu k * Kmax k + 1 / 10) ^ 2) ≤ exp (-(Kmu k * r + 1 / 10) ^ 2) * exp (Kg k * r ^ 2) := by
      rw [← le_div_iff₀ (exp_pos _), ← exp_add, ← exp_sub]; refine le_trans ?_ (add_one_le_exp _)
      --> ⊢ r / Kmax k ≤ -(Kmu k * r + 1 / 10) ^ 2 + Kg k * r ^ 2 - … + 1
      rw [show r / Kmax k = 1 / Kmax k * (r - Kmax k) + 1 by field_simp; /-> ⊢ r = r - Kmax k + Kmax k -/ ring]
      --> ⊢ 1 / Kmax k * (r - Kmax k) + 1 ≤ …
      linarith [mul_le_mul_of_nonneg_right t2 (sub_nonneg.2 l), mul_nonneg (sub_nonneg.2 t1) (sq_nonneg (r - Kmax k))]
    calc r = r / Kmax k * Kmax k := by field_simp
      _ ≤ _ := mul_le_mul_of_nonneg_left t3 (by positivity)
      _ = 1 / (5 * √π) * (r / Kmax k * exp (Kg k * Kmax k ^ 2 - (Kmu k * Kmax k + 1 / 10) ^ 2)) * Ltail (KL k) (Kmax k ^ 2) := by ring
      _ ≤ _ := mul_le_mul ((mul_le_mul_of_nonneg_left a (by positivity)).trans (by rw [← mul_assoc]; exact mul_le_mul_of_nonneg_right (erfc_ge (by positivity)) (exp_pos _).le)) (Ltail_le D (by gcongr)) p (by positivity)
end LB
end
end

-- Module LAtom
section
noncomputable section
namespace LB
open QM Numerics Real Finset

structure AB (a : ℕ) : Prop where
  Z : 0 ≤ AZ a
  nu : 0 < Anu a
  kap : 0 < Akap a
  rho : 0 ≤ Arho a
  eps : 0 ≤ Aeps a
  m : 0 ≤ Am a
  ma : 0 < Ama a
  s : 0 < As a
  th : 0 ≤ Ath a
  mx : 0 < Amax a
  N : 0 < AN a
  nW : 0 < Ln (AW a)
  W : Lpos (AW a)
  P : Lpos (AP a)
  V : Ldec (AV a)
  b4 : Anb a 4 = 0
lemma atom_b {a : ℕ} (h : atomok a) : AB a := by
  obtain ⟨h1, h2, h3, h4, h5, h6, h7, h8, h9, h10, h11, h12, h13, h14, h15, h16⟩ := h.1
  --> h1 : 0 ≤ AZ a;  h2 : 0 < Anu a;  h3 : 0 < Akap a;  h4 : 0 ≤ Arho a;  h5 : 0 ≤ Aeps a;  h6 : 0 ≤ Am a
  --> h7 : 0 < Ama a;  h8 : 0 < As a;  h9 : 0 ≤ Ath a;  h10 : 0 < Amax a;  h11 : 0 < AN a
  --> h12 : 0 < Ln (AW a);  h13 : Lpos (AW a);  h14 : Lpos (AP a);  h15 : Ldec (AV a);  h16 : Anb a 4 = 0
  constructor <;> assumption

lemma atom_V {a : ℕ} (h : atomok a) {r : ℝ} (hr : 0 ≤ r) :
    1 ≤ Lev (AW a) (r ^ 2) * (exp (La (AW a) 0 * r ^ 2) * Lev (AV a) (r ^ 2)) := by
  have b := atom_b h
  --> b : AB a
  have w0 := b.W 0 b.nW
  --> w0 : 0 < La (AW a) 0 ∧ 0 < Lc (AW a) 0
  have key : ∀ x y X Y : ℝ, 0 ≤ x → x ≤ X → y ≤ Y → 1 ≤ x * y → 1 ≤ X * Y := fun x y X Y h0 h1 h2 h3 => by
    --> x y X Y : ℝ;  h0 : 0 ≤ x;  h1 : x ≤ X;  h2 : y ≤ Y;  h3 : 1 ≤ x * y  ⊢ 1 ≤ X * Y
    have : 0 ≤ y := by by_contra hy; /-> hy : ¬0 ≤ y  ⊢ False -/ nlinarith
    exact h3.trans (mul_le_mul h1 h2 this (h0.trans h1))
  rw [← mul_assoc]
  --> ⊢ 1 ≤ Lev (AW a) (r ^ 2) * rexp (La (AW a) 0 * r ^ 2) * Lev (AV a) (r ^ 2)
  rcases le_total r (Amax a) with hm | hm
  --> hm : r ≤ Amax a
  · obtain ⟨i, hi, h0, h1, h2⟩ := node_cell b.N hr hm
    --> i : ℕ;  hi : i < AN a;  h0 : 0 ≤ node (Amax a) (AN a) i;  h1 : node (Amax a) (AN a) i ≤ r
    --> h2 : r ≤ node (Amax a) (AN a) (i + 1)
    refine key _ _ _ _ (mul_nonneg (Lev_nonneg b.W _) (exp_pos _).le) ?_ (Llo_le b.V (by gcongr) (by gcongr)) (h.2.1.2 i hi).2
    --> ⊢ Lev (AW a) (node (Amax a) (AN a) (i + 1) ^ 2) * rexp (La (AW a) 0 * node (Amax a) (AN a) i ^ 2) ≤ …
    exact mul_le_mul (Lev_anti b.W (by gcongr)) (by have := w0.1; gcongr) (exp_pos _).le (Lev_nonneg b.W _)
  --> hm : Amax a ≤ r
  · refine key _ _ _ _ w0.2.le ?_ (Ltail_le b.V (by have := b.mx; gcongr)) h.2.1.1.2.2.2
    --> ⊢ Lc (AW a) 0 ≤ Lev (AW a) (r ^ 2) * rexp (La (AW a) 0 * r ^ 2)
    have : Lc (AW a) 0 * exp (-La (AW a) 0 * r ^ 2) ≤ Lev (AW a) (r ^ 2) :=
      single_le_sum (f := fun k => Lc (AW a) k * exp (-La (AW a) k * r ^ 2)) (fun k hk => mul_nonneg (b.W k (mem_range.1 hk)).2.le (exp_pos _).le) (mem_range.2 b.nW)
    refine le_trans ?_ (mul_le_mul_of_nonneg_right this (exp_pos _).le)
    --> ⊢ Lc (AW a) 0 ≤ Lc (AW a) 0 * rexp (-La (AW a) 0 * r ^ 2) * rexp (La (AW a) 0 * r ^ 2)
    rw [mul_assoc, ← exp_add]; /-> ⊢ Lc (AW a) 0 ≤ Lc (AW a) 0 * rexp (-La (AW a) 0 * r ^ 2 + La (AW a) 0 * r ^ 2) -/ simp

def ricS (a : ℕ) (r : ℝ) : ℝ := ∑ k ∈ range (Ln (AP a)), 2 * (La (AP a) k + Ama a) * Lc (AP a) k * exp (-La (AP a) k * r ^ 2)
def ricM (a : ℕ) (r : ℝ) : ℝ := Am a * exp (-Ama a * (r ^ 2 + Arho a))
lemma atom_point {a : ℕ} (h : atomok a) {r : ℝ} (hr : 0 < r) :
    AZ a * erfc (Anu a * r) + r ^ 3 * ricneg a r ≤ r * ricpos a r + Aeps a / (8 * r) := by
  obtain ⟨bZ, bnu, -, brho, beps, bm, bma, -, -, bmx, bN, -, bW, bP, -, -⟩ := atom_b h
  --> bZ : 0 ≤ AZ a;  bnu : 0 < Anu a;  brho : 0 ≤ Arho a;  beps : 0 ≤ Aeps a;  bm : 0 ≤ Am a
  --> bma : 0 < Ama a;  bmx : 0 < Amax a;  bN : 0 < AN a;  bW : Lpos (AW a);  bP : Lpos (AP a)
  have S0 : ∀ r, 0 ≤ ricS a r + 2 * Lev (AP a) (r ^ 2) ^ 2 := fun r =>
    add_nonneg (sum_nonneg fun k hk => by obtain ⟨h1, h2⟩ := bP k (mem_range.1 hk); positivity) (by positivity)
  have S1 : ∀ s, 0 ≤ s → s ≤ r → ricS a r + 2 * Lev (AP a) (r ^ 2) ^ 2 ≤ ricS a s + 2 * Lev (AP a) (s ^ 2) ^ 2 := fun s h0 h1 => by
    --> s : ℝ;  h0 : 0 ≤ s;  h1 : s ≤ r
    --> ⊢ ricS a r + 2 * Lev (AP a) (r ^ 2) ^ 2 ≤ ricS a s + 2 * Lev (AP a) (s ^ 2) ^ 2
    have hs : s ^ 2 ≤ r ^ 2 := by gcongr
    refine add_le_add (sum_le_sum fun k hk => ?_) (by have := Lev_nonneg bP (r ^ 2); have := Lev_anti bP hs; /-> this✝ : 0 ≤ Lev (AP a) (r ^ 2);  this : Lev (AP a) (r ^ 2) ≤ Lev (AP a) (s ^ 2)  ⊢ 2 * Lev (AP a) (r ^ 2) ^ 2 ≤ 2 * Lev (AP a) (s ^ 2) ^ 2 -/ gcongr)
    --> k : ℕ;  hk : k ∈ range (Ln (AP a))
    --> ⊢ 2 * (La (AP a) k + Ama a) * Lc (AP a) k * rexp (-La (AP a) k * r ^ 2) ≤ 2 * (La (AP a) k + Ama a) * Lc (AP a) k * rexp (-La (AP a) k * s ^ 2)
    obtain ⟨h1, h2⟩ := bP k (mem_range.1 hk)
    --> h1 : 0 < La (AP a) k;  h2 : 0 < Lc (AP a) k
    exact mul_le_mul_of_nonneg_left (exp_le_exp.2 (by nlinarith)) (by positivity)
  have M0 : ∀ r, 0 ≤ ricM a r := fun r => by unfold ricM; /-> hr : 0 < r✝;  S1 : ∀ (s : ℝ), 0 ≤ s → s ≤ r✝ → ricS a r✝ + 2 * Lev (AP a) (r✝ ^ 2) ^ 2 ≤ ricS a s + 2 * Lev (AP a) (s ^ 2) ^ 2  ⊢ 0 ≤ Am a * rexp (-Ama a * (r ^ 2 + Arho a)) -/ positivity
  have M1 : ∀ s r, 0 ≤ s → s ≤ r → ricM a r ≤ ricM a s := fun s r h0 h1 =>
    mul_le_mul_of_nonneg_left (exp_le_exp.2 (by have : s ^ 2 ≤ r ^ 2 := (by gcongr); nlinarith)) bm
  have en : ∀ r, ricneg a r = ricM a r * (ricS a r + 2 * Lev (AP a) (r ^ 2) ^ 2) := fun _ => rfl
  have ep : ∀ r, ricpos a r = Lev (AW a) (r ^ 2 + Arho a) + 3 * ricM a r * Lev (AP a) (r ^ 2) := fun _ => rfl
  have P0 : ∀ r, 0 ≤ ricpos a r := fun r => by
    --> hr : 0 < r✝
    --> S1 : ∀ (s : ℝ), 0 ≤ s → s ≤ r✝ → ricS a r✝ + 2 * Lev (AP a) (r✝ ^ 2) ^ 2 ≤ ricS a s + 2 * Lev (AP a) (s ^ 2) ^ 2
    --> ⊢ 0 ≤ ricpos a r
    have := M0 r; have := Lev_nonneg bP (r ^ 2); have := Lev_nonneg bW (r ^ 2 + Arho a); rw [ep]; /-> this✝¹ : 0 ≤ ricM a r;  this✝ : 0 ≤ Lev (AP a) (r ^ 2);  this : 0 ≤ Lev (AW a) (r ^ 2 + Arho a)  ⊢ 0 ≤ Lev (AW a) (r ^ 2 + Arho a) + 3 * ricM a r * Lev (AP a) (r ^ 2) -/ positivity
  rcases le_total r (Amax a) with hm | hm
  --> hm : r ≤ Amax a
  · obtain ⟨i, hi, h0, h1, h2⟩ := node_cell bN hr.le hm
    --> i : ℕ;  hi : i < AN a;  h0 : 0 ≤ node (Amax a) (AN a) i;  h1 : node (Amax a) (AN a) i ≤ r
    --> h2 : r ≤ node (Amax a) (AN a) (i + 1)
    refine le_trans (add_le_add ?_ ?_) ((h.2.1.2 i hi).1.trans (add_le_add ?_ (by gcongr)))
    --> ⊢ AZ a * erfc (Anu a * r) ≤ AZ a * erfc (Anu a * node (Amax a) (AN a) i)
    · exact mul_le_mul_of_nonneg_left (erfc_anti (by positivity) (by gcongr)) bZ
    --> ⊢ r ^ 3 * ricneg a r ≤ node (Amax a) (AN a) (i + 1) ^ 3 * ricneg a (node (Amax a) (AN a) i)
    · exact mul_le_mul (by gcongr) (mul_le_mul (M1 _ _ h0 h1) (S1 _ h0 h1) (S0 _) (M0 _)) (mul_nonneg (M0 _) (S0 _)) (pow_nonneg (by linarith) _)
    --> ⊢ node (Amax a) (AN a) i * ricpos a (node (Amax a) (AN a) (i + 1)) ≤ r * ricpos a r
    · refine mul_le_mul h1 ?_ (P0 _) hr.le
      --> ⊢ ricpos a (node (Amax a) (AN a) (i + 1)) ≤ ricpos a r
      rw [ep, ep]
      --> ⊢ Lev (AW a) (node (Amax a) (AN a) (i + 1) ^ 2 + Arho a) + 3 * ricM a (node (Amax a) (AN a) (i + 1)) * Lev (AP a) (node (Amax a) (AN a) (i + 1) ^ 2) ≤ Lev (AW a) (r ^ 2 + Arho a) + 3 * ricM a r * Lev (AP a) (r ^ 2)
      exact add_le_add (Lev_anti bW (by gcongr)) (mul_le_mul (by linarith [M1 _ _ hr.le h2]) (Lev_anti bP (by gcongr)) (Lev_nonneg bP _) (by linarith [M0 r]))
  --> hm : Amax a ≤ r
  · obtain ⟨t1, t2, t3, -⟩ := h.2.1.1
    --> t1 : 2 ≤ Anu a ^ 2 * Amax a ^ 2;  t2 : 2 ≤ Ama a * Amax a ^ 2
    --> t3 : AZ a * Amax a * rexp (-Anu a ^ 2 * Amax a ^ 2) + Amax a ^ 4 * ricneg a (Amax a) ≤ Aeps a / 8
    have a1 := pow_gauss_anti 1 (a := Anu a ^ 2) bmx hm (by push_cast; /-> ⊢ 1 ≤ 2 * (Anu a ^ 2 * Amax a ^ 2) -/ linarith)
    --> a1 : r ^ 1 * rexp (-Anu a ^ 2 * r ^ 2) ≤ Amax a ^ 1 * rexp (-Anu a ^ 2 * Amax a ^ 2)
    have a2 := pow_gauss_anti 4 (a := Ama a) bmx hm (by push_cast; /-> ⊢ 4 ≤ 2 * (Ama a * Amax a ^ 2) -/ linarith)
    --> a2 : r ^ 4 * rexp (-Ama a * r ^ 2) ≤ Amax a ^ 4 * rexp (-Ama a * Amax a ^ 2)
    have a3 : r ^ 4 * ricM a r ≤ Amax a ^ 4 * ricM a (Amax a) := by
      simp only [ricM, mul_add, exp_add]
      --> ⊢ r ^ 4 * (Am a * (rexp (-Ama a * r ^ 2) * rexp (-Ama a * Arho a))) ≤ Amax a ^ 4 * (Am a * (rexp (-Ama a * Amax a ^ 2) * rexp (-Ama a * Arho a)))
      linarith [mul_le_mul_of_nonneg_left a2 (show 0 ≤ Am a * exp (-Ama a * Arho a) by positivity)]
    have a4 := mul_le_mul a3 (S1 _ bmx.le hm) (S0 _) (mul_nonneg (by positivity) (M0 _))
    --> a4 : r ^ 4 * ricM a r * (ricS a r + 2 * Lev (AP a) (r ^ 2) ^ 2) ≤ Amax a ^ 4 * ricM a (Amax a) * (ricS a (Amax a) + 2 * Lev (AP a) (Amax a ^ 2) ^ 2)
    have a5 := erfc_le (y := Anu a * r) (by positivity)
    --> a5 : erfc (Anu a * r) ≤ rexp (-(Anu a * r) ^ 2)
    rw [show -(Anu a * r) ^ 2 = -Anu a ^ 2 * r ^ 2 by ring] at a5
    --> a5 : erfc (Anu a * r) ≤ rexp (-Anu a ^ 2 * r ^ 2)
    refine le_add_of_nonneg_of_le (mul_nonneg hr.le (P0 _)) ?_
    --> ⊢ AZ a * erfc (Anu a * r) + r ^ 3 * ricneg a r ≤ Aeps a / (8 * r)
    rw [le_div_iff₀ (by positivity)]
    --> ⊢ (AZ a * erfc (Anu a * r) + r ^ 3 * ricneg a r) * (8 * r) ≤ Aeps a
    rw [en] at t3 ⊢
    --> t3 : … + Amax a ^ 4 * (ricM a (Amax a) * (ricS a (Amax a) + 2 * Lev (AP a) (Amax a ^ 2) ^ 2)) ≤ Aeps a / 8
    --> ⊢ (AZ a * erfc (Anu a * r) + r ^ 3 * (ricM a r * (ricS a r + 2 * Lev (AP a) (r ^ 2) ^ 2))) * (8 * r) ≤ Aeps a
    linarith [mul_le_mul_of_nonneg_left a1 bZ, mul_le_mul_of_nonneg_left a5 (mul_nonneg bZ hr.le)]

lemma ricM_slow {a : ℕ} (b : AB a) (c : Space) : Slow fun x => ricM a ‖x - c‖ := by
  have := b.ma
  --> this : 0 < Ama a
  simp only [ricM, mul_add, exp_add]; /-> ⊢ Slow fun x => Am a * (rexp (-Ama a * ‖x - c‖ ^ 2) * rexp (-Ama a * Arho a)) -/ fun_prop (disch := positivity)

theorem atom_pw {a : ℕ} (h : atomok a) (c : Space) {u : Space → ℝ} (hu : Test u) :
    pot (Wt (AZ a) (Anu a) c) u u ≤ Aeps a * TT u + pot (fun x => Lev (AW a) (‖x - c‖ ^ 2 + Arho a)) u u
      + kin (fun x => Am a * exp (-Ama a * (‖x - c‖ ^ 2 + Arho a))) u u := by
  have b := atom_b h
  --> b : AB a
  have sW := Lev_slow b.W c (Arho a)
  --> sW : Slow fun x => Lev (AW a) (‖x - c‖ ^ 2 + Arho a)
  have sP := Lev_slow0 b.P c
  --> sP : Slow fun x => Lev (AP a) (‖x - c‖ ^ 2)
  have sM := ricM_slow b c
  --> sM : Slow fun x => ricM a ‖x - c‖
  have sS : Slow fun x => ricS a ‖x - c‖ := Slow.sum _ fun k hk => by
    --> k : ℕ;  hk : k ∈ range (Ln (AP a))
    --> ⊢ Slow fun x => 2 * (La (AP a) k + Ama a) * Lc (AP a) k * rexp (-La (AP a) k * ‖x - c‖ ^ 2)
    have := (b.P k (mem_range.1 hk)).1; /-> this : 0 < La (AP a) k -/ fun_prop (disch := positivity)
  have sN : Slow fun x : Space => ‖x - c‖ := by fun_prop
  have w2 : Weight fun x : Space => 1 / ‖x - c‖ ^ 2 := by fun_prop
  have B := barta_radial (C := ∅) (g := fun r => r * (ricM a r * Lev (AP a) (r ^ 2)))
    (g' := fun r => ricM a r * (Lev (AP a) (r ^ 2) - r ^ 2 * ricS a r)) (w := fun x => ricM a ‖x - c‖ / 2)
    (V := fun x => Wt (AZ a) (Anu a) c x - Lev (AW a) (‖x - c‖ ^ 2 + Arho a) - Aeps a / 8 * (1 / ‖x - c‖ ^ 2)) hu c Set.countable_empty
    (by unfold ricM; fun_prop) (fun r _ _ => ?_) ?_ (sM.mul (sP.sub ((sN.pow 2).mul sS))).weight (sM.div_const 2).weight
    (((weight_Wt ..).sub sW.weight).sub (w2.const_mul _)) (fun x r hr e => ?_)
  --> B : ∫ (x : Space), (Wt (AZ a) (Anu a) c x - Lev (AW a) (‖x - c‖ ^ 2 + Arho a) - Aeps a / 8 * (1 / ‖x - c‖ ^ 2)) * u x ^ 2 ≤ ∫ (x : Space), ricM a ‖x - c‖ / 2 * gradSq u x
  · have H := mul_le_mul_of_nonneg_left (hardy hu c) b.eps
    --> H : Aeps a * ∫ (x : Space), 1 / ‖x - c‖ ^ 2 * u x ^ 2 ≤ Aeps a * (4 * ∫ (x : Space), gradSq u x)
    have r2 : Rapid fun x => u x ^ 2 := by fun_prop
    have i1 := ((weight_Wt (AZ a) (Anu a) c).mul_rapid r2).integrable
    --> i1 : Integrable (fun x => Wt (AZ a) (Anu a) c x * u x ^ 2) volume
    have i2 := (sW.weight.mul_rapid r2).integrable
    --> i2 : Integrable (fun x => Lev (AW a) (‖x - c‖ ^ 2 + Arho a) * u x ^ 2) volume
    simp only [sub_mul, mul_assoc (Aeps a / 8), div_mul_eq_mul_div _ (2:ℝ)] at B
    --> B : ∫ (x : Space), Wt (AZ a) (Anu a) c x * u x ^ 2 - Lev (AW a) (‖x - c‖ ^ 2 + Arho a) * u x ^ 2 - Aeps a / 8 * (1 / ‖x - c‖ ^ 2 * u x ^ 2) ≤ ∫ (x : Space), ricM a ‖x - c‖ * gradSq u x / 2
    rw [integral_sub (by exact i1.sub i2) ((w2.mul_rapid r2).integrable.const_mul _), integral_sub i1 i2, integral_const_mul, integral_div] at B
    --> B : ((∫ (a_1 : Space), Wt (AZ a) (Anu a) c a_1 * u a_1 ^ 2) - ∫ (a_1 : Space), Lev (AW a) (‖a_1 - c‖ ^ 2 + Arho a) * u a_1 ^ 2) - Aeps a / 8 * ∫ (a : Space), 1 / ‖a - c‖ ^ 2 * u a ^ 2 ≤ (∫ (a_1 : Space), ricM a ‖a_1 - c‖ * gradSq u a_1) / 2
    rw [show kin (fun x => Am a * rexp (-Ama a * (‖x - c‖ ^ 2 + Arho a))) u u = _ from kin_self sM.weight hu.trial]
    --> ⊢ pot (Wt (AZ a) (Anu a) c) u u ≤ … + (∫ (x : Space), … * gradSq u x) / 2
    simp only [pot, ← sq, TT, ricM] at B ⊢; /-> B : … ≤ (∫ (a_1 : Space), Am a * rexp (-Ama a * (‖a_1 - c‖ ^ 2 + Arho a)) * gradSq u a_1) / 2  ⊢ ∫ (x : Space), Wt (AZ a) (Anu a) c x * u x ^ 2 ≤ (Aeps a * ((∫ (x : Space), gradSq u x) / 2) + ∫ (x : Space), Lev (AW a) (‖x - c‖ ^ 2 + Arho a) * u x ^ 2) + … -/ linarith
  --> r : ℝ;  x✝¹ : r > 0;  x✝ : r ∉ ∅
  --> ⊢ HasDerivAt (fun r => r * (ricM a r * Lev (AP a) (r ^ 2))) (ricM a r * (Lev (AP a) (r ^ 2) - r ^ 2 * ricS a r)) r
  · have d2 := (hasDerivAt_id' r).fun_pow 2
    --> d2 : HasDerivAt (fun i => i ^ 2) (↑2 * r ^ (2 - 1) * 1) r
    refine ((hasDerivAt_id' r).fun_mul ((((d2.add_const (Arho a)).const_mul (-Ama a)).exp.const_mul (Am a)).fun_mul
      (HasDerivAt.fun_sum (u := range (Ln (AP a))) fun k _ => (d2.const_mul (-La (AP a) k)).exp.const_mul (Lc (AP a) k)))).congr_deriv ?_
    simp only [ricM, ricS, Lev, mul_sum, ← sum_add_distrib, ← sum_sub_distrib]
    exact sum_congr rfl fun _ _ => by norm_num; /-> x✝ : x✝¹ ∈ range (Ln (AP a))  ⊢ (long) -/ ring
  --> ⊢ Weight fun x => ‖x - c‖ * (ricM a ‖x - c‖ * Lev (AP a) (‖x - c‖ ^ 2)) / ‖x - c‖
  · simp only [div_eq_mul_one_div (_ * _)]
    --> ⊢ Weight fun x => ‖x - c‖ * (ricM a ‖x - c‖ * Lev (AP a) (‖x - c‖ ^ 2)) * (1 / ‖x - c‖)
    exact Weight.slow_mul (by fun_prop) (sN.mul (sM.mul sP))
  --> x : Space;  r : ℝ;  hr : r > 0;  e : ‖x - c‖ = r
  --> ⊢ 0 ≤ ricM a ‖x - c‖ / 2 ∧ (ricM a ‖x - c‖ / 2 = 0 → r * (ricM a r * Lev (AP a) (r ^ 2)) = 0) ∧ Wt (AZ a) (Anu a) c x - Lev (AW a) (‖x - c‖ ^ 2 + Arho a) - Aeps a / 8 * (1 / ‖x - c‖ ^ 2) ≤ ricM a r * (Lev (AP a) (r ^ 2) - r ^ 2 * ricS a r) + 2 * (r * (ricM a r * Lev (AP a) (r ^ 2))) / r - (r * (ricM a r * Lev (AP a) (r ^ 2))) ^ 2 / (ricM a ‖x - c‖ / 2)
  · have M0 : 0 ≤ ricM a r := mul_nonneg b.m (exp_pos _).le
    simp only [Wt, e, short_eq _ hr.ne']
    --> ⊢ 0 ≤ ricM a r / 2 ∧ (ricM a r / 2 = 0 → …) ∧ AZ a * (erfc (Anu a * r) / r) - Lev (AW a) (r ^ 2 + Arho a) - Aeps a / 8 * (1 / r ^ 2) ≤ … - … / (ricM a r / 2)
    refine ⟨by positivity, fun h0 => by simp [show ricM a r = 0 by linarith], ?_⟩
    --> ⊢ AZ a * (erfc (Anu a * r) / r) - Lev (AW a) (r ^ 2 + Arho a) - Aeps a / 8 * (1 / r ^ 2) ≤ ricM a r * (Lev (AP a) (r ^ 2) - r ^ 2 * ricS a r) + 2 * (r * (ricM a r * Lev (AP a) (r ^ 2))) / r - (r * (ricM a r * Lev (AP a) (r ^ 2))) ^ 2 / (ricM a r / 2)
    have e1 : (r * (ricM a r * Lev (AP a) (r ^ 2))) ^ 2 / (ricM a r / 2) = 2 * r ^ 2 * ricM a r * Lev (AP a) (r ^ 2) ^ 2 := by
      by_cases h0 : ricM a r = 0
      --> h0 : ricM a r = 0
      · simp [h0]
      --> h0 : ¬ricM a r = 0
      · field_simp
    have P : AZ a * erfc (Anu a * r) + r ^ 3 * (ricM a r * (ricS a r + 2 * Lev (AP a) (r ^ 2) ^ 2)) ≤
      r * (Lev (AW a) (r ^ 2 + Arho a) + 3 * ricM a r * Lev (AP a) (r ^ 2)) + Aeps a / (8 * r) := atom_point h hr
    rw [e1, ← sub_nonneg]
    --> ⊢ 0 ≤ … - 2 * r ^ 2 * ricM a r * Lev (AP a) (r ^ 2) ^ 2 - (AZ a * (erfc (Anu a * r) / r) - Lev (AW a) (r ^ 2 + Arho a) - Aeps a / 8 * (1 / r ^ 2))
    refine (div_nonneg (sub_nonneg.2 P) hr.le).trans_eq ?_
    --> ⊢ (r * (Lev (AW a) (r ^ 2 + Arho a) + 3 * ricM a r * Lev (AP a) (r ^ 2)) + Aeps a / (8 * r) - (AZ a * erfc (Anu a * r) + r ^ 3 * (ricM a r * (ricS a r + 2 * Lev (AP a) (r ^ 2) ^ 2)))) / r = …
    field_simp; /-> ⊢ r ^ 2 * … * 8 + Aeps a - r * 8 * (AZ a * erfc (r * Anu a) + r ^ 3 * ricM a r * (ricS a r + Lev (AP a) (r ^ 2) ^ 2 * 2)) = r ^ 2 * ricM a r * 8 * (Lev (AP a) (r ^ 2) - r ^ 2 * ricS a r + Lev (AP a) (r ^ 2) * 2 - r ^ 2 * Lev (AP a) (r ^ 2) ^ 2 * 2) - (r * 8 * (AZ a * erfc (r * Anu a) - r * Lev (AW a) (r ^ 2 + Arho a)) - Aeps a) -/ ring
end LB
end
end

-- Module LRad1
section
noncomputable section
namespace LB
open QM Numerics Real Finset

def Dual (n : ℕ) (G : ℕ → ℕ → ℝ) (x : ℕ → ℝ) (E : ℝ) : Prop := ∀ c : ℕ → ℝ, 2 * ∑ i ∈ range n, c i * x i - quad n G c ≤ E
lemma dual_L2 {X : Type*} [MeasurableSpace X] {μ : Measure X} {n : ℕ} {f : ℕ → X → ℝ} {y : X → ℝ} (hf : ∀ i < n, MemLp (f i) 2 μ) (hy : MemLp y 2 μ) :
    Dual n (fun i j => ∫ s, f i s * f j s ∂μ) (fun i => ∫ s, f i s * y s ∂μ) (∫ s, y s ^ 2 ∂μ) := by
  intro c
  --> c : ℕ → ℝ
  --> ⊢ 2 * ∑ i ∈ range n, c i * … i - quad n (fun i j => ∫ (s : X), f i s * f j s ∂μ) c ≤ ∫ (s : X), y s ^ 2 ∂μ
  have F : MemLp (fun s => ∑ i ∈ range n, c i * f i s) 2 μ := memLp_finsetSum _ fun i hi => (hf i (mem_range.1 hi)).const_mul _
  have e : ∑ i ∈ range n, c i * ∫ s, f i s * y s ∂μ = ∫ s, (∑ i ∈ range n, c i * f i s) * y s ∂μ := by
    simp only [sum_mul, mul_assoc, ← integral_const_mul]
    --> ⊢ ∑ x ∈ range n, ∫ (a : X), c x * (f x a * y a) ∂μ = ∫ (s : X), ∑ x ∈ range n, c x * (f x s * y s) ∂μ
    exact (integral_finsetSum _ fun i hi => ((hf i (mem_range.1 hi)).integrable_mul hy).const_mul _).symm
  rw [quad, ← integral_sum_mul_sum _ _ _ _ fun i hi j hj => (hf i (mem_range.1 hi)).integrable_mul (hf j (mem_range.1 hj)), e, ← integral_const_mul,
    ← integral_sub (by exact (F.integrable_mul hy).const_mul 2) (by exact F.integrable_mul F)]
  --> ⊢ ∫ (a : X), 2 * ((∑ i ∈ range n, c i * f i a) * y a) - (∑ i ∈ range n, c i * f i a) * ∑ j ∈ range n, c j * f j a ∂μ ≤ ∫ (s : X), y s ^ 2 ∂μ
  exact integral_mono (((F.integrable_mul hy).const_mul 2).sub (F.integrable_mul F)) hy.integrable_sq fun s => by
    --> s : X
    --> ⊢ 2 * ((∑ i ∈ range n, c i * f i s) * y s) - (∑ i ∈ range n, c i * f i s) * ∑ j ∈ range n, c j * f j s ≤ y s ^ 2
    nlinarith [sq_nonneg (∑ i ∈ range n, c i * f i s - y s)]

def ry (l : ℕ) (R : ℝ → ℝ) (s : ℝ) : ℝ := s * deriv R s + (l + 1) * R s
variable {R : ℝ → ℝ} {a l : ℕ}
lemma test_deriv (h : Test R) : Test (deriv R) := h.pd 1
lemma ry_test (h : Test R) (l : ℕ) : Test (ry l R) := by have := test_deriv h; unfold ry; /-> this : Test (deriv R)  ⊢ Test fun s => s * deriv R s + (↑l + 1) * R s -/ fun_prop
lemma ftc0 {f g h : ℝ → ℝ} (d : ∀ x, HasDerivAt f (g x - h x) x) (f0 : f 0 = 0) (i : Integrable f) (ig : Integrable g) (ih : Integrable h) :
    ∫ s in Set.Ioi 0, g s = ∫ s in Set.Ioi 0, h s := by
  rw [← sub_eq_zero, ← integral_sub ig.integrableOn ih.integrableOn,
    integral_Ioi_of_hasDerivAt_of_tendsto' (fun x _ => d x) (ig.sub ih).integrableOn
    (tendsto_zero_of_hasDerivAt_of_integrableOn_Ioi (a := 0) (fun x _ => d x) (ig.sub ih).integrableOn i.integrableOn), f0, sub_self]
lemma ry_sq (h : Test R) (l : ℕ) : ∫ s in Set.Ioi 0, ry l R s ^ 2 = ∫ s in Set.Ioi 0, (s ^ 2 * deriv R s ^ 2 + l * (l + 1) * R s ^ 2) := by
  have := test_deriv h; have := ry_test h l
  refine ftc0 (f := fun s => (l + 1) * (s * R s ^ 2)) (fun x => ?_) (by simp) (by fun_prop) (by fun_prop) (by fun_prop)
  exact (((hasDerivAt_id' x).fun_mul ((h.differentiable x).hasDerivAt.fun_pow 2)).const_mul _).congr_deriv (by simp [ry]; ring)
lemma ry_deriv (h : Test R) (l : ℕ) (x : ℝ) : HasDerivAt (fun s => s ^ (l + 1) * R s) (x ^ l * ry l R x) x :=
  (((hasDerivAt_id' x).fun_pow (l + 1)).fun_mul (h.differentiable x).hasDerivAt).congr_deriv (by simp [ry]; ring)
lemma ry_int (h : Test R) (l : ℕ) (p q : ℝ) : ∫ s in p..q, s ^ l * ry l R s = q ^ (l + 1) * R q - p ^ (l + 1) * R p :=
  intervalIntegral.integral_eq_sub_of_hasDerivAt (fun x _ => ry_deriv h l x) (((continuous_pow l).mul (ry_test h l).continuous).intervalIntegrable _ _)
def grow (l : ℕ) (A B G s : ℝ) : ℝ := s ^ l * (A + B * s ^ 2) * exp (-G * s ^ 2)
lemma grow_trial (l A B) {G : ℝ} (hG : 0 < G) : Trial (grow l A B G) := by unfold grow; /-> ⊢ Trial fun s => s ^ l * (A + B * s ^ 2) * rexp (-G * s ^ 2) -/ fun_prop (disch := positivity)
def rfun (l : ℕ) (A B G : ℝ) (R : ℝ → ℝ) : ℝ := ∫ s in Set.Ioi 0, s ^ 2 * (s ^ l * ((A + B * s ^ 2) * exp (-G * s ^ 2)) * R s)
lemma ry_row (h : Test R) (l A B) {G : ℝ} (hG : 0 < G) :
    ∫ s in Set.Ioi 0, grow l A B G s * ry l R s = rfun l (2 * G * A - 2 * B) (2 * G * B) G R := by
  have := ry_test h l; have := grow_trial l A B hG
  --> this✝ : Test (ry l R);  this : Trial (grow l A B G)
  refine ftc0 (f := fun s => (A + B * s ^ 2) * exp (-G * s ^ 2) * (s ^ (l + 1) * R s)) (fun x => ?_) (by simp)
    (by fun_prop (disch := positivity)) (by fun_prop) (by fun_prop (disch := positivity))
  --> x : ℝ
  --> ⊢ HasDerivAt (fun s => (A + B * s ^ 2) * rexp (-G * s ^ 2) * (s ^ (l + 1) * R s)) (grow l A B G x * ry l R x - x ^ 2 * (x ^ l * ((2 * G * A - 2 * B + 2 * G * B * x ^ 2) * rexp (-G * x ^ 2)) * R x)) x
  have d2 := (hasDerivAt_id' x).fun_pow 2
  --> d2 : HasDerivAt (fun i => i ^ 2) (↑2 * x ^ (2 - 1) * 1) x
  exact ((((d2.const_mul B).const_add A).fun_mul (d2.const_mul (-G)).exp).fun_mul (ry_deriv h l x)).congr_deriv (by simp [grow]; /-> ⊢ (B * (2 * x) * rexp (-(G * x ^ 2)) + -((A + B * x ^ 2) * (rexp (-(G * x ^ 2)) * (G * (2 * x))))) * (x ^ (l + 1) * R x) + (A + B * x ^ 2) * rexp (-(G * x ^ 2)) * (x ^ l * ry l R x) = x ^ l * (A + B * x ^ 2) * rexp (-(G * x ^ 2)) * ry l R x - x ^ 2 * (x ^ l * (… * rexp (-(G * x ^ 2))) * R x) -/ ring)
lemma abs_int_sq {y : ℝ → ℝ} (hy : Continuous y) {p q : ℝ} (h : p ≤ q) : (∫ s in p..q, |y s|) ^ 2 ≤ (q - p) * ∫ s in p..q, y s ^ 2 := by
  have := cauchy_schwarz (μ := volume.restrict (Set.Ioc p q)) (f := fun _ => 1) (g := fun s => |y s|) (memLp_const 1)
    ((memLp_two_iff_integrable_sq hy.abs.aestronglyMeasurable).2 (hy.abs.pow 2).integrableOn_Ioc)
  --> this : (∫ (x : ℝ) in Set.Ioc p q, 1 * |y x|) ^ 2 ≤ (∫ (x : ℝ) in Set.Ioc p q, 1 ^ 2) * ∫ (x : ℝ) in Set.Ioc p q, |y x| ^ 2
  simpa [intervalIntegral.integral_of_le h, h] using this
lemma ry_step (h : Test R) (l : ℕ) {p q : ℝ} (hp : 0 ≤ p) (hq : p ≤ q) : |q * R q| ≤ |p * R p| + ∫ s in p..q, |ry l R s| := by
  rcases hq.eq_or_lt with rfl | hq'
  --> hq : p ≤ p  ⊢ |p * R p| ≤ |p * R p| + ∫ (s : ℝ) in p..p, |ry l R s|
  · simp
  --> hq' : p < q
  have q0 : 0 < q := by linarith
  have cy := (ry_test h l).continuous
  --> cy : Continuous (ry l R)
  refine le_of_mul_le_mul_left ?_ (pow_pos q0 l)
  --> ⊢ q ^ l * |q * R q| ≤ q ^ l * (|p * R p| + ∫ (s : ℝ) in p..q, |ry l R s|)
  have e : q ^ l * (q * R q) = p ^ l * (p * R p) + ∫ s in p..q, s ^ l * ry l R s := by rw [ry_int h]; /-> ⊢ q ^ l * (q * R q) = p ^ l * (p * R p) + (q ^ (l + 1) * R q - p ^ (l + 1) * R p) -/ ring
  calc _ = |q ^ l * (q * R q)| := by rw [abs_mul (q ^ l), abs_of_pos (pow_pos q0 l)]
    _ ≤ _ := by
      rw [e, mul_add, ← intervalIntegral.integral_const_mul]
      --> ⊢ |p ^ l * (p * R p) + ∫ (s : ℝ) in p..q, s ^ l * ry l R s| ≤ q ^ l * |p * R p| + ∫ (x : ℝ) in p..q, q ^ l * |ry l R x|
      refine (abs_add_le _ _).trans (add_le_add ?_ ((intervalIntegral.abs_integral_le_integral_abs hq).trans ?_))
      --> ⊢ |p ^ l * (p * R p)| ≤ q ^ l * |p * R p|
      · rw [abs_mul (p ^ l), abs_of_nonneg (pow_nonneg hp l)]; /-> ⊢ p ^ l * |p * R p| ≤ q ^ l * |p * R p| -/ gcongr
      --> ⊢ ∫ (x : ℝ) in p..q, |x ^ l * ry l R x| ≤ ∫ (x : ℝ) in p..q, q ^ l * |ry l R x|
      · refine intervalIntegral.integral_mono_on hq (Continuous.intervalIntegrable (by fun_prop) _ _) (Continuous.intervalIntegrable (by fun_prop) _ _) fun s hs => ?_
        --> s : ℝ;  hs : s ∈ Set.Icc p q  ⊢ |s ^ l * ry l R s| ≤ q ^ l * |ry l R s|
        have := hp.trans hs.1; have := hs.2
        --> this✝ : 0 ≤ s;  this : s ≤ q
        rw [abs_mul, abs_of_nonneg (by positivity)]; /-> ⊢ s ^ l * |ry l R s| ≤ q ^ l * |ry l R s| -/ gcongr

lemma rad_pos (h : atomok a) : ∀ i ≤ An a + 1, 0 ≤ Ar a i ∧ (0 < i → 0 < Ar a i) := by
  intro i; induction i with
  --> ⊢ 0 ≤ An a + 1 → 0 ≤ Ar a 0 ∧ (0 < 0 → 0 < Ar a 0)
  | zero => simp [h.2.2.1.1]
  --> i : ℕ;  ih : i ≤ An a + 1 → 0 ≤ Ar a i ∧ (0 < i → 0 < Ar a i)
  --> ⊢ i + 1 ≤ An a + 1 → 0 ≤ Ar a (i + 1) ∧ (0 < i + 1 → 0 < Ar a (i + 1))
  | succ i ih => intro hi; have := (ih (by omega)).1.trans_lt (h.2.2.1.2.2 i (by omega)).1; /-> hi : i + 1 ≤ An a + 1;  this : 0 < Ar a (i + 1) -/ exact ⟨this.le, fun _ => this⟩

lemma rad_W (h : atomok a) (hR : Test R) (l : ℕ) :
    (1 + 1 / As a) * ∫ s in Set.Ioi 0, Lev (AW a) (s ^ 2) * (s * R s) ^ 2 ≤
      ∑ i ∈ range (An a), 1.1 * radW a (i + 1) * (Ar a (i + 1) * R (Ar a (i + 1))) ^ 2 + (Ath a / 2 - radtau a) * ∫ s in Set.Ioi 0, ry l R s ^ 2 := by
  have b := atom_b h
  --> b : AB a
  have ty := ry_test hR l
  --> ty : Test (ry l R)
  have s0 : 0 ≤ 1 + 1 / As a := by have := b.s; /-> this : 0 < As a -/ positivity
  obtain ⟨r0, -, nd⟩ := h.2.2.1
  --> r0 : Ar a 0 = 0
  --> nd : ∀ i < An a + 1, Ar a i < Ar a (i + 1) ∧ 11 * radW a i * (Ar a (i + 1) - Ar a i) ≤ Adel a
  have iy : Integrable fun s => ry l R s ^ 2 := by fun_prop
  have iw : Integrable fun s => Lev (AW a) (s ^ 2) * (s * R s) ^ 2 := Test.integrable_mul (g := fun s => (s * R s) ^ 2) (by fun_prop) (by fun_prop)
  set Y := ∫ s in Set.Ioi 0, ry l R s ^ 2
  --> ⊢ … ≤ … + (Ath a / 2 - radtau a) * Y
  have hY : ∀ q, ∫ s in (0:ℝ)..q, ry l R s ^ 2 ≤ Y := fun q => by
    --> q : ℝ  ⊢ ∫ (s : ℝ) in 0..q, ry l R s ^ 2 ≤ Y
    rw [← intervalIntegral.integral_Ioi_sub_Ioi' iy.integrableOn iy.integrableOn]
    --> ⊢ ∫ (x : ℝ) in Set.Ioi 0, ry l R x ^ 2 ∂volume - ∫ (x : ℝ) in Set.Ioi q, ry l R x ^ 2 ∂volume ≤ Y
    exact sub_le_self _ (by positivity)
  have cell : ∀ i ∈ range (An a + 1), (1 + 1 / As a) * ∫ s in Ar a i..Ar a (i + 1), Lev (AW a) (s ^ 2) * (s * R s) ^ 2 ≤
      1.1 * radW a i * (Ar a i * R (Ar a i)) ^ 2 + Adel a * ∫ s in Ar a i..Ar a (i + 1), ry l R s ^ 2 := by
    intro i hi
    --> i : ℕ;  hi : i ∈ range (An a + 1)
    obtain ⟨lt, dl⟩ := nd i (mem_range.1 hi)
    --> lt : Ar a i < Ar a (i + 1);  dl : 11 * radW a i * (Ar a (i + 1) - Ar a i) ≤ Adel a
    have p0 := (rad_pos h i (mem_range.1 hi).le).1
    --> p0 : 0 ≤ Ar a i
    unfold radW at dl ⊢
    --> dl : 11 * ((1 + 1 / As a) * Lev (AW a) (Ar a i ^ 2) * (Ar a (i + 1) - Ar a i)) * (Ar a (i + 1) - Ar a i) ≤ Adel a
    --> ⊢ … ≤ 1.1 * ((1 + 1 / As a) * Lev (AW a) (Ar a i ^ 2) * (Ar a (i + 1) - Ar a i)) * (Ar a i * R (Ar a i)) ^ 2 + …
    generalize Ar a i = p at *; generalize Ar a (i + 1) = q at *
    --> p : ℝ;  p0 : 0 ≤ p;  q : ℝ;  lt : p < q
    --> dl : 11 * ((1 + 1 / As a) * Lev (AW a) (p ^ 2) * (q - p)) * (q - p) ≤ Adel a
    --> ⊢ (1 + 1 / As a) * ∫ (s : ℝ) in p..q, Lev (AW a) (s ^ 2) * (s * R s) ^ 2 ≤ 1.1 * ((1 + 1 / As a) * Lev (AW a) (p ^ 2) * (q - p)) * (p * R p) ^ 2 + Adel a * ∫ (s : ℝ) in p..q, ry l R s ^ 2
    have I0 : 0 ≤ ∫ s in p..q, ry l R s ^ 2 := intervalIntegral.integral_nonneg lt.le fun _ _ => sq_nonneg _
    have := intervalIntegral.integral_mono_on lt.le iw.intervalIntegrable
      (intervalIntegrable_const (c := Lev (AW a) (p ^ 2) * (1.1 * (p * R p) ^ 2 + 11 * ((q - p) * ∫ s in p..q, ry l R s ^ 2)))) fun s hs => by
      --> s : ℝ;  hs : s ∈ Set.Icc p q
      --> ⊢ Lev (AW a) (s ^ 2) * (s * R s) ^ 2 ≤ Lev (AW a) (p ^ 2) * (1.1 * (p * R p) ^ 2 + 11 * ((q - p) * ∫ (s : ℝ) in p..q, ry l R s ^ 2))
      refine mul_le_mul (Lev_anti b.W (by have := hs.1; gcongr)) ?_ (sq_nonneg _) (Lev_nonneg b.W _)
      --> ⊢ (s * R s) ^ 2 ≤ 1.1 * (p * R p) ^ 2 + 11 * ((q - p) * ∫ (s : ℝ) in p..q, ry l R s ^ 2)
      have h1 := pow_le_pow_left₀ (abs_nonneg _) (ry_step hR l p0 hs.1) 2
      --> h1 : |s * R s| ^ 2 ≤ (|p * R p| + ∫ (s : ℝ) in p..s, |ry l R s|) ^ 2
      have h2 := (abs_int_sq ty.continuous hs.1).trans (mul_le_mul (sub_le_sub_right hs.2 p)
        (intervalIntegral.integral_mono_interval le_rfl hs.1 hs.2 (.of_forall fun _ => sq_nonneg _) iy.intervalIntegrable)
        (intervalIntegral.integral_nonneg hs.1 fun _ _ => sq_nonneg _) (by linarith))
      --> h2 : (∫ (s : ℝ) in p..s, |ry l R s|) ^ 2 ≤ (q - p) * ∫ (x : ℝ) in p..q, ry l R x ^ 2
      rw [sq_abs] at h1; rw [← sq_abs (p * R p)]
      --> h1 : (s * R s) ^ 2 ≤ (|p * R p| + ∫ (s : ℝ) in p..s, |ry l R s|) ^ 2
      --> ⊢ (s * R s) ^ 2 ≤ 1.1 * |p * R p| ^ 2 + 11 * ((q - p) * ∫ (s : ℝ) in p..q, ry l R s ^ 2)
      linarith [sq_nonneg (|p * R p| - 10 * ∫ s in p..s, |ry l R s|)]
    --> this : ∫ (u : ℝ) in p..q, Lev (AW a) (u ^ 2) * (u * R u) ^ 2 ≤ ∫ (u : ℝ) in p..q, Lev (AW a) (p ^ 2) * (1.1 * (p * R p) ^ 2 + 11 * ((q - p) * ∫ (s : ℝ) in p..q, ry l R s ^ 2))
    rw [intervalIntegral.integral_const, smul_eq_mul] at this
    --> this : … ≤ (q - p) * (Lev (AW a) (p ^ 2) * …)
    linarith [mul_le_mul_of_nonneg_left this s0, mul_le_mul_of_nonneg_right dl I0]
  have S := sum_le_sum cell
  --> S : ∑ i ∈ range (An a + 1), (1 + 1 / As a) * ∫ (s : ℝ) in Ar a i..Ar a (i + 1), Lev (AW a) (s ^ 2) * (s * R s) ^ 2 ≤ ∑ i ∈ range (An a + 1), (1.1 * radW a i * (Ar a i * R (Ar a i)) ^ 2 + Adel a * ∫ (s : ℝ) in Ar a i..Ar a (i + 1), ry l R s ^ 2)
  rw [sum_add_distrib, ← mul_sum, ← mul_sum, intervalIntegral.sum_integral_adjacent_intervals fun _ _ => iw.intervalIntegrable,
    intervalIntegral.sum_integral_adjacent_intervals fun _ _ => iy.intervalIntegrable, sum_range_succ', r0,
    ← intervalIntegral.integral_Ioi_sub_Ioi' iw.integrableOn iw.integrableOn] at S
  --> S : (1 + 1 / As a) * (∫ (x : ℝ) in Set.Ioi 0, Lev (AW a) (x ^ 2) * (x * R x) ^ 2 ∂volume - ∫ (x : ℝ) in Set.Ioi (Ar a (An a + 1)), Lev (AW a) (x ^ 2) * (x * R x) ^ 2 ∂volume) ≤ ∑ k ∈ range (An a), 1.1 * radW a (k + 1) * (Ar a (k + 1) * R (Ar a (k + 1))) ^ 2 + 1.1 * radW a 0 * (0 * R 0) ^ 2 + Adel a * ∫ (x : ℝ) in 0..Ar a (An a + 1), ry l R x ^ 2
  have d0 : 0 ≤ Adel a := le_trans (by have := sub_pos.2 (nd 0 (by omega)).1; have := Lev_nonneg b.W (Ar a 0 ^ 2); unfold radW; positivity) (nd 0 (by omega)).2
  have q0 := (rad_pos h _ le_rfl).1
  --> q0 : 0 ≤ Ar a (An a + 1)
  unfold radtau
  --> ⊢ … ≤ … + (Ath a / 2 - (Ath a / 2 - Adel a - (1 + 1 / As a) * ∑ k ∈ range (Ln (AW a)), Lc (AW a) k * (rexp (-La (AW a) k * Ar a (An a + 1) ^ 2) / (2 * La (AW a) k)))) * Y
  generalize Ar a (An a + 1) = q at *
  --> q : ℝ
  --> S : (1 + 1 / As a) * (… - ∫ (x : ℝ) in Set.Ioi q, Lev (AW a) (x ^ 2) * (x * R x) ^ 2 ∂volume) ≤ … + Adel a * ∫ (x : ℝ) in 0..q, ry l R x ^ 2
  --> q0 : 0 ≤ q
  --> ⊢ … ≤ … + (Ath a / 2 - (Ath a / 2 - Adel a - (1 + 1 / As a) * ∑ k ∈ range (Ln (AW a)), Lc (AW a) k * (rexp (-La (AW a) k * q ^ 2) / (2 * La (AW a) k)))) * Y
  have ik : ∀ k ∈ range (Ln (AW a)), IntegrableOn (fun s => Lc (AW a) k * (s * exp (-La (AW a) k * s ^ 2))) (Set.Ioi q) := fun k hk =>
    ((integrable_mul_exp_neg_mul_sq (b.W k (mem_range.1 hk)).1).const_mul _).integrableOn
  have T := setIntegral_mono_on iw.integrableOn ((integrable_finsetSum _ ik).mul_const Y) measurableSet_Ioi fun s (hs : q < s) => by
    --> s : ℝ;  hs : q < s
    --> ⊢ Lev (AW a) (s ^ 2) * (s * R s) ^ 2 ≤ (∑ i ∈ range (Ln (AW a)), Lc (AW a) i * (s * rexp (-La (AW a) i * s ^ 2))) * Y
    have s0 : 0 ≤ s := by linarith
    have h1 := pow_le_pow_left₀ (abs_nonneg _) (ry_step hR l le_rfl s0) 2
    --> h1 : |s * R s| ^ 2 ≤ (|0 * R 0| + ∫ (s : ℝ) in 0..s, |ry l R s|) ^ 2
    simp only [zero_mul, abs_zero, zero_add, sq_abs] at h1
    --> h1 : (s * R s) ^ 2 ≤ (∫ (s : ℝ) in 0..s, |ry l R s|) ^ 2
    have h2 := (h1.trans (abs_int_sq ty.continuous s0)).trans (mul_le_mul_of_nonneg_left (hY s) (by linarith))
    --> h2 : (s * R s) ^ 2 ≤ (s - 0) * Y
    refine (mul_le_mul_of_nonneg_left h2 (Lev_nonneg b.W _)).trans_eq ?_
    --> ⊢ Lev (AW a) (s ^ 2) * ((s - 0) * Y) = …
    simp only [Lev, sum_mul]; /-> ⊢ ∑ i ∈ range (Ln (AW a)), Lc (AW a) i * rexp (-La (AW a) i * s ^ 2) * ((s - 0) * Y) = ∑ i ∈ range (Ln (AW a)), … * Y -/ exact sum_congr rfl fun _ _ => by ring
  --> T : ∫ (x : ℝ) in Set.Ioi q, Lev (AW a) (x ^ 2) * (x * R x) ^ 2 ≤ ∫ (x : ℝ) in Set.Ioi q, (∑ i ∈ range (Ln (AW a)), Lc (AW a) i * (x * rexp (-La (AW a) i * x ^ 2))) * Y
  rw [integral_mul_const, integral_finsetSum _ ik, sum_congr rfl (g := fun k => Lc (AW a) k * (exp (-La (AW a) k * q ^ 2) / (2 * La (AW a) k))) fun k hk => ?_] at T
  --> T : … ≤ (∑ k ∈ range (Ln (AW a)), Lc (AW a) k * (rexp (-La (AW a) k * q ^ 2) / (2 * La (AW a) k))) * Y
  · linarith [mul_le_mul_of_nonneg_left T s0, mul_le_mul_of_nonneg_left (hY q) d0]
  --> T : … ≤ (∑ i ∈ range (Ln (AW a)), ∫ (a_1 : ℝ) in Set.Ioi q, Lc (AW a) i * (a_1 * rexp (-La (AW a) i * a_1 ^ 2)) ∂volume) * Y
  --> k : ℕ;  hk : k ∈ range (Ln (AW a))
  --> ⊢ ∫ (a_1 : ℝ) in Set.Ioi q, Lc (AW a) k * (a_1 * rexp (-La (AW a) k * a_1 ^ 2)) ∂volume = …
  have k0 := (b.W k (mem_range.1 hk)).1
  --> k0 : 0 < La (AW a) k
  have d : ∀ x, HasDerivAt (fun s => exp (-La (AW a) k * s ^ 2) / (-2 * La (AW a) k)) (x * exp (-La (AW a) k * x ^ 2)) x := fun x =>
    ((((hasDerivAt_id' x).fun_pow 2).const_mul _).exp.div_const _).congr_deriv (by norm_num; /-> x : ℝ  ⊢ rexp (-(La (AW a) k * x ^ 2)) * (La (AW a) k * (2 * x)) / (2 * La (AW a) k) = x * rexp (-(La (AW a) k * x ^ 2)) -/ field_simp)
  have i := (integrable_mul_exp_neg_mul_sq k0).integrableOn (s := Set.Ioi q)
  --> i : IntegrableOn (fun x => x * rexp (-La (AW a) k * x ^ 2)) (Set.Ioi q) volume
  rw [integral_const_mul, integral_Ioi_of_hasDerivAt_of_tendsto' (fun x _ => d x) i
    (tendsto_zero_of_hasDerivAt_of_integrableOn_Ioi (fun x _ => d x) i ((integrable_exp_neg_mul_sq k0).div_const _).integrableOn)]
  --> ⊢ Lc (AW a) k * (0 - rexp (-La (AW a) k * q ^ 2) / (-2 * La (AW a) k)) = …
  ring

lemma hmom_eq {g : ℝ} (hg : 0 < g) (l : ℕ) : ∫ s in Set.Ioi 0, s ^ (2 * l) * exp (-g * s ^ 2) = hmom l g := by
  induction l with
  --> ⊢ ∫ (s : ℝ) in Set.Ioi 0, s ^ (2 * 0) * rexp (-g * s ^ 2) = hmom 0 g
  | zero => rw [hmom]; /-> ⊢ … = if 0 = 0 then √(π / g) / 2 else (↑0 - 1 / 2) / g * hmom (0 - 1) g -/ simpa using integral_gaussian_Ioi g
  | succ l ih =>
    --> ih : ∫ (s : ℝ) in Set.Ioi 0, s ^ (2 * l) * rexp (-g * s ^ 2) = hmom l g
    --> ⊢ ∫ (s : ℝ) in Set.Ioi 0, s ^ (2 * (l + 1)) * rexp (-g * s ^ 2) = hmom (l + 1) g
    rw [hmom, if_neg (by omega), Nat.add_sub_cancel, ← ih, ← integral_const_mul]
    --> ⊢ … = ∫ (a : ℝ) in Set.Ioi 0, (↑(l + 1) - 1 / 2) / g * (a ^ (2 * l) * rexp (-g * a ^ 2))
    refine ftc0 (f := fun s => s ^ (2 * l + 1) * exp (-g * s ^ 2) / (-2 * g)) (fun x => ?_) (by simp)
      (by fun_prop (disch := positivity)) (by fun_prop (disch := positivity)) (by fun_prop (disch := positivity))
    --> x : ℝ
    --> ⊢ HasDerivAt (fun s => s ^ (2 * l + 1) * rexp (-g * s ^ 2) / (-2 * g)) (x ^ (2 * (l + 1)) * rexp (-g * x ^ 2) - (↑(l + 1) - 1 / 2) / g * (x ^ (2 * l) * rexp (-g * x ^ 2))) x
    exact ((((hasDerivAt_id' x).fun_pow _).fun_mul (((hasDerivAt_id' x).fun_pow 2).const_mul _).exp).div_const _).congr_deriv (by simp; field_simp; /-> ⊢ -((2 * ↑l + 1) * x ^ (2 * l) + -(2 * g * x * x ^ (2 * l + 1))) = 2 * g * x ^ (2 * (l + 1)) - x ^ (2 * l) * (2 * (↑l + 1) - 1) -/ ring)
def nrow (l : ℕ) (r : ℝ) : ℝ → ℝ := (Set.Ioc 0 r).indicator fun s => s ^ l / r ^ l
lemma nrow_int (l : ℕ) {r : ℝ} (hr : 0 < r) (f : ℝ → ℝ) : ∫ s in Set.Ioi 0, nrow l r s * f s = (∫ s in (0:ℝ)..r, s ^ l * f s) / r ^ l := by
  simp only [nrow, ← Set.indicator_mul_left]
  --> ⊢ ∫ (s : ℝ) in Set.Ioi 0, (Set.Ioc 0 r).indicator (fun j => j ^ l / r ^ l * f j) s = …
  rw [setIntegral_indicator measurableSet_Ioc, Set.inter_eq_right.2 Set.Ioc_subset_Ioi_self, intervalIntegral.integral_of_le hr.le, ← integral_div]
  --> ⊢ ∫ (x : ℝ) in Set.Ioc 0 r, x ^ l / r ^ l * f x = ∫ (a : ℝ) in Set.Ioc 0 r, a ^ l * f a / r ^ l ∂volume
  simp only [div_mul_eq_mul_div]
lemma nrow_L2 (l r) : MemLp (nrow l r) 2 volume :=
  (memLp_indicator_iff_restrict measurableSet_Ioc).2 ((memLp_two_iff_integrable_sq (Continuous.aestronglyMeasurable (by fun_prop))).2 (Continuous.integrableOn_Ioc (by fun_prop)))
lemma nrow_nrow (l : ℕ) {p q : ℝ} (hp : 0 < p) (hq : 0 < q) : ∫ s in Set.Ioi 0, nrow l p s * nrow l q s = min p q ^ (2 * l + 1) / (2 * l + 1) / (p ^ l * q ^ l) := by
  wlog h : p ≤ q
  --> this : ∀ (l : ℕ) {p q : ℝ}, 0 < p → 0 < q → p ≤ q → ∫ (s : ℝ) in Set.Ioi 0, nrow l p s * nrow l q s = min p q ^ (2 * l + 1) / (2 * ↑l + 1) / (p ^ l * q ^ l)
  --> h : ¬p ≤ q
  · simpa only [mul_comm, min_comm] using this l hq hp (by linarith)
  --> h : p ≤ q
  rw [nrow_int l hp, intervalIntegral.integral_congr_ae (g := fun s => s ^ (2 * l) / q ^ l) (.of_forall fun s hs => ?_)]
  --> ⊢ (∫ (x : ℝ) in 0..p, x ^ (2 * l) / q ^ l) / p ^ l = min p q ^ (2 * l + 1) / (2 * ↑l + 1) / (p ^ l * q ^ l)
  · simp [h]; /-> ⊢ p ^ (2 * l + 1) / (2 * ↑l + 1) / q ^ l / p ^ l = p ^ (2 * l + 1) / (2 * ↑l + 1) / (p ^ l * q ^ l) -/ ring
  --> s : ℝ;  hs : s ∈ Set.uIoc 0 p  ⊢ s ^ l * nrow l q s = s ^ (2 * l) / q ^ l
  · rw [Set.uIoc_of_le hp.le] at hs
    --> hs : s ∈ Set.Ioc 0 p
    rw [nrow, Set.indicator_of_mem (show s ∈ Set.Ioc 0 q from ⟨hs.1, hs.2.trans h⟩)]; /-> ⊢ s ^ l * (s ^ l / q ^ l) = s ^ (2 * l) / q ^ l -/ ring
lemma nrow_grow (l : ℕ) {r : ℝ} (hr : 0 < r) (A B G : ℝ) : ∫ s in Set.Ioi 0, nrow l r s * grow l A B G s =
    r ^ (l + 1) * (A * boys l (G * r ^ 2) + B * r ^ 2 * boys (l + 1) (G * r ^ 2)) := by
  have := intervalIntegral.mul_integral_comp_mul_left (a := 0) (b := 1) (f := fun s => s ^ l * grow l A B G s) (c := r)
  --> this : r * ∫ (x : ℝ) in 0..1, (r * x) ^ l * grow l A B G (r * x) = ∫ (x : ℝ) in r * 0..r * 1, x ^ l * grow l A B G x
  rw [mul_zero, mul_one] at this
  --> this : r * ∫ (x : ℝ) in 0..1, (r * x) ^ l * grow l A B G (r * x) = ∫ (x : ℝ) in 0..r, x ^ l * grow l A B G x
  rw [nrow_int l hr, ← this, boys, boys, ← intervalIntegral.integral_const_mul A, ← intervalIntegral.integral_const_mul (B * _),
    ← intervalIntegral.integral_add (Continuous.intervalIntegrable (by fun_prop) _ _) (Continuous.intervalIntegrable (by fun_prop) _ _)]
  --> ⊢ (r * ∫ (x : ℝ) in 0..1, (r * x) ^ l * grow l A B G (r * x)) / r ^ l = r ^ (l + 1) * ∫ (x : ℝ) in 0..1, A * (x ^ (2 * l) * rexp (-(G * r ^ 2) * x ^ 2)) + B * r ^ 2 * (x ^ (2 * (l + 1)) * rexp (-(G * r ^ 2) * x ^ 2))
  simp only [← intervalIntegral.integral_const_mul, ← intervalIntegral.integral_div]
  --> ⊢ ∫ (x : ℝ) in 0..1, r * ((r * x) ^ l * grow l A B G (r * x)) / r ^ l = ∫ (x : ℝ) in 0..1, r ^ (l + 1) * (… + …)
  congr 1; ext s
  --> s : ℝ
  --> ⊢ r * ((r * s) ^ l * grow l A B G (r * s)) / r ^ l = r ^ (l + 1) * (A * (s ^ (2 * l) * rexp (-(G * r ^ 2) * s ^ 2)) + B * r ^ 2 * (s ^ (2 * (l + 1)) * rexp (-(G * r ^ 2) * s ^ 2)))
  rw [div_eq_iff (by positivity), grow, show -G * (r * s) ^ 2 = -(G * r ^ 2) * s ^ 2 by ring]; /-> ⊢ r * ((r * s) ^ l * ((r * s) ^ l * (A + B * (r * s) ^ 2) * rexp (-(G * r ^ 2) * s ^ 2))) = … * r ^ l -/ ring
lemma grow_grow (l : ℕ) (A B A' B' : ℝ) {G G' : ℝ} (h : 0 < G + G') : ∫ s in Set.Ioi 0, grow l A B G s * grow l A' B' G' s =
    A * A' * hmom l (G + G') + (A * B' + B * A') * hmom (l + 1) (G + G') + B * B' * hmom (l + 2) (G + G') := by
  have i : ∀ (c : ℝ) (n : ℕ), IntegrableOn (fun s : ℝ => c * (s ^ n * exp (-(G + G') * s ^ 2))) (Set.Ioi 0) := fun c n =>
    Integrable.integrableOn (by generalize G + G' = g at h; /-> c : ℝ;  n : ℕ;  g : ℝ;  h : 0 < g  ⊢ Integrable (fun s => c * (s ^ n * rexp (-g * s ^ 2))) volume -/ fun_prop (disch := positivity))
  simp only [← hmom_eq h, ← integral_const_mul]
  --> ⊢ … = ((∫ (a : ℝ) in Set.Ioi 0, A * A' * (a ^ (2 * l) * rexp (-(G + G') * a ^ 2))) + ∫ (a : ℝ) in Set.Ioi 0, (A * B' + B * A') * (a ^ (2 * (l + 1)) * rexp (-(G + G') * a ^ 2))) + ∫ (a : ℝ) in Set.Ioi 0, B * B' * (a ^ (2 * (l + 2)) * rexp (-(G + G') * a ^ 2))
  rw [← integral_add (i _ _) (i _ _), ← integral_add (by exact (i _ _).add (i _ _)) (i _ _)]
  --> ⊢ … = ∫ (a : ℝ) in Set.Ioi 0, … + … + … ∂volume
  congr 1; ext s
  --> s : ℝ
  --> ⊢ grow l A B G s * grow l A' B' G' s = A * A' * (s ^ (2 * l) * rexp (-(G + G') * s ^ 2)) + (A * B' + B * A') * (s ^ (2 * (l + 1)) * rexp (-(G + G') * s ^ 2)) + B * B' * (s ^ (2 * (l + 2)) * rexp (-(G + G') * s ^ 2))
  rw [show -(G + G') * s ^ 2 = -G * s ^ 2 + -G' * s ^ 2 by ring, exp_add, grow, grow]; /-> ⊢ s ^ l * (A + B * s ^ 2) * rexp (-G * s ^ 2) * (s ^ l * (A' + B' * s ^ 2) * rexp (-G' * s ^ 2)) = A * A' * (s ^ (2 * l) * (rexp (-G * s ^ 2) * rexp (-G' * s ^ 2))) + (A * B' + B * A') * (s ^ (2 * (l + 1)) * (rexp (-G * s ^ 2) * rexp (-G' * s ^ 2))) + B * B' * (s ^ (2 * (l + 2)) * (rexp (-G * s ^ 2) * rexp (-G' * s ^ 2))) -/ ring

lemma dual_schur {n m : ℕ} {G M : ℕ → ℕ → ℝ} {x : ℕ → ℝ} {E : ℝ} (h : ∀ c : ℕ → ℝ, 2 * ∑ i ∈ range n, c i * x i - quad (n + m) G c ≤ E) :
    Dual n (fun i j => G i j - ∑ k ∈ range m, M k i * (G (n + k) j + G j (n + k) - ∑ q ∈ range m, G (n + k) (n + q) * M q j)) x E := by
  intro c
  --> c : ℕ → ℝ  ⊢ 2 * ∑ i ∈ range n, c i * x i - quad n … c ≤ E
  obtain ⟨d, hd⟩ : ∃ d : ℕ → ℝ, ∀ k, d k = ∑ i ∈ range n, c i * M k i := ⟨_, fun _ => rfl⟩
  have e : ∀ k, ∑ j ∈ range n, (G (n + k) j + G j (n + k) - ∑ q ∈ range m, G (n + k) (n + q) * M q j) * c j =
      ∑ j ∈ range n, G (n + k) j * c j + ∑ j ∈ range n, G j (n + k) * c j - ∑ q ∈ range m, G (n + k) (n + q) * d q := fun k => by
    --> k : ℕ
    --> ⊢ ∑ j ∈ range n, … * c j = ∑ j ∈ range n, G (n + k) j * c j + ∑ j ∈ range n, G j (n + k) * c j - ∑ q ∈ range m, G (n + k) (n + q) * d q
    simp only [sub_mul, add_mul, sum_sub_distrib, sum_add_distrib, hd, sum_mul, mul_sum]
    --> ⊢ ∑ x ∈ range n, G (n + k) x * c x + ∑ x ∈ range n, G x (n + k) * c x - ∑ x ∈ range n, ∑ i ∈ range m, G (n + k) (n + i) * M i x * c x = … - ∑ x ∈ range m, ∑ i ∈ range n, G (n + k) (n + x) * (c i * M x i)
    rw [sum_comm]; congr 1; /-> ⊢ ∑ y ∈ range m, ∑ x ∈ range n, G (n + k) (n + y) * M y x * c x = … -/ exact sum_congr rfl fun _ _ => sum_congr rfl fun _ _ => by ring
  have o : ∀ u v : ℕ → ℝ, quad n (fun i j => u i * v j) c = (∑ i ∈ range n, c i * u i) * ∑ j ∈ range n, v j * c j := fun u v => by
    --> u v : ℕ → ℝ
    --> ⊢ quad n (fun i j => u i * v j) c = (∑ i ∈ range n, c i * u i) * ∑ j ∈ range n, v j * c j
    rw [sum_mul_sum]; /-> ⊢ quad n (fun i j => u i * v j) c = ∑ i ∈ range n, ∑ j ∈ range n, c i * u i * (v j * c j) -/ exact sum_congr rfl fun _ _ => sum_congr rfl fun _ _ => by ring
  rw [quad_sub, quad_sum]; simp only [o, e, ← hd]
  --> ⊢ 2 * ∑ i ∈ range n, c i * x i - (quad n G c - ∑ x ∈ range m, d x * (∑ j ∈ range n, G (n + x) j * c j + ∑ j ∈ range n, G j (n + x) * c j - ∑ q ∈ range m, G (n + x) (n + q) * d q)) ≤ E
  refine le_of_eq_of_le ?_ (h fun i => if i < n then c i else -d (i - n))
  --> ⊢ … = 2 * ∑ i ∈ range n, (if i < n then c i else -d (i - n)) * x i - quad (n + m) G fun i => if i < n then c i else -d (i - n)
  simp only [quad, sum_range_add]
  simp only [sum_range (n := n), Fin.is_lt, if_true, add_lt_iff_neg_left, not_lt_zero, if_false, Nat.add_sub_cancel_left,
    sum_add_distrib, mul_sub, mul_add, sum_sub_distrib, mul_sum, neg_mul, mul_neg, neg_neg, sum_neg_distrib]
  rw [sum_comm (s := univ) (t := range m)]
  simp only [mul_comm, mul_left_comm]; ring

def rphi (a l : ℕ) (R : ℝ → ℝ) : ℝ := ∑ k ∈ range (Anf a l), (∑ j ∈ range (Anf a l), Apsi a l k j * rfun l 1 0 (Afe a l j) R) ^ 2
def rpen (a l : ℕ) (R : ℝ → ℝ) : ℝ := ∑ j ∈ range (Anb a l), rfun l (Abe a l j * (2 * l + 3) + Akap a) (-2 * Abe a l j ^ 2) (Abe a l j) R ^ 2

lemma rad_dual (h : atomok a) (hR : Test R) (hl : l < 5) :
    ∑ i ∈ range (An a), 1.1 * radW a (i + 1) * (Ar a (i + 1) * R (Ar a (i + 1))) ^ 2 + rphi a l R ≤
      radtau a * ((∫ s in Set.Ioi 0, ry l R s ^ 2) + 1e20 * rpen a l R) := by
  obtain ⟨⟨fe, be, psi⟩, ps⟩ := h.2.2.2 l hl
  --> ps : radpsd a l;  fe : ∀ j < Anf a l, 0 < Afe a l j;  be : ∀ j < Anb a l, 0 < Abe a l j
  --> psi : psd (Anf a l) fun i j => (if i = j then radtau a else 0) - ∑ p ∈ range (Anf a l), Apsi a l i p * ∑ q ∈ range (Anf a l), AC a l p q * Apsi a l j q
  have t0 := h.2.2.1.2.1
  --> t0 : 0 < radtau a
  have rp : ∀ i < An a, 0 < Ar a (i + 1) := fun i hi => (rad_pos h _ (by omega)).2 (by omega)
  have gp : ∀ j < Anf a l + Anb a l, 0 < rG a l j := fun j hj => by unfold rG; split_ifs with q; /-> j : ℕ;  hj : j < Anf a l + Anb a l;  q : j < Anf a l  ⊢ 0 < Afe a l j -/ exacts [fe _ q, be _ (by omega)]
  let f : ℕ → ℝ → ℝ := fun i => if i < An a then nrow l (Ar a (i + 1)) else grow l (rA a l (i - An a)) (rB a l (i - An a)) (rG a l (i - An a))
  have D := dual_L2 (μ := volume.restrict (Set.Ioi 0)) (n := An a + Anf a l + Anb a l) (f := f) (y := ry l R)
    (fun i hi => MemLp.restrict _ (by simp only [f]; split_ifs; /-> i : ℕ;  hi : i < An a + Anf a l + Anb a l;  h✝ : i < An a  ⊢ MemLp (nrow l (Ar a (i + 1))) 2 volume -/ exacts [nrow_L2 _ _, (grow_trial _ _ _ (gp _ (by omega))).memLp]))
    ((ry_test hR l).memLp.restrict _)
  --> D : Dual (An a + Anf a l + Anb a l) (fun i j => ∫ (s : ℝ) in Set.Ioi 0, f i s * f j s) (fun i => ∫ (s : ℝ) in Set.Ioi 0, f i s * ry l R s) (∫ (s : ℝ) in Set.Ioi 0, ry l R s ^ 2)
  set x := fun i => ∫ s in Set.Ioi 0, f i s * ry l R s
  set Y := ∫ s in Set.Ioi 0, ry l R s ^ 2
  --> ⊢ … ≤ radtau a * (Y + 1e20 * rpen a l R)
  have x1 : ∀ i < An a, x i = Ar a (i + 1) * R (Ar a (i + 1)) := fun i hi => by
    --> i : ℕ;  hi : i < An a  ⊢ x i = Ar a (i + 1) * R (Ar a (i + 1))
    have := rp i hi
    --> this : 0 < Ar a (i + 1)
    simp only [x, f, if_pos hi]; rw [nrow_int l this, ry_int hR]; simp; field_simp; /-> ⊢ Ar a (i + 1) ^ (l + 1) * R (Ar a (i + 1)) = R (Ar a (i + 1)) * Ar a (i + 1) ^ l * Ar a (i + 1) -/ ring
  have x2 : ∀ j < Anf a l, x (An a + j) = rfun l 1 0 (Afe a l j) R := fun j hj => by
    --> j : ℕ;  hj : j < Anf a l  ⊢ x (An a + j) = rfun l 1 0 (Afe a l j) R
    have := fe j hj
    --> this : 0 < Afe a l j
    simp only [x, f]; rw [if_neg (by omega), Nat.add_sub_cancel_left, ry_row hR _ _ _ (gp _ (by omega))]
    --> ⊢ rfun l (2 * rG a l j * rA a l j - 2 * rB a l j) (2 * rG a l j * rB a l j) (rG a l j) R = rfun l 1 0 (Afe a l j) R
    simp only [rA, rB, rG, if_pos hj]; /-> ⊢ rfun l (2 * Afe a l j * (1 / (2 * Afe a l j)) - 2 * 0) (2 * Afe a l j * 0) (Afe a l j) R = rfun l 1 0 (Afe a l j) R -/ congr 1 <;> field_simp <;> ring
  have x3 : ∀ j < Anb a l, x (An a + Anf a l + j) = rfun l (Abe a l j * (2 * l + 3) + Akap a) (-2 * Abe a l j ^ 2) (Abe a l j) R := fun j hj => by
    --> j : ℕ;  hj : j < Anb a l
    --> ⊢ x (An a + Anf a l + j) = rfun l (Abe a l j * (2 * ↑l + 3) + Akap a) (-2 * Abe a l j ^ 2) (Abe a l j) R
    have := be j hj
    --> this : 0 < Abe a l j
    simp only [x, f]; rw [if_neg (by omega), add_assoc, Nat.add_sub_cancel_left, ry_row hR _ _ _ (gp _ (by omega))]
    --> ⊢ rfun l (2 * rG a l (Anf a l + j) * rA a l (Anf a l + j) - 2 * rB a l (Anf a l + j)) (2 * rG a l (Anf a l + j) * rB a l (Anf a l + j)) (rG a l (Anf a l + j)) R = …
    simp only [rA, rB, rG, if_neg (show ¬Anf a l + j < Anf a l by omega), Nat.add_sub_cancel_left]; /-> ⊢ rfun l (2 * Abe a l j * (↑l + 1 / 2 + Akap a / (2 * Abe a l j)) - 2 * -Abe a l j) (2 * Abe a l j * -Abe a l j) (Abe a l j) R = … -/ congr 1 <;> field_simp <;> ring
  have eG : ∀ i < An a + Anf a l + Anb a l, ∀ j < An a + Anf a l + Anb a l, rp_G a l i j =
      (∫ s in Set.Ioi 0, f i s * f j s) + if i = j then (if An a + Anf a l ≤ i then 1e-20 else 0) else 0 := fun i hi j hj => by
    --> i : ℕ;  hi : i < An a + Anf a l + Anb a l;  j : ℕ;  hj : j < An a + Anf a l + Anb a l
    --> ⊢ rp_G a l i j = (∫ (s : ℝ) in Set.Ioi 0, f i s * f j s) + if i = j then if An a + Anf a l ≤ i then 1e-20 else 0 else 0
    rw [rp_G_eq]; congr 1
    --> ⊢ (if i < An a then if j < An a then gramNN a l i j else rp_NG a l i (j - An a) else if j < An a then rp_NG a l j (i - An a) else gramGG a l (i - An a) (j - An a)) = ∫ (s : ℝ) in Set.Ioi 0, f i s * f j s
    · simp only [f, rp_NG_eq]; split_ifs with p q q
      --> p : i < An a;  q : j < An a
      --> ⊢ gramNN a l i j = ∫ (s : ℝ) in Set.Ioi 0, nrow l (Ar a (i + 1)) s * nrow l (Ar a (j + 1)) s
      · exact (nrow_nrow l (rp i p) (rp j q)).symm
      --> p : i < An a;  q : ¬j < An a
      --> ⊢ gramNG a l i (j - An a) = ∫ (s : ℝ) in Set.Ioi 0, nrow l (Ar a (i + 1)) s * grow l (rA a l (j - An a)) (rB a l (j - An a)) (rG a l (j - An a)) s
      · exact (nrow_grow l (rp i p) _ _ _).symm
      --> p : ¬i < An a;  q : j < An a
      --> ⊢ gramNG a l j (i - An a) = ∫ (s : ℝ) in Set.Ioi 0, grow l (rA a l (i - An a)) (rB a l (i - An a)) (rG a l (i - An a)) s * nrow l (Ar a (j + 1)) s
      · simp only [mul_comm (grow _ _ _ _ _)]; /-> ⊢ gramNG a l j (i - An a) = ∫ (s : ℝ) in Set.Ioi 0, nrow l (Ar a (j + 1)) s * … -/ exact (nrow_grow l (rp j q) _ _ _).symm
      --> p : ¬i < An a;  q : ¬j < An a
      --> ⊢ gramGG a l (i - An a) (j - An a) = ∫ (s : ℝ) in Set.Ioi 0, grow l (rA a l (i - An a)) (rB a l (i - An a)) (rG a l (i - An a)) s * grow l (rA a l (j - An a)) (rB a l (j - An a)) (rG a l (j - An a)) s
      · exact (grow_grow l _ _ _ _ (add_pos (gp _ (by omega)) (gp _ (by omega)))).symm
    --> ⊢ (if i = j ∧ An a + Anf a l ≤ i then 1e-20 else 0) = …
    · rw [ite_and]
  have D2 := dual_schur (n := An a + Anf a l) (m := Anb a l) (G := rp_G a l) (M := rp_M a l) (x := x) (E := Y + 1e20 * rpen a l R) fun c => by
    --> c : ℕ → ℝ
    --> ⊢ 2 * ∑ i ∈ range (An a + Anf a l), c i * x i - quad (An a + Anf a l + Anb a l) (rp_G a l) c ≤ Y + 1e20 * rpen a l R
    have := D c
    --> this : 2 * ∑ i ∈ range (An a + Anf a l + Anb a l), c i * x i - quad (An a + Anf a l + Anb a l) (fun i j => ∫ (s : ℝ) in Set.Ioi 0, f i s * f j s) c ≤ Y
    rw [sum_range_add _ _ (Anb a l)] at this
    --> this : 2 * (∑ x_1 ∈ range (An a + Anf a l), c x_1 * x x_1 + ∑ x_1 ∈ range (Anb a l), c (An a + Anf a l + x_1) * x (An a + Anf a l + x_1)) - … ≤ Y
    rw [quad_congr eG, quad_add, quad_diagonal, sum_range_add _ _ (Anb a l)]
    --> ⊢ … - (quad (An a + Anf a l + Anb a l) (fun i j => ∫ (s : ℝ) in Set.Ioi 0, f i s * f j s) c + (∑ x ∈ range (An a + Anf a l), (if An a + Anf a l ≤ x then 1e-20 else 0) * c x ^ 2 + ∑ x ∈ range (Anb a l), (if An a + Anf a l ≤ An a + Anf a l + x then 1e-20 else 0) * c (An a + Anf a l + x) ^ 2)) ≤ Y + 1e20 * rpen a l R
    have p1 : 0 ≤ ∑ i ∈ range (An a + Anf a l), (if An a + Anf a l ≤ i then 1e-20 else 0) * c i ^ 2 := by positivity
    have p2 : 0 ≤ 2 * ∑ j ∈ range (Anb a l), c (An a + Anf a l + j) * x (An a + Anf a l + j) + 1e20 * rpen a l R +
        ∑ j ∈ range (Anb a l), (if An a + Anf a l ≤ An a + Anf a l + j then 1e-20 else 0) * c (An a + Anf a l + j) ^ 2 := by
      simp only [rpen, mul_sum, ← sum_add_distrib]
      --> ⊢ 0 ≤ ∑ x_1 ∈ range (Anb a l), (2 * (c (An a + Anf a l + x_1) * x (An a + Anf a l + x_1)) + 1e20 * rfun l (Abe a l x_1 * (2 * ↑l + 3) + Akap a) (-2 * Abe a l x_1 ^ 2) (Abe a l x_1) R ^ 2 + (if An a + Anf a l ≤ An a + Anf a l + x_1 then 1e-20 else 0) * c (An a + Anf a l + x_1) ^ 2)
      refine sum_nonneg fun j hj => ?_
      --> j : ℕ;  hj : j ∈ range (Anb a l)
      --> ⊢ 0 ≤ 2 * (c (An a + Anf a l + j) * x (An a + Anf a l + j)) + 1e20 * rfun l (Abe a l j * (2 * ↑l + 3) + Akap a) (-2 * Abe a l j ^ 2) (Abe a l j) R ^ 2 + (if An a + Anf a l ≤ An a + Anf a l + j then 1e-20 else 0) * c (An a + Anf a l + j) ^ 2
      rw [← x3 j (mem_range.1 hj), if_pos (by omega)]
      --> ⊢ 0 ≤ … + 1e20 * x (An a + Anf a l + j) ^ 2 + 1e-20 * c (An a + Anf a l + j) ^ 2
      linarith [sq_nonneg (c (An a + Anf a l + j) + 1e20 * x (An a + Anf a l + j))]
    linarith
  --> D2 : Dual (An a + Anf a l) (fun i j => rp_G a l i j - ∑ k ∈ range (Anb a l), rp_M a l k i * (rp_G a l (An a + Anf a l + k) j + rp_G a l j (An a + Anf a l + k) - ∑ q ∈ range (Anb a l), rp_G a l (An a + Anf a l + k) (An a + Anf a l + q) * rp_M a l q j)) x (Y + 1e20 * rpen a l R)
  simp only [← rp_H_eq] at D2
  --> D2 : Dual (An a + Anf a l) (fun i j => rp_G a l i j - ∑ x ∈ range (Anb a l), rp_M a l x i * rp_H a l x j) x (Y + 1e20 * rpen a l R)
  obtain ⟨w, hw⟩ : ∃ w : ℕ → ℝ, ∀ k, ∑ j ∈ range (Anf a l), Apsi a l k j * rfun l 1 0 (Afe a l j) R = radtau a * w k :=
    ⟨fun k => _ / radtau a, fun k => (mul_div_cancel₀ _ t0.ne').symm⟩
  let c : ℕ → ℝ := fun i => if i < An a then 1.1 * radW a (i + 1) * x i / radtau a else ∑ k ∈ range (Anf a l), w k * Apsi a l k (i - An a)
  have P1 := quad_nonneg ps c
  --> P1 : 0 ≤ quad (An a + Anf a l) (fun i j => (if i < An a then if i = j then radtau a / (1.1 * radW a (i + 1)) else 0 else if j < An a then 0 else AC a l (i - An a) (j - An a)) - (rp_G a l i j - ∑ k ∈ range (Anb a l), rp_M a l k i * rp_H a l k j)) c
  have P2 := quad_nonneg psi w
  --> P2 : 0 ≤ quad (Anf a l) (fun i j => (if i = j then radtau a else 0) - ∑ p ∈ range (Anf a l), Apsi a l i p * ∑ q ∈ range (Anf a l), AC a l p q * Apsi a l j q) w
  rw [quad_sub] at P1 P2
  --> P1 : 0 ≤ quad (An a + Anf a l) (fun i j => if i < An a then … else …) c - quad (An a + Anf a l) (fun i j => rp_G a l i j - …) c
  --> P2 : 0 ≤ quad (Anf a l) (fun i j => if i = j then radtau a else 0) w - quad (Anf a l) (fun i j => …) w
  rw [quad_diagonal, ← mul_sum] at P2
  --> P2 : 0 ≤ radtau a * ∑ i ∈ range (Anf a l), w i ^ 2 - …
  have D3 := D2 c
  --> D3 : 2 * ∑ i ∈ range (An a + Anf a l), c i * x i - quad (An a + Anf a l) (fun i j => rp_G a l i j - ∑ x ∈ range (Anb a l), rp_M a l x i * rp_H a l x j) c ≤ Y + 1e20 * rpen a l R
  have e0 : rphi a l R = radtau a ^ 2 * ∑ k ∈ range (Anf a l), w k ^ 2 := by simp only [rphi, hw, mul_pow, mul_sum]
  set X := ∑ i ∈ range (An a), 1.1 * radW a (i + 1) * (Ar a (i + 1) * R (Ar a (i + 1))) ^ 2
  --> ⊢ X + rphi a l R ≤ radtau a * (Y + 1e20 * rpen a l R)
  have e1 : ∑ i ∈ range (An a + Anf a l), c i * x i = X / radtau a + radtau a * ∑ k ∈ range (Anf a l), w k ^ 2 := by
    rw [sum_range_add, sum_div]; congr 1
    --> ⊢ ∑ x_1 ∈ range (An a), c x_1 * x x_1 = ∑ i ∈ range (An a), 1.1 * radW a (i + 1) * (Ar a (i + 1) * R (Ar a (i + 1))) ^ 2 / radtau a
    · exact sum_congr rfl fun i hi => by simp only [c, if_pos (mem_range.1 hi), x1 i (mem_range.1 hi)]; /-> i : ℕ;  hi : i ∈ range (An a)  ⊢ 1.1 * radW a (i + 1) * (Ar a (i + 1) * R (Ar a (i + 1))) / radtau a * (Ar a (i + 1) * R (Ar a (i + 1))) = … -/ ring
    --> ⊢ ∑ x_1 ∈ range (Anf a l), c (An a + x_1) * x (An a + x_1) = radtau a * ∑ k ∈ range (Anf a l), w k ^ 2
    · simp only [c, add_lt_iff_neg_left, not_lt_zero, if_false, Nat.add_sub_cancel_left, sum_mul, mul_sum]
      --> ⊢ ∑ x_1 ∈ range (Anf a l), ∑ i ∈ range (Anf a l), w i * Apsi a l i x_1 * x (An a + x_1) = ∑ i ∈ range (Anf a l), radtau a * w i ^ 2
      rw [sum_comm]; refine sum_congr rfl fun k _ => ?_
      --> k : ℕ;  x✝ : k ∈ range (Anf a l)
      --> ⊢ ∑ x_1 ∈ range (Anf a l), w k * Apsi a l k x_1 * x (An a + x_1) = radtau a * w k ^ 2
      rw [sq, ← mul_assoc, ← hw, sum_mul]
      --> ⊢ … = ∑ i ∈ range (Anf a l), Apsi a l k i * rfun l 1 0 (Afe a l i) R * w k
      exact sum_congr rfl fun j hj => by rw [x2 j (mem_range.1 hj)]; /-> j : ℕ;  hj : j ∈ range (Anf a l)  ⊢ w k * Apsi a l k j * rfun l 1 0 (Afe a l j) R = Apsi a l k j * rfun l 1 0 (Afe a l j) R * w k -/ ring
  have e2 : quad (An a + Anf a l) (fun i j => if i < An a then (if i = j then radtau a / (1.1 * radW a (i + 1)) else 0) else if j < An a then 0 else AC a l (i - An a) (j - An a)) c
      = X / radtau a + quad (Anf a l) (AC a l) fun i => ∑ k ∈ range (Anf a l), w k * Apsi a l k i := by
    rw [quad, sum_range_add, sum_div]; congr 1
    --> ⊢ ∑ x ∈ range (An a), ∑ j ∈ range (An a + Anf a l), (c x * if x < An a then if x = j then radtau a / (1.1 * radW a (x + 1)) else 0 else if j < An a then 0 else AC a l (x - An a) (j - An a)) * c j = ∑ i ∈ range (An a), 1.1 * radW a (i + 1) * (Ar a (i + 1) * R (Ar a (i + 1))) ^ 2 / radtau a
    · refine sum_congr rfl fun i hi => ?_
      --> i : ℕ;  hi : i ∈ range (An a)
      --> ⊢ ∑ j ∈ range (An a + Anf a l), (c i * if i < An a then if i = j then radtau a / (1.1 * radW a (i + 1)) else 0 else if j < An a then 0 else AC a l (i - An a) (j - An a)) * c j = …
      have hi := mem_range.1 hi
      --> hi : i < An a
      simp only [if_pos hi, mul_ite, ite_mul, mul_zero, zero_mul, sum_ite_eq, if_pos (mem_range.2 (show i < An a + Anf a l by omega))]
      --> ⊢ c i * (radtau a / (1.1 * radW a (i + 1))) * c i = …
      simp only [c, if_pos hi, x1 i hi]
      --> ⊢ 1.1 * radW a (i + 1) * (Ar a (i + 1) * R (Ar a (i + 1))) / radtau a * (radtau a / (1.1 * radW a (i + 1))) * (1.1 * radW a (i + 1) * (Ar a (i + 1) * R (Ar a (i + 1))) / radtau a) = …
      by_cases z : radW a (i + 1) = 0
      --> z : radW a (i + 1) = 0
      · simp [z]
      --> z : ¬radW a (i + 1) = 0
      · field_simp
    --> ⊢ ∑ x ∈ range (Anf a l), ∑ j ∈ range (An a + Anf a l), (c (An a + x) * if An a + x < An a then if An a + x = j then radtau a / (1.1 * radW a (An a + x + 1)) else 0 else if j < An a then 0 else AC a l (An a + x - An a) (j - An a)) * c j = …
    · refine sum_congr rfl fun i _ => ?_
      --> i : ℕ;  x✝ : i ∈ range (Anf a l)
      --> ⊢ ∑ j ∈ range (An a + Anf a l), (c (An a + i) * if An a + i < An a then if An a + i = j then radtau a / (1.1 * radW a (An a + i + 1)) else 0 else if j < An a then 0 else AC a l (An a + i - An a) (j - An a)) * c j = ∑ j ∈ range (Anf a l), (fun i => …) i * AC a l i j * (fun i => ∑ k ∈ range (Anf a l), w k * Apsi a l k i) j
      rw [sum_range_add, sum_eq_zero fun j hj => by simp [mem_range.1 hj]]; /-> ⊢ 0 + ∑ x ∈ range (Anf a l), (c (An a + i) * if An a + i < An a then if An a + i = An a + x then … else 0 else if An a + x < An a then 0 else AC a l (An a + i - An a) (An a + x - An a)) * c (An a + x) = … -/ simp [c]
  rw [quad_conj] at e2
  --> e2 : … = X / radtau a + ∑ a_1 ∈ range (Anf a l), ∑ b ∈ range (Anf a l), (w a_1 * ∑ i ∈ range (Anf a l), ∑ j ∈ range (Anf a l), Apsi a l a_1 i * AC a l i j * Apsi a l b j) * w b
  have e3 : ∀ i j, ∑ p ∈ range (Anf a l), Apsi a l i p * ∑ q ∈ range (Anf a l), AC a l p q * Apsi a l j q = ∑ p ∈ range (Anf a l), ∑ q ∈ range (Anf a l), Apsi a l i p * AC a l p q * Apsi a l j q :=
    fun _ _ => by simp only [mul_sum, mul_assoc]
  simp only [quad, e3] at P2
  --> P2 : 0 ≤ … - ∑ x ∈ range (Anf a l), ∑ x_1 ∈ range (Anf a l), (w x * ∑ p ∈ range (Anf a l), ∑ q ∈ range (Anf a l), Apsi a l x p * AC a l p q * Apsi a l x_1 q) * w x_1
  have F : X / radtau a + radtau a * ∑ k ∈ range (Anf a l), w k ^ 2 ≤ Y + 1e20 * rpen a l R := by linarith
  refine le_of_eq_of_le ?_ (mul_le_mul_of_nonneg_left F t0.le)
  --> ⊢ X + rphi a l R = radtau a * (X / radtau a + radtau a * ∑ k ∈ range (Anf a l), w k ^ 2)
  rw [e0]; /-> ⊢ X + radtau a ^ 2 * ∑ k ∈ range (Anf a l), w k ^ 2 = … -/ field_simp

theorem rad_one (h : atomok a) (hR : Test R) (hl : l < 5) :
    rphi a l R - radtau a * 1e20 * rpen a l R ≤ radialEnergy (fun _ => Ath a) (fun r => -(1 + 1 / As a) * Lev (AW a) (r ^ 2)) l R := by
  have := test_deriv hR
  --> this : Test (deriv R)
  have iw : Integrable fun s => Lev (AW a) (s ^ 2) * (s * R s) ^ 2 := Test.integrable_mul (g := fun s => (s * R s) ^ 2) (by fun_prop) (by fun_prop)
  have e : radialEnergy (fun _ => Ath a) (fun r => -(1 + 1 / As a) * Lev (AW a) (r ^ 2)) l R =
      Ath a / 2 * (∫ s in Set.Ioi 0, ry l R s ^ 2) - (1 + 1 / As a) * ∫ s in Set.Ioi 0, Lev (AW a) (s ^ 2) * (s * R s) ^ 2 := by
    rw [ry_sq hR, ← integral_const_mul, ← integral_const_mul, ← integral_sub (Integrable.integrableOn (by fun_prop)) (iw.const_mul _).integrableOn, radialEnergy]
    --> ⊢ ∫ (r : ℝ) in Set.Ioi 0, Ath a * ((r ^ 2 * deriv R r ^ 2 + ↑l * (↑l + 1) * R r ^ 2) / 2) + r ^ 2 * (-(1 + 1 / As a) * Lev (AW a) (r ^ 2)) * R r ^ 2 = ∫ (a_1 : ℝ) in Set.Ioi 0, Ath a / 2 * (a_1 ^ 2 * deriv R a_1 ^ 2 + ↑l * (↑l + 1) * R a_1 ^ 2) - (1 + 1 / As a) * (Lev (AW a) (a_1 ^ 2) * (a_1 * R a_1) ^ 2)
    congr 1; ext s; /-> s : ℝ  ⊢ Ath a * ((s ^ 2 * deriv R s ^ 2 + ↑l * (↑l + 1) * R s ^ 2) / 2) + s ^ 2 * (-(1 + 1 / As a) * Lev (AW a) (s ^ 2)) * R s ^ 2 = Ath a / 2 * (s ^ 2 * deriv R s ^ 2 + ↑l * (↑l + 1) * R s ^ 2) - (1 + 1 / As a) * (Lev (AW a) (s ^ 2) * (s * R s) ^ 2) -/ ring
  --> e : radialEnergy (fun x => Ath a) (fun r => -(1 + 1 / As a) * Lev (AW a) (r ^ 2)) l R = (Ath a / 2 * ∫ (s : ℝ) in Set.Ioi 0, ry l R s ^ 2) - (1 + 1 / As a) * ∫ (s : ℝ) in Set.Ioi 0, Lev (AW a) (s ^ 2) * (s * R s) ^ 2
  linarith [rad_W h hR l, rad_dual h hR hl]
end LB
end
end

-- Module LHarm
section
noncomputable section
namespace LB
open QM Numerics Real Finset
def ym (t : ℕ) : ℤ := t - yl t * yl t - yl t
lemma ym_mem : ∀ t < 16, ym t ∈ Icc (-(yl t) : ℤ) (yl t) := by
  simp only [mem_Icc]; unfold ym yl; /-> ⊢ ∀ t < 16, -↑(3333333222221110 / 10 ^ t % 10) ≤ ↑t - ↑(3333333222221110 / 10 ^ t % 10) * ↑(3333333222221110 / 10 ^ t % 10) - ↑(3333333222221110 / 10 ^ t % 10) ∧ ↑t - ↑(3333333222221110 / 10 ^ t % 10) * ↑(3333333222221110 / 10 ^ t % 10) - ↑(3333333222221110 / 10 ^ t % 10) ≤ ↑(3333333222221110 / 10 ^ t % 10) -/ decide +kernel
lemma yl_lt : ∀ t < 16, yl t < 4 := by unfold yl; /-> ⊢ ∀ t < 16, 3333333222221110 / 10 ^ t % 10 < 4 -/ decide +kernel
lemma yn_pos (t : ℕ) : 0 < yn t := by
  unfold yn; refine div_pos (Nat.cast_pos.2 ?_) (by positivity); /-> ⊢ 0 < if t = 0 then 8 else if t = 1 then 24 else if t = 2 then 24 else if t = 3 then 24 else if t = 4 then 120 else if t = 5 then 120 else if t = 6 then 10 else if t = 7 then 120 else if t = 8 then 30 else if t = 9 then 35 else if t = 10 then 840 else if t = 11 then 21 else if t = 12 then 14 else if t = 13 then 21 else if t = 14 then 210 else 35 -/ positivity
lemma sum_lm (F : ℕ → ℤ → ℝ) : ∑ l ∈ range 4, ∑ m ∈ Icc (-l : ℤ) l, F l m = ∑ t ∈ range 16, F (yl t) (ym t) := by
  have e1 : Icc (-1 : ℤ) 1 = {-1, 0, 1} := by decide
  have e2 : Icc (-2 : ℤ) 2 = {-2, -1, 0, 1, 2} := by decide
  have e3 : Icc (-3 : ℤ) 3 = {-3, -2, -1, 0, 1, 2, 3} := by decide
  simp [sum_range_succ, ym, yl, e1, e2, e3]; /-> ⊢ F 0 0 + (F 1 (-1) + (F 1 0 + F 1 1)) + (F 2 (-2) + (F 2 (-1) + (F 2 0 + (F 2 1 + F 2 2)))) + (F 3 (-3) + (F 3 (-2) + (F 3 (-1) + (F 3 0 + (F 3 1 + (F 3 2 + F 3 3)))))) = F 0 0 + F 1 (-1) + F 1 0 + F 1 1 + F 2 (-2) + F 2 (-1) + F 2 0 + F 2 1 + F 2 2 + F 3 (-3) + F 3 (-2) + F 3 (-1) + F 3 0 + F 3 1 + F 3 2 + F 3 3 -/ ring
lemma norm3 (x : Space) : ‖x‖ ^ 2 = x 0 ^ 2 + x 1 ^ 2 + x 2 ^ 2 := by
  simp [EuclideanSpace.norm_sq_eq, Fin.sum_univ_three]
lemma harm_eq {t : ℕ} (ht : t < 16) (x : Space) : solidHarmonic (yl t) (ym t) x = √(yn t) * YP t x := by
  have key : ∀ c A B P Q : ℝ, 0 ≤ c → B = A * c ^ 2 → P = c * Q → √A * P = √B * Q := by
    rintro c A _ _ Q hc rfl rfl; rw [sqrt_mul' _ (sq_nonneg c), sqrt_sq hc]; /-> c A Q : ℝ;  hc : 0 ≤ c  ⊢ √A * (c * Q) = √A * c * Q -/ ring
  have := pi_pos
  --> this : 0 < π
  refine key (([1, 1, 1, 1, 6, 3, 1/2, 3, 3, 15, 30, 3/2, 1/2, 3/2, 15, 15] : List ℝ).getD t 0) _ _ _ _ ?_ ?_ ?_
  --> ⊢ 0 ≤ [1, 1, 1, 1, 6, 3, 1 / 2, 3, 3, 15, 30, 3 / 2, 1 / 2, 3 / 2, 15, 15].getD t 0
  · interval_cases t <;> norm_num
  --> ⊢ yn t = (2 * ↑(yl t) + 1) * ↑(yl t - (ym t).natAbs).factorial / ((if ym t = 0 then 4 else 2) * π * ↑(yl t + (ym t).natAbs).factorial) * [1, 1, 1, 1, 6, 3, 1 / 2, 3, 3, 15, 30, 3 / 2, 1 / 2, 3 / 2, 15, 15].getD t 0 ^ 2
  · interval_cases t <;> norm_num [yn, ym, yl, Nat.factorial] <;> field_simp <;> norm_num
  --> ⊢ legendreFactor (ym t).natAbs (x.ofLp 2) (‖x‖ ^ 2) (yl t - (ym t).natAbs) * ((if 0 ≤ ym t then 1 else -Complex.I) * (↑(x.ofLp 0) + ↑(x.ofLp 1) * Complex.I) ^ (ym t).natAbs).re = [1, 1, 1, 1, 6, 3, 1 / 2, 3, 3, 15, 30, 3 / 2, 1 / 2, 3 / 2, 15, 15].getD t 0 * YP t x
  · rw [norm3]
    --> ⊢ legendreFactor (ym t).natAbs (x.ofLp 2) (x.ofLp 0 ^ 2 + x.ofLp 1 ^ 2 + x.ofLp 2 ^ 2) (yl t - (ym t).natAbs) * … = …
    interval_cases t <;> norm_num [ym, yl, YP, yk, yc, yp, Fin.prod_univ_three, sum_range_succ, legendreFactor, prod_range_succ] <;> (try simp [pow_succ]) <;> ring
def KY (t : ℕ) (A B a : ℝ) (c x : Space) : ℝ := (A + B * ‖x - c‖ ^ 2) * YG t a c x
lemma KY_trial (t A B) {a : ℝ} (ha : 0 < a) (c) : Trial (KY t A B a c) := by have := YG_trial t ha c; unfold KY; /-> this : Trial (YG t a c)  ⊢ Trial fun x => (A + B * ‖x - c‖ ^ 2) * YG t a c x -/ fun_prop
lemma pd_comb {ι : Type*} (s : Finset ι) (c : ι → ℝ) (o) (a C : ι → Fin 3 → ℝ) (p : ι → Fin 3 → ℕ) (k : Fin 3) :
    pd (unit k) (fun x => ∑ i ∈ s, c i * CG o (a i) (C i) (p i) x) = fun x => ∑ i ∈ s, c i * CG (fun d => if d = k then o d + 1 else o d) ((a : ι → Fin 3 → ℝ) i) ((C : ι → Fin 3 → ℝ) i) ((p : ι → Fin 3 → ℕ) i) x := by
  ext x; /-> x : Space  ⊢ pd (unit k) (fun x => …) x = … -/ simp (disch := fun_prop) only [pd_sum, pd_const_mul, CG_pd]
lemma YG_lap {t : ℕ} (ht : t < 16) (a : ℝ) (c x : Space) : lap (YG t a c) x = (4 * a ^ 2 * ‖x - c‖ ^ 2 - 2 * a * (2 * yl t + 3)) * YG t a c x := by
  unfold lap YG
  --> ⊢ ∑ k, pd (unit k) (pd (unit k) fun x => ∑ k ∈ range (yk t), yc t k * CG (fun x => 0) (fun x => a) (fun d => c.ofLp d) (fun d => yp t k ↑d) x) x = … * ∑ k ∈ range (yk t), yc t k * CG (fun x => 0) (fun x => a) (fun d => c.ofLp d) (fun d => yp t k ↑d) x
  simp only [pd_comb]
  --> ⊢ ∑ x_1, ∑ i ∈ range (yk t), yc t i * CG (fun d => if d = x_1 then (if d = x_1 then 0 + 1 else 0) + 1 else if d = x_1 then 0 + 1 else 0) (fun x => a) (fun d => c.ofLp d) (fun d => yp t i ↑d) x = … * ∑ x_1 ∈ range (yk t), yc t x_1 * CG (fun x => 0) (fun x => a) (fun d => c.ofLp d) (fun d => yp t x_1 ↑d) x
  simp only [norm3, CG, Fin.prod_univ_three, Fin.sum_univ_three, PiLp.sub_apply]
  simp only [Fin.isValue, Fin.reduceEq, if_true, if_false, gd]
  generalize exp (-a * (x 0 - c 0) ^ 2) = E0; generalize exp (-a * (x 1 - c 1) ^ 2) = E1; generalize exp (-a * (x 2 - c 2) ^ 2) = E2
  --> E0 E1 E2 : ℝ  ⊢ (long)
  generalize x 0 - c 0 = X; generalize x 1 - c 1 = Y; generalize x 2 - c 2 = Z
  --> X Y Z : ℝ  ⊢ (long)
  interval_cases t <;> simp only [yk, Nat.reducePow, Nat.reduceDiv, Nat.reduceMod, sum_range_succ, sum_range_zero] <;> norm_num [yl, yc, yp] <;> ring
lemma KK_lap {f u : Space → ℝ} (κ : ℝ) (hf : Trial f) (h1 : ∀ k, Trial (pd (unit k) f)) (hu : Trial u) :
    KK κ f u = ip (fun x => κ * f x - lap f x / 2) u := by
  simp only [KK, kin, pot_one, ip, fun k => by_parts (h1 k).tempered hu, lap, sub_mul, div_mul_eq_mul_div, sum_mul, mul_assoc]
  --> ⊢ (∑ x, -∫ (x_1 : Space), pd (unit x) (pd (unit x) f) x_1 * u x_1) / 2 + κ * ∫ (x : Space), f x * u x = ∫ (x : Space), κ * (f x * u x) - (∑ i, pd (unit i) (pd (unit i) f) x * u x) / 2
  have i : ∀ k ∈ univ, Integrable fun x => pd (unit k) (pd (unit k) f) x * u x := fun k _ => by have := h1 k; /-> k : Fin 3;  x✝ : k ∈ univ;  this : Trial (pd (unit k) f)  ⊢ Integrable (fun x => pd (unit k) (pd (unit k) f) x * u x) volume -/ fun_prop
  rw [integral_sub (by fun_prop) ((integrable_finsetSum _ i).div_const _), integral_div, integral_finsetSum _ i, integral_const_mul, sum_neg_distrib]; /-> ⊢ (-∑ x, …) / 2 + κ * ∫ (x : Space), f x * u x = κ * ∫ (a : Space), f a * u a ∂volume - (∑ i, ∫ (a : Space), pd (unit i) (pd (unit i) f) a * u a ∂volume) / 2 -/ ring
lemma YG_KK {t : ℕ} (ht : t < 16) {a : ℝ} (ha : 0 < a) (κ : ℝ) (c : Space) {u : Space → ℝ} (hu : Trial u) :
    KK κ (YG t a c) u = ip (KY t (a * (2 * yl t + 3) + κ) (-2 * a ^ 2) a c) u := by
  rw [KK_lap κ (YG_trial t ha c) (fun k => ?_) hu]
  --> ⊢ ip (fun x => κ * YG t a c x - lap (YG t a c) x / 2) u = …
  · congr 1; ext x; rw [YG_lap ht, KY]; /-> x : Space  ⊢ κ * YG t a c x - (4 * a ^ 2 * ‖x - c‖ ^ 2 - 2 * a * (2 * ↑(yl t) + 3)) * YG t a c x / 2 = (a * (2 * ↑(yl t) + 3) + κ + -2 * a ^ 2 * ‖x - c‖ ^ 2) * YG t a c x -/ ring
  --> k : Fin 3  ⊢ Trial (pd (unit k) (YG t a c))
  · unfold YG; rw [pd_comb]; /-> ⊢ Trial fun x => ∑ i ∈ range (yk t), yc t i * CG (fun d => if d = k then 0 + 1 else 0) (fun x => a) (fun d => c.ofLp d) (fun d => yp t i ↑d) x -/ exact Trial.sum _ fun k _ => (CG_trial _ (fun _ => ha) _ _).const_mul _
end LB
end
end

-- Module LRad
section
noncomputable section
namespace LB
open QM Numerics Real Finset Filter Topology

lemma rfun_wave {t : ℕ} (ht : t < 16) (A B : ℝ) {G : ℝ} (hG : 0 < G) (c : Space) {u : Space → ℝ} (hu : Test u) :
    rfun (yl t) A B G (partialWave c (yl t) (ym t) u) = √(yn t) * ip (KY t A B G c) u := by
  have e : ∀ x, timesHarmonic (fun s => s ^ yl t * ((A + B * s ^ 2) * exp (-G * s ^ 2))) (yl t) (ym t) (x - c) * u x = √(yn t) * (KY t A B G c x * u x) := fun x => by
    --> x : Space
    --> ⊢ timesHarmonic (fun s => s ^ yl t * ((A + B * s ^ 2) * rexp (-G * s ^ 2))) (yl t) (ym t) (x - c) * u x = √(yn t) * (KY t A B G c x * u x)
    rw [timesHarmonic_pow_mul (ym_mem t ht), harm_eq ht, KY, YG_eq]; /-> ⊢ (A + B * ‖x - c‖ ^ 2) * rexp (-G * ‖x - c‖ ^ 2) * (√(yn t) * YP t (x - c)) * u x = √(yn t) * ((A + B * ‖x - c‖ ^ 2) * (YP t (x - c) * rexp (-G * ‖x - c‖ ^ 2)) * u x) -/ ring
  have k := KY_trial t A B hG c
  --> k : Trial (KY t A B G c)
  rw [ip, ← integral_const_mul]; simp only [← e]
  --> ⊢ … = ∫ (a : Space), timesHarmonic (fun s => s ^ yl t * ((A + B * s ^ 2) * rexp (-G * s ^ 2))) (yl t) (ym t) (a - c) * u a
  exact (integral_timesHarmonic_mul c (by simp only [e]; fun_prop)).symm
section
variable {F : ℕ → Space → ℝ} {u w : Space → ℝ}
lemma lim_ip (h : Approximates F u) (hw : Weight w) : Tendsto (fun n => ip w (F n)) atTop (𝓝 (ip w u)) := h.value.integral_mul hw
lemma lim_pot (h : Approximates F u) (hw : Weight w) : Tendsto (fun n => pot w (F n) (F n)) atTop (𝓝 (pot w u u)) := (h.value.mul h.value).integral_mul hw
lemma lim_TT (h : Approximates F u) : Tendsto (fun n => TT (F n)) atTop (𝓝 (TT u)) := by
  simp only [← kin_one h.trial, fun n => (kin_one (h.test n).trial).symm]
  --> ⊢ Tendsto (fun n => kin (fun x => 1) (F n) (F n)) atTop (𝓝 (kin (fun x => 1) u u))
  exact (tendsto_finsetSum _ fun k _ => ((h.slope _).mul (h.slope _)).integral_mul (by fun_prop)).div_const 2
end
def APsi (a : ℕ) (c : Space) (r : Space → ℝ) : ℝ :=
  ∑ t ∈ range 16, yn t * ∑ k ∈ range (Anf a (yl t)), (∑ j ∈ range (Anf a (yl t)), Apsi a (yl t) k j * ip (YG t (Afe a (yl t) j) c) r) ^ 2
lemma atom_fe {a t j : ℕ} (h : atomok a) (ht : t < 16) (hj : j < Anf a (yl t)) : 0 < Afe a (yl t) j :=
  (h.2.2.2 _ (by have := yl_lt t ht; omega)).1.1 j hj
lemma atom_be {a t j : ℕ} (h : atomok a) (ht : t < 16) (hj : j < Anb a (yl t)) : 0 < Abe a (yl t) j :=
  (h.2.2.2 _ (by have := yl_lt t ht; omega)).1.2.1 j hj
theorem atom_rad {a : ℕ} (h : atomok a) (c : Space) {r : Space → ℝ} (hr : Trial r)
    (o : ∀ t < 16, ∀ j < Anb a (yl t), KK (Akap a) (YG t (Abe a (yl t) j) c) r = 0) :
    (1 + 1 / As a) * pot (fun x => Lev (AW a) (‖x - c‖ ^ 2)) r r + APsi a c r ≤ Ath a * TT r := by
  have b := atom_b h
  --> b : AB a
  have sW := Lev_slow0 b.W c
  --> sW : Slow fun x => Lev (AW a) (‖x - c‖ ^ 2)
  let pen : (Space → ℝ) → ℝ := fun u => ∑ t ∈ range 16, ∑ j ∈ range (Anb a (yl t)),
    (√(yn t) * ip (KY t (Abe a (yl t) j * (2 * yl t + 3) + Akap a) (-2 * Abe a (yl t) j ^ 2) (Abe a (yl t) j) c) u) ^ 2
  have T : ∀ u, Test u → APsi a c u - radtau a * 1e20 * pen u ≤ Ath a * TT u + -(1 + 1 / As a) * pot (fun x => Lev (AW a) (‖x - c‖ ^ 2)) u u := by
    intro u hu
    --> u : Space → ℝ;  hu : Test u
    have S := sum_radialEnergy_le (w := fun _ => Ath a) (v := fun r => -(1 + 1 / As a) * Lev (AW a) (r ^ 2)) c 4 hu (fun _ _ => b.th)
      (Continuous.locallyIntegrable (by fun_prop)) (Continuous.locallyIntegrable (by fun_prop)) (by fun_prop) (Continuous.measurable (by fun_prop))
      fun R hR => le_trans (by simp only [rpen, b.b4, sum_range_zero, mul_zero, sub_zero, rphi]; positivity) (rad_one h hR (by norm_num))
    --> S : ∑ l ∈ range 4, ∑ m ∈ Icc (-↑l) ↑l, radialEnergy (fun x => Ath a) (fun r => -(1 + 1 / As a) * Lev (AW a) (r ^ 2)) l (partialWave c l m u) ≤ ∫ (x : Space), Ath a * (gradSq u x / 2) + -(1 + 1 / As a) * Lev (AW a) (‖x - c‖ ^ 2) * u x ^ 2
    rw [sum_lm] at S
    --> S : ∑ t ∈ range 16, radialEnergy (fun x => Ath a) … (yl t) (partialWave c (yl t) (ym t) u) ≤ …
    refine le_trans ?_ (S.trans_eq ?_)
    --> ⊢ … ≤ ∑ t ∈ range 16, radialEnergy (fun x => Ath a) (fun r => -(1 + 1 / As a) * Lev (AW a) (r ^ 2)) (yl t) (partialWave c (yl t) (ym t) u)
    · simp only [pen]; rw [APsi, mul_sum, ← sum_sub_distrib]
      --> ⊢ ∑ x ∈ range 16, (yn x * ∑ k ∈ range (Anf a (yl x)), (∑ j ∈ range (Anf a (yl x)), Apsi a (yl x) k j * ip (YG x (Afe a (yl x) j) c) u) ^ 2 - radtau a * 1e20 * ∑ j ∈ range (Anb a (yl x)), (√(yn x) * ip (KY x (Abe a (yl x) j * (2 * ↑(yl x) + 3) + Akap a) (-2 * Abe a (yl x) j ^ 2) (Abe a (yl x) j) c) u) ^ 2) ≤ …
      refine sum_le_sum fun t ht => ?_
      --> t : ℕ;  ht : t ∈ range 16
      --> ⊢ yn t * ∑ k ∈ range (Anf a (yl t)), (∑ j ∈ range (Anf a (yl t)), Apsi a (yl t) k j * ip (YG t (Afe a (yl t) j) c) u) ^ 2 - radtau a * 1e20 * ∑ j ∈ range (Anb a (yl t)), (√(yn t) * ip (KY t (Abe a (yl t) j * (2 * ↑(yl t) + 3) + Akap a) (-2 * Abe a (yl t) j ^ 2) (Abe a (yl t) j) c) u) ^ 2 ≤ …
      have ht := mem_range.1 ht
      --> ht : t < 16
      refine le_of_eq_of_le ?_ (rad_one h (test_partialWave hu ..) (by have := yl_lt t ht; /-> this : yl t < 4  ⊢ yl t < 5 -/ omega))
      --> ⊢ … = rphi a (yl t) (partialWave c (yl t) (ym t) u) - radtau a * 1e20 * rpen a (yl t) (partialWave c (yl t) (ym t) u)
      congr 1
      --> ⊢ yn t * ∑ k ∈ range (Anf a (yl t)), (∑ j ∈ range (Anf a (yl t)), Apsi a (yl t) k j * ip (YG t (Afe a (yl t) j) c) u) ^ 2 = rphi a (yl t) (partialWave c (yl t) (ym t) u)
      · rw [mul_sum]; refine sum_congr rfl fun k _ => ?_
        --> k : ℕ;  x✝ : k ∈ range (Anf a (yl t))
        --> ⊢ yn t * … = (∑ j ∈ range (Anf a (yl t)), Apsi a (yl t) k j * rfun (yl t) 1 0 (Afe a (yl t) j) (partialWave c (yl t) (ym t) u)) ^ 2
        rw [← sq_sqrt (yn_pos t).le, ← mul_pow, mul_sum]; congr 1
        --> ⊢ ∑ i ∈ range (Anf a (yl t)), √(yn t) * (Apsi a (yl t) k i * ip (YG t (Afe a (yl t) i) c) u) = ∑ j ∈ range (Anf a (yl t)), …
        refine sum_congr rfl fun j hj => ?_
        --> j : ℕ;  hj : j ∈ range (Anf a (yl t))
        --> ⊢ √(yn t) * (Apsi a (yl t) k j * ip (YG t (Afe a (yl t) j) c) u) = …
        rw [rfun_wave ht _ _ (atom_fe h ht (mem_range.1 hj)) c hu]; simp [ip, KY]; /-> ⊢ √(yn t) * (Apsi a (yl t) k j * ∫ (x : Space), YG t (Afe a (yl t) j) c x * u x) = Apsi a (yl t) k j * (√(yn t) * ∫ (x : Space), YG t (Afe a (yl t) j) c x * u x) -/ ring
      --> ⊢ radtau a * 1e20 * ∑ j ∈ range (Anb a (yl t)), (√(yn t) * ip (KY t (Abe a (yl t) j * (2 * ↑(yl t) + 3) + Akap a) (-2 * Abe a (yl t) j ^ 2) (Abe a (yl t) j) c) u) ^ 2 = radtau a * 1e20 * rpen a (yl t) (partialWave c (yl t) (ym t) u)
      · congr 1; /-> ⊢ ∑ j ∈ range (Anb a (yl t)), (√(yn t) * ip (KY t (Abe a (yl t) j * (2 * ↑(yl t) + 3) + Akap a) (-2 * Abe a (yl t) j ^ 2) (Abe a (yl t) j) c) u) ^ 2 = rpen a (yl t) (partialWave c (yl t) (ym t) u) -/ exact sum_congr rfl fun j hj => by rw [rfun_wave ht _ _ (atom_be h ht (mem_range.1 hj)) c hu]
    --> ⊢ ∫ (x : Space), Ath a * (gradSq u x / 2) + -(1 + 1 / As a) * Lev (AW a) (‖x - c‖ ^ 2) * u x ^ 2 = …
    · simp only [mul_assoc, sq (u _)]
      --> ⊢ ∫ (x : Space), Ath a * (gradSq u x / 2) + -(1 + 1 / As a) * (Lev (AW a) (‖x - c‖ ^ 2) * (u x * u x)) = …
      rw [integral_add (by fun_prop) ((sW.weight.mul_rapid (g := fun x => u x * u x) (by fun_prop)).integrable.const_mul _), integral_const_mul, integral_const_mul, integral_div]; /-> ⊢ Ath a * ((∫ (a : Space), gradSq u a) / 2) + -(1 + 1 / As a) * ∫ (a_1 : Space), Lev (AW a) (‖a_1 - c‖ ^ 2) * (u a_1 * u a_1) = … -/ rfl
  obtain ⟨F, hF⟩ := hr.exists_approximates
  --> F : ℕ → Space → ℝ;  hF : Approximates F r
  have l1 : Tendsto (fun n => APsi a c (F n)) atTop (𝓝 (APsi a c r)) :=
    tendsto_finsetSum _ fun t ht => (tendsto_finsetSum _ fun k _ => (tendsto_finsetSum _ fun j hj =>
      (lim_ip hF (YG_trial t (atom_fe h (mem_range.1 ht) (mem_range.1 hj)) c).weight).const_mul _).pow 2).const_mul _
  have l2 : Tendsto (fun n => pen (F n)) atTop (𝓝 (pen r)) :=
    tendsto_finsetSum _ fun t ht => tendsto_finsetSum _ fun j hj =>
      ((lim_ip hF (KY_trial t _ _ (atom_be h (mem_range.1 ht) (mem_range.1 hj)) c).weight).const_mul _).pow 2
  have z : pen r = 0 := sum_eq_zero fun t ht => sum_eq_zero fun j hj => by
    --> t : ℕ;  ht : t ∈ range 16;  j : ℕ;  hj : j ∈ range (Anb a (yl t))
    --> ⊢ (√(yn t) * ip (KY t (Abe a (yl t) j * (2 * ↑(yl t) + 3) + Akap a) (-2 * Abe a (yl t) j ^ 2) (Abe a (yl t) j) c) r) ^ 2 = 0
    rw [← YG_KK (mem_range.1 ht) (atom_be h (mem_range.1 ht) (mem_range.1 hj)) _ _ hr, o t (mem_range.1 ht) j (mem_range.1 hj)]; /-> ⊢ (√(yn t) * 0) ^ 2 = 0 -/ simp
  have := le_of_tendsto_of_tendsto' (l1.sub (l2.const_mul _)) (((lim_TT hF).const_mul _).add ((lim_pot hF sW.weight).const_mul _)) fun n => T _ (hF.test n)
  --> this : APsi a c r - radtau a * 1e20 * pen r ≤ Ath a * TT r + -(1 + 1 / As a) * pot (fun x => Lev (AW a) (‖x - c‖ ^ 2)) r r
  rw [z] at this; /-> this : APsi a c r - radtau a * 1e20 * 0 ≤ … -/ linarith

-- Left out here: 13 repetitive declarations (Facts, gbessel, gside, …, gm_OO_eq).
end LB
end
theorem NGroup.facts (h : NGroup.Facts) : Numerics.GroupFact0 := h.1
end

-- Module LGroup
section
noncomputable section
namespace LB
open QM Numerics Real Finset MeasureTheory

def Eorb (c : ℕ) (P : Space) (p : ℕ) : Space → ℝ := YG (Et c p) (Ee c p) (zp P (Ez c p))
def oform (c : ℕ) (P : Space) (u : Space → ℝ) : ℝ := quad (En c) (Eo c) fun p => ip (Eorb c P p) u
def Wa (a : ℕ) (c : Space) (u v : Space → ℝ) : ℝ := pot (fun x => Lev (AW a) (‖x - c‖ ^ 2)) u v
def gfun (g : ℕ) (P : Space) (i : ℕ) : Space → ℝ := YG (Gt g i) (Ge g i) (zp P (Gz g i))
def gf (g : ℕ) (P : Space) (j : ℕ) (u : Space → ℝ) : ℝ := ∑ k ∈ range (Glen g j), Gf g j k * ip (gfun g P (Gst g j + k)) u
def gform (g : ℕ) (P : Space) (u v : Space → ℝ) : ℝ :=
  ∑ j ∈ range (Gnf g), Gsg g j * (gf g P j u * gf g P j v) - ∑ a ∈ range 2, (1 + As (Ga g a)) * Wa (Ga g a) (zp P (gz g a)) u v
def gq (g : ℕ) (P : Space) (u : Space → ℝ) : ℝ :=
  ∑ a ∈ range 2, (oform (Gc g a) (zp P (gz g a)) u - Wa (Ga g a) (zp P (gz g a)) u u)
def Orth (a : ℕ) (c : Space) (r : Space → ℝ) : Prop := ∀ t < 16, ∀ j < Anb a (yl t), KK (Akap a) (YG t (Abe a (yl t) j) c) r = 0

lemma zp_zp (P : Space) (a b : ℝ) : zp (zp P a) b = zp P (a + b) := by simp only [zp, add_smul, add_assoc]
lemma pot_comm (w f g) : pot w f g = pot w g f := by simp only [pot, mul_comm (f _)]
lemma pot_int {w f g : Space → ℝ} (hw : Weight w) (hf : Rapid f) (hg : Rapid g) : Integrable fun x => w x * (f x * g x) :=
  (hw.mul_rapid (show Rapid fun x => f x * g x by fun_prop)).integrable
lemma ip_int {f g : Space → ℝ} (hf : Rapid f) (hg : Rapid g) : Integrable fun x => f x * g x := hf.memLp.integrable_mul hg.memLp
lemma pot_lin {w f g h : Space → ℝ} (hw : Weight w) (hf : Rapid f) (hg : Rapid g) (hh : Rapid h) (a b : ℝ) :
    pot w h (fun x => a * f x + b * g x) = a * pot w h f + b * pot w h g := by
  simp only [pot]
  --> ⊢ ∫ (x : Space), w x * (h x * (a * f x + b * g x)) = (a * ∫ (x : Space), w x * (h x * f x)) + b * ∫ (x : Space), w x * (h x * g x)
  rw [← integral_const_mul, ← integral_const_mul, ← integral_add ((pot_int hw hh hf).const_mul _) ((pot_int hw hh hg).const_mul _)]
  --> ⊢ … = ∫ (a_1 : Space), a * (w a_1 * (h a_1 * f a_1)) + b * (w a_1 * (h a_1 * g a_1))
  congr 1; ext x; /-> x : Space  ⊢ w x * (h x * (a * f x + b * g x)) = a * (w x * (h x * f x)) + b * (w x * (h x * g x)) -/ ring
lemma ip_lin {f g h : Space → ℝ} (hf : Rapid f) (hg : Rapid g) (hh : Rapid h) (a b : ℝ) :
    ip h (fun x => a * f x + b * g x) = a * ip h f + b * ip h g := by
  simp only [← pot_one]; exact pot_lin (by fun_prop) hf hg hh a b
lemma pot_sq {w f g : Space → ℝ} (hw : Weight w) (hf : Rapid f) (hg : Rapid g) (a b : ℝ) :
    pot w (fun x => a * f x + b * g x) (fun x => a * f x + b * g x) = a ^ 2 * pot w f f + 2 * a * b * pot w f g + b ^ 2 * pot w g g := by
  rw [pot_lin hw hf hg (by fun_prop), pot_comm _ _ f, pot_comm _ _ g, pot_lin hw hf hg hf, pot_lin hw hf hg hg, pot_comm w g f]; /-> ⊢ a * (a * pot w f f + b * pot w f g) + b * (a * pot w f g + b * pot w g g) = … -/ ring
lemma pot_nonneg {w : Space → ℝ} (h : ∀ x, 0 ≤ w x) (f) : 0 ≤ pot w f f := integral_nonneg fun x => mul_nonneg (h x) (mul_self_nonneg _)

lemma dual_pot {X : Type*} [MeasurableSpace X] {μ : Measure X} {n : ℕ} {f : ℕ → X → ℝ} {v W V : X → ℝ}
    (h : ∀ᵐ x ∂μ, 0 ≤ W x ∧ 1 ≤ W x * V x) (h1 : ∀ i < n, ∀ j < n, Integrable (fun x => V x * (f i x * f j x)) μ)
    (h2 : ∀ i < n, Integrable (fun x => f i x * v x) μ) (h3 : Integrable (fun x => W x * (v x * v x)) μ) :
    Dual n (fun i j => ∫ x, V x * (f i x * f j x) ∂μ) (fun i => ∫ x, f i x * v x ∂μ) (∫ x, W x * (v x * v x) ∂μ) := fun c => by
  --> ⊢ 2 * ∑ i ∈ range n, c i * (fun i => ∫ (x : X), f i x * v x ∂μ) i - quad n (fun i j => ∫ (x : X), V x * (f i x * f j x) ∂μ) c ≤ ∫ (x : X), W x * (v x * v x) ∂μ
  obtain ⟨i1, e⟩ := quad_integral (M := fun x i j => V x * (f i x * f j x)) h1 c
  --> i1 : Integrable (fun t => quad n (fun i j => V t * (f i t * f j t)) c) μ
  --> e : quad n (fun i j => ∫ (t : X), V t * (f i t * f j t) ∂μ) c = ∫ (t : X), quad n (fun i j => V t * (f i t * f j t)) c ∂μ
  have i2 := fun i (hi : i ∈ range n) => (h2 i (mem_range.1 hi)).const_mul (c i)
  --> i2 : ∀ i ∈ range n, Integrable (fun x => c i * (f i x * v x)) μ
  simp only [← integral_const_mul (c _)]
  --> ⊢ 2 * ∑ x ∈ range n, ∫ (a : X), c x * (f x a * v a) ∂μ - … ≤ ∫ (x : X), W x * (v x * v x) ∂μ
  rw [e, ← integral_finsetSum _ i2, ← integral_const_mul, ← integral_sub ((integrable_finsetSum _ i2).const_mul _) i1]
  --> ⊢ ∫ (a : X), 2 * ∑ i ∈ range n, c i * (f i a * v a) - quad n (fun i j => V a * (f i a * f j a)) c ∂μ ≤ ∫ (x : X), W x * (v x * v x) ∂μ
  refine integral_mono_ae (((integrable_finsetSum _ i2).const_mul _).sub i1) h3 (h.mono fun x ⟨a, b⟩ => ?_)
  --> x : X;  x✝ : 0 ≤ W x ∧ 1 ≤ W x * V x;  a : 0 ≤ W x;  b : 1 ≤ W x * V x
  --> ⊢ (fun a => …) x ≤ (fun x => W x * (v x * v x)) x
  simp only [quad_mul, quad_outer]
  --> ⊢ 2 * ∑ i ∈ range n, c i * (f i x * v x) - V x * ((∑ i ∈ range n, f i x * c i) * ∑ i ∈ range n, f i x * c i) ≤ W x * (v x * v x)
  simp only [← mul_assoc (c _), ← sum_mul, mul_comm (f _ x) (c _)]
  --> ⊢ 2 * ((∑ i ∈ range n, c i * f i x) * v x) - V x * ((∑ x_1 ∈ range n, c x_1 * f x_1 x) * ∑ x_1 ∈ range n, c x_1 * f x_1 x) ≤ W x * (v x * v x)
  generalize ∑ i ∈ range n, c i * f i x = F
  --> F : ℝ  ⊢ 2 * (F * v x) - V x * (F * F) ≤ W x * (v x * v x)
  have p : 0 < W x := a.lt_of_ne fun e => by rw [← e] at b; /-> b : 1 ≤ 0 * V x;  e : 0 = W x  ⊢ False -/ linarith
  refine le_of_mul_le_mul_left ?_ p
  --> ⊢ W x * (2 * (F * v x) - V x * (F * F)) ≤ W x * (W x * (v x * v x))
  nlinarith [sq_nonneg (W x * v x - F), mul_le_mul_of_nonneg_right b (sq_nonneg F)]

variable {g : ℕ}
lemma g_atom (HA : AtomFact0) (h : groupok g) {a : ℕ} (ha : a < 2) : atomok (Ga g a) := HA _ (h.1 a ha).1
lemma g_exp (HA : AtomFact0) (h : groupok g) {i : ℕ} (hi : i < Gn g) : 0 < Ge g i := by
  have b := atom_b (g_atom HA h two_pos)
  --> b : AB (Ga g 0)
  linarith [(h.1 0 two_pos).2.2.1 i hi, (b.W 0 b.nW).1]
lemma gfun_trial (HA : AtomFact0) (h : groupok g) (P) {i : ℕ} (hi : i < Gn g) : Trial (gfun g P i) := YG_trial _ (g_exp HA h hi) _

lemma g_bessel (HA : AtomFact0) (h : groupok g) (P) {a : ℕ} (ha : a < 2) {v : Space → ℝ} (hv : Rapid v) :
    quad (Gn g) (gm_BB g a) (fun i => ip (gfun g P i) v) ≤ Wa (Ga g a) (zp P (gz g a)) v v := by
  have ok := g_atom HA h ha
  --> ok : atomok (Ga g a)
  have b := atom_b ok
  --> b : AB (Ga g a)
  obtain ⟨-, -, ex, -, -, ps⟩ := h.1 a ha
  --> ex : ∀ i < Gn g, La (AW (Ga g a)) 0 < 2 * Ge g i;  ps : gbessel g a
  set c := zp P (gz g a)
  --> ⊢ (quad (Gn g) (gm_BB g a) fun i => ip (gfun g P i) v) ≤ Wa (Ga g a) c v v
  set V : Space → ℝ := fun x => exp (La (AW (Ga g a)) 0 * ‖x - c‖ ^ 2) * Lev (AV (Ga g a)) (‖x - c‖ ^ 2)
  have eV : ∀ x y, V x * y = ∑ k ∈ range (Ln (AV (Ga g a))), Lc (AV (Ga g a)) k * (exp (-(La (AV (Ga g a)) k - La (AW (Ga g a)) 0) * ‖x - c‖ ^ 2) * y) := fun x y => by
    --> x : Space;  y : ℝ
    --> ⊢ V x * y = ∑ k ∈ range (Ln (AV (Ga g a))), Lc (AV (Ga g a)) k * (rexp (-(La (AV (Ga g a)) k - La (AW (Ga g a)) 0) * ‖x - c‖ ^ 2) * y)
    simp only [V, Lev, mul_sum, sum_mul]
    --> ⊢ ∑ i ∈ range (Ln (AV (Ga g a))), rexp (La (AW (Ga g a)) 0 * ‖x - c‖ ^ 2) * (Lc (AV (Ga g a)) i * rexp (-La (AV (Ga g a)) i * ‖x - c‖ ^ 2)) * y = …
    refine sum_congr rfl fun k _ => ?_
    --> k : ℕ;  x✝ : k ∈ range (Ln (AV (Ga g a)))
    --> ⊢ … * (Lc (AV (Ga g a)) k * rexp (-La (AV (Ga g a)) k * ‖x - c‖ ^ 2)) * y = …
    rw [neg_sub, sub_mul, sub_eq_add_neg _ (_ * _), exp_add, neg_mul]; /-> ⊢ … * (Lc (AV (Ga g a)) k * rexp (-(La (AV (Ga g a)) k * ‖x - c‖ ^ 2))) * y = Lc (AV (Ga g a)) k * (rexp (La (AW (Ga g a)) 0 * ‖x - c‖ ^ 2) * rexp (-(La (AV (Ga g a)) k * ‖x - c‖ ^ 2)) * y) -/ ring
  have pos : ∀ i < Gn g, ∀ j < Gn g, ∀ k ∈ range (Ln (AV (Ga g a))), 0 < Ge g i + Ge g j + (La (AV (Ga g a)) k - La (AW (Ga g a)) 0) := fun i hi j hj k hk => by
    --> i : ℕ;  hi : i < Gn g;  j : ℕ;  hj : j < Gn g;  k : ℕ;  hk : k ∈ range (Ln (AV (Ga g a)))
    --> ⊢ 0 < Ge g i + Ge g j + (La (AV (Ga g a)) k - La (AW (Ga g a)) 0)
    linarith [ex i hi, ex j hj, b.V k (mem_range.1 hk)]
  have e1 : ∀ i < Gn g, ∀ j < Gn g, i ≤ j → pot V (gfun g P i) (gfun g P j) = gb_V g a i j := fun i hi j hj l => by
    --> i : ℕ;  hi : i < Gn g;  j : ℕ;  hj : j < Gn g;  l : i ≤ j
    --> ⊢ pot V (gfun g P i) (gfun g P j) = gb_V g a i j
    simp only [pot, eV, gfun]
    --> ⊢ ∫ (x : Space), ∑ k ∈ range (Ln (AV (Ga g a))), Lc (AV (Ga g a)) k * (rexp (-(La (AV (Ga g a)) k - La (AW (Ga g a)) 0) * ‖x - c‖ ^ 2) * (YG (Gt g i) (Ge g i) (zp P (Gz g i)) x * YG (Gt g j) (Ge g j) (zp P (Gz g j)) x)) = gb_V g a i j
    rw [gb_V_eq, if_neg (by omega), integral_finsetSum _ fun k hk => (YG_int (pos i hi j hj k hk) ..).const_mul _]
    --> ⊢ ∑ i_1 ∈ range (Ln (AV (Ga g a))), ∫ (a_1 : Space), Lc (AV (Ga g a)) i_1 * (rexp (-(La (AV (Ga g a)) i_1 - La (AW (Ga g a)) 0) * ‖a_1 - c‖ ^ 2) * (YG (Gt g i) (Ge g i) (zp P (Gz g i)) a_1 * YG (Gt g j) (Ge g j) (zp P (Gz g j)) a_1)) = ∑ k ∈ range (Ln (AV (Ga g a))), Lc (AV (Ga g a)) k * ytri (Ge g i) (Gz g i) (Gt g i) (Ge g j) (Gz g j) (Gt g j) … (gz g a)
    refine sum_congr rfl fun k hk => ?_
    --> k : ℕ;  hk : k ∈ range (Ln (AV (Ga g a)))
    --> ⊢ ∫ (a_1 : Space), Lc (AV (Ga g a)) k * (rexp (-… * ‖a_1 - c‖ ^ 2) * (YG (Gt g i) (Ge g i) (zp P (Gz g i)) a_1 * YG (Gt g j) (Ge g j) (zp P (Gz g j)) a_1)) = Lc (AV (Ga g a)) k * ytri (Ge g i) (Gz g i) (Gt g i) (Ge g j) (Gz g j) (Gt g j) (La (AV (Ga g a)) k - La (AW (Ga g a)) 0) (gz g a)
    rw [integral_const_mul, ← YG_pot (pos i hi j hj k hk) _ _ P]; /-> ⊢ Lc (AV (Ga g a)) k * ∫ (a_1 : Space), … * … = Lc (AV (Ga g a)) k * pot (fun x => rexp (-… * ‖x - zp P (gz g a)‖ ^ 2)) (YG (Gt g i) (Ge g i) (zp P (Gz g i))) (YG (Gt g j) (Ge g j) (zp P (Gz g j))) -/ rfl
  have e2 : ∀ i < Gn g, ∀ j < Gn g, ∫ x, V x * (gfun g P i x * gfun g P j x) = gb_V g a (min i j) (max i j) := fun i hi j hj => by
    --> i : ℕ;  hi : i < Gn g;  j : ℕ;  hj : j < Gn g
    --> ⊢ ∫ (x : Space), V x * (gfun g P i x * gfun g P j x) = gb_V g a (min i j) (max i j)
    rcases le_total i j with l | l
    --> l : i ≤ j
    · rw [min_eq_left l, max_eq_right l]; /-> ⊢ ∫ (x : Space), V x * (gfun g P i x * gfun g P j x) = gb_V g a i j -/ exact e1 i hi j hj l
    --> l : j ≤ i
    · rw [min_eq_right l, max_eq_left l, ← e1 j hj i hi l, pot_comm]; /-> ⊢ ∫ (x : Space), V x * (gfun g P i x * gfun g P j x) = pot V (gfun g P i) (gfun g P j) -/ rfl
  set φ := fun i => ip (gfun g P i) v
  --> ⊢ quad (Gn g) (gm_BB g a) φ ≤ Wa (Ga g a) c v v
  set x := fun k => ∑ i ∈ range (Gn g), GB g a k i * φ i
  have D := dual_pot (μ := volume) (n := Gn g) (f := gfun g P) (v := v) (W := fun x => Lev (AW (Ga g a)) (‖x - c‖ ^ 2)) (V := V)
    (.of_forall fun x => ⟨Lev_nonneg b.W _, atom_V ok (norm_nonneg _)⟩)
    (fun i hi j hj => by simp only [eV]; /-> i : ℕ;  hi : i < Gn g;  j : ℕ;  hj : j < Gn g  ⊢ Integrable (fun x => ∑ k ∈ range (Ln (AV (Ga g a))), Lc (AV (Ga g a)) k * (rexp (-(La (AV (Ga g a)) k - La (AW (Ga g a)) 0) * ‖x - c‖ ^ 2) * (gfun g P i x * gfun g P j x))) volume -/ exact integrable_finsetSum _ fun k hk => (YG_int (pos i hi j hj k hk) ..).const_mul _)
    (fun i hi => ip_int (gfun_trial HA h P hi).rapid hv) (pot_int (Lev_slow0 b.W c).weight hv hv)
    (fun i => ∑ k ∈ range (Gnb g a), x k * GB g a k i)
  --> D : (2 * ∑ i ∈ range (Gn g), (∑ k ∈ range (Gnb g a), x k * GB g a k i) * (fun i => ∫ (x : Space), gfun g P i x * v x) i - quad (Gn g) (fun i j => ∫ (x : Space), V x * (gfun g P i x * gfun g P j x)) fun i => ∑ k ∈ range (Gnb g a), x k * GB g a k i) ≤ ∫ (x : Space), Lev (AW (Ga g a)) (‖x - c‖ ^ 2) * (v x * v x)
  rw [quad_congr e2, quad_conj] at D
  --> D : … - ∑ a_1 ∈ range (Gnb g a), ∑ b ∈ range (Gnb g a), (x a_1 * ∑ i ∈ range (Gn g), ∑ j ∈ range (Gn g), GB g a a_1 i * gb_V g a (min i j) (max i j) * GB g a b j) * x b ≤ …
  have p := quad_nonneg ps x
  --> p : 0 ≤ quad (Gnb g a) (fun i j => ↑(if i = j then 1 else 0) - ∑ p ∈ range (Gn g), GB g a i p * gb_VB g a p j) x
  simp only [Nat.cast_ite, Nat.cast_one, Nat.cast_zero] at p
  --> p : 0 ≤ quad (Gnb g a) (fun i j => (if i = j then 1 else 0) - ∑ p ∈ range (Gn g), GB g a i p * gb_VB g a p j) x
  rw [quad_sub, quad_diagonal (fun _ => 1)] at p
  --> p : 0 ≤ ∑ i ∈ range (Gnb g a), 1 * x i ^ 2 - quad (Gnb g a) (fun i j => …) x
  have e3 : ∑ i ∈ range (Gn g), (∑ k ∈ range (Gnb g a), x k * GB g a k i) * ∫ y, gfun g P i y * v y = ∑ k ∈ range (Gnb g a), x k ^ 2 := by
    simp only [sum_mul]; rw [sum_comm]
    --> ⊢ ∑ y ∈ range (Gnb g a), ∑ x_1 ∈ range (Gn g), x y * GB g a y x_1 * ∫ (y : Space), gfun g P x_1 y * v y = ∑ k ∈ range (Gnb g a), x k ^ 2
    refine sum_congr rfl fun k _ => ?_
    --> k : ℕ;  x✝ : k ∈ range (Gnb g a)
    --> ⊢ ∑ x_1 ∈ range (Gn g), x k * GB g a k x_1 * ∫ (y : Space), gfun g P x_1 y * v y = x k ^ 2
    simp only [mul_assoc, ← mul_sum, sq]; /-> ⊢ x k * ∑ i ∈ range (Gn g), GB g a k i * ∫ (y : Space), gfun g P i y * v y = x k * x k -/ rfl
  have e4 : quad (Gn g) (gm_BB g a) φ = ∑ k ∈ range (Gnb g a), x k ^ 2 := by
    rw [quad_congr fun i _ j _ => gm_BB_eq g a i j, quad_sum]; simp only [quad_outer, sq]; /-> ⊢ ∑ x ∈ range (Gnb g a), (∑ i ∈ range (Gn g), GB g a x i * φ i) * ∑ i ∈ range (Gn g), GB g a x i * φ i = ∑ x_1 ∈ range (Gnb g a), x x_1 * x x_1 -/ rfl
  rw [e4]; simp only [e3] at D
  --> D : 2 * ∑ k ∈ range (Gnb g a), x k ^ 2 - … ≤ …  ⊢ ∑ k ∈ range (Gnb g a), x k ^ 2 ≤ Wa (Ga g a) c v v
  simp only [quad, gb_VB_eq, one_mul, mul_sum _ _ (GB _ _ _ _), ← mul_assoc] at p
  --> p : 0 ≤ ∑ x_1 ∈ range (Gnb g a), x x_1 ^ 2 - ∑ x_1 ∈ range (Gnb g a), ∑ x_2 ∈ range (Gnb g a), (x x_1 * ∑ x ∈ range (Gn g), ∑ x_3 ∈ range (Gn g), GB g a x_1 x * gb_V g a (min x x_3) (max x x_3) * GB g a x_2 x_3) * x x_2
  unfold Wa pot; /-> ⊢ ∑ k ∈ range (Gnb g a), x k ^ 2 ≤ ∫ (x : Space), (fun x => Lev (AW (Ga g a)) (‖x - c‖ ^ 2)) x * (v x * v x) -/ linarith

lemma sel_sum {t : ℕ} {e z : ℝ} (h : ∑ i ∈ range (Gn g), sel g i t e z = 1) (P u) :
    ∑ i ∈ range (Gn g), sel g i t e z * ip (gfun g P i) u = ip (YG t e (zp P z)) u := by
  conv_rhs => rw [← one_mul (ip _ _), ← h, sum_mul]
  --> ⊢ … = ∑ i ∈ range (Gn g), sel g i t e z * ip (YG t e (zp P z)) u
  refine sum_congr rfl fun i _ => ?_
  --> i : ℕ;  x✝ : i ∈ range (Gn g)
  --> ⊢ sel g i t e z * ip (gfun g P i) u = sel g i t e z * ip (YG t e (zp P z)) u
  unfold sel; split_ifs with c
  --> c : Gt g i = t ∧ Ge g i = e ∧ Gz g i = z  ⊢ ↑1 * ip (gfun g P i) u = ↑1 * ip (YG t e (zp P z)) u
  · rw [gfun, c.1, c.2.1, c.2.2]
  --> c : ¬(Gt g i = t ∧ Ge g i = e ∧ Gz g i = z)  ⊢ ↑0 * ip (gfun g P i) u = ↑0 * ip (YG t e (zp P z)) u
  · simp

lemma g_oo (h : groupok g) (P) {a : ℕ} (ha : a < 2) (u) :
    quad (Gn g) (gm_OO g a) (fun i => ip (gfun g P i) u) = oform (Gc g a) (zp P (gz g a)) u := by
  have s := fun p hp => sel_sum ((h.1 a ha).2.2.2.2.1 p (mem_range.1 hp)) P u
  --> s : ∀ p ∈ range (En (Gc g a)), ∑ i ∈ range (Gn g), sel g i (Et (Gc g a) p) (Ee (Gc g a) p) (gz g a + Ez (Gc g a) p) * ip (gfun g P i) u = ip (YG (Et (Gc g a) p) (Ee (Gc g a) p) (zp P (gz g a + Ez (Gc g a) p))) u
  rw [quad_congr fun i _ j _ => gm_OO_eq g a i j, quad_sum]
  --> ⊢ (∑ a_1 ∈ range (En (Gc g a)), quad (Gn g) (fun i j => selE g a a_1 i * gm_OR g a a_1 j) fun i => ip (gfun g P i) u) = oform (Gc g a) (zp P (gz g a)) u
  refine sum_congr rfl fun p hp => ?_
  --> p : ℕ;  hp : p ∈ range (En (Gc g a))
  --> ⊢ (quad (Gn g) (fun i j => selE g a p i * gm_OR g a p j) fun i => ip (gfun g P i) u) = ∑ j ∈ range (En (Gc g a)), (fun p => ip (Eorb (Gc g a) (zp P (gz g a)) p) u) p * Eo (Gc g a) p j * (fun p => ip (Eorb (Gc g a) (zp P (gz g a)) p) u) j
  rw [quad_outer]
  --> ⊢ (∑ i ∈ range (Gn g), selE g a p i * ip (gfun g P i) u) * ∑ i ∈ range (Gn g), gm_OR g a p i * ip (gfun g P i) u = …
  simp only [gm_OR_eq, gorow, selE, s p hp, sum_mul _ _ (ip (gfun _ _ _) _)]
  --> ⊢ ip (YG (Et (Gc g a) p) (Ee (Gc g a) p) (zp P (gz g a + Ez (Gc g a) p))) u * ∑ x ∈ range (Gn g), ∑ i ∈ range (En (Gc g a)), Eo (Gc g a) p i * sel g x (Et (Gc g a) i) (Ee (Gc g a) i) (gz g a + Ez (Gc g a) i) * ip (gfun g P x) u = ∑ x ∈ range (En (Gc g a)), … * Eo (Gc g a) p x * ip (Eorb (Gc g a) (zp P (gz g a)) x) u
  rw [sum_comm, mul_sum]
  --> ⊢ ∑ i ∈ range (En (Gc g a)), … * ∑ x ∈ range (Gn g), … = …
  refine sum_congr rfl fun q hq => ?_
  --> q : ℕ;  hq : q ∈ range (En (Gc g a))
  --> ⊢ … * ∑ x ∈ range (Gn g), Eo (Gc g a) p q * sel g x (Et (Gc g a) q) (Ee (Gc g a) q) (gz g a + Ez (Gc g a) q) * ip (gfun g P x) u = … * Eo (Gc g a) p q * ip (Eorb (Gc g a) (zp P (gz g a)) q) u
  simp only [mul_assoc, ← mul_sum, s q hq, Eorb, zp_zp]

lemma g_pp (h : groupok g) (P) {a : ℕ} (ha : a < 2) (u) :
    quad (Gn g) (gm_PP g a) (fun i => ip (gfun g P i) u) = APsi (Ga g a) (zp P (gz g a)) u := by
  unfold gm_PP; rw [quad_sum]
  --> ⊢ (∑ a_1 ∈ range 16, quad (Gn g) (fun i j => yn a_1 * ∑ k ∈ range (Anf (Ga g a) (yl a_1)), gm_PS g a a_1 k i * gm_PS g a a_1 k j) fun i => ip (gfun g P i) u) = APsi (Ga g a) (zp P (gz g a)) u
  refine sum_congr rfl fun t ht => ?_
  --> t : ℕ;  ht : t ∈ range 16
  --> ⊢ (quad (Gn g) (fun i j => yn t * ∑ k ∈ range (Anf (Ga g a) (yl t)), gm_PS g a t k i * gm_PS g a t k j) fun i => ip (gfun g P i) u) = yn t * ∑ k ∈ range (Anf (Ga g a) (yl t)), (∑ j ∈ range (Anf (Ga g a) (yl t)), Apsi (Ga g a) (yl t) k j * ip (YG t (Afe (Ga g a) (yl t) j) (zp P (gz g a))) u) ^ 2
  rw [quad_mul, quad_sum]; congr 1
  --> ⊢ (∑ a_1 ∈ range (Anf (Ga g a) (yl t)), quad (Gn g) (fun i j => gm_PS g a t a_1 i * gm_PS g a t a_1 j) fun i => ip (gfun g P i) u) = …
  refine sum_congr rfl fun k _ => ?_
  --> k : ℕ;  x✝ : k ∈ range (Anf (Ga g a) (yl t))
  --> ⊢ (quad (Gn g) (fun i j => gm_PS g a t k i * gm_PS g a t k j) fun i => ip (gfun g P i) u) = …
  rw [quad_outer, ← sq]; congr 1
  --> ⊢ ∑ i ∈ range (Gn g), gm_PS g a t k i * ip (gfun g P i) u = ∑ j ∈ range (Anf (Ga g a) (yl t)), …
  simp only [gm_PS_eq, gpsi, sum_mul]; rw [sum_comm]
  --> ⊢ ∑ y ∈ range (Anf (Ga g a) (yl t)), ∑ x ∈ range (Gn g), Apsi (Ga g a) (yl t) k y * selA g a t y x * ip (gfun g P x) u = …
  refine sum_congr rfl fun j hj => ?_
  --> j : ℕ;  hj : j ∈ range (Anf (Ga g a) (yl t))
  --> ⊢ ∑ x ∈ range (Gn g), Apsi (Ga g a) (yl t) k j * selA g a t j x * ip (gfun g P x) u = …
  simp only [mul_assoc, ← mul_sum, selA, sel_sum ((h.1 a ha).2.2.2.1 t (mem_range.1 ht) j (mem_range.1 hj))]

lemma g_row (h : groupok g) (P) {j : ℕ} (hj : j < Gnf g) (u) : ∑ i ∈ range (Gn g), gm_F g j i * ip (gfun g P i) u = gf g P j u := by
  simp only [gm_F_eq, Numerics.grow, sum_mul]; rw [sum_comm]
  --> ⊢ ∑ y ∈ range (Glen g j), ∑ x ∈ range (Gn g), (if Gst g j + y = x then Gf g j y else 0) * ip (gfun g P x) u = gf g P j u
  refine sum_congr rfl fun k hk => ?_
  --> k : ℕ;  hk : k ∈ range (Glen g j)
  --> ⊢ ∑ x ∈ range (Gn g), (if Gst g j + k = x then Gf g j k else 0) * ip (gfun g P x) u = Gf g j k * ip (gfun g P (Gst g j + k)) u
  have := h.2.1 j hj
  --> this : Gst g j + Glen g j ≤ Gn g
  have := mem_range.1 hk
  --> this : k < Glen g j
  simp [show Gst g j + k < Gn g by omega]

lemma group_ineq (HA : AtomFact0) (h : groupok g) (P) {z r : Space → ℝ} (hz : Trial z) (hr : Trial r)
    (o : ∀ a < 2, Orth (Ga g a) (zp P (gz g a)) r) :
    gform g P z z ≤ gq g P (fun x => z x + r x) + (Ath (Ga g 0) + Ath (Ga g 1)) * TT r := by
  set n := Gn g with hn
  set φ := fun i => ip (gfun g P i) z
  set ξ := fun i => ip (gfun g P i) r
  have qc : ∀ M a b, quad n M (fun i => ip (gfun g P i) fun x => a * z x + b * r x) = quad n M fun i => a * φ i + b * ξ i := fun M a b =>
    sum_congr rfl fun i hi => sum_congr rfl fun j hj => by
      --> M : ℕ → ℕ → ℝ;  a b : ℝ;  i : ℕ;  hi : i ∈ range n;  j : ℕ;  hj : j ∈ range n
      --> ⊢ (fun i => ip (gfun g P i) fun x => a * z x + b * r x) i * M i j * (fun i => ip (gfun g P i) fun x => a * z x + b * r x) j = (fun i => a * φ i + b * ξ i) i * M i j * (fun i => a * φ i + b * ξ i) j
      simp only [φ, ξ, ip_lin hz.rapid hr.rapid (gfun_trial HA h P (mem_range.1 hi)).rapid, ip_lin hz.rapid hr.rapid (gfun_trial HA h P (mem_range.1 hj)).rapid]
  have A : ∀ a < 2, quad n (gm_OO g a) (fun i => φ i + ξ i) + 1 / As (Ga g a) * quad n (gm_BB g a) (fun i => As (Ga g a) * φ i + -1 * ξ i) + quad n (gm_PP g a) ξ
      ≤ oform (Gc g a) (zp P (gz g a)) (fun x => z x + r x) - Wa (Ga g a) (zp P (gz g a)) (fun x => z x + r x) (fun x => z x + r x)
        + (1 + As (Ga g a)) * Wa (Ga g a) (zp P (gz g a)) z z + Ath (Ga g a) * TT r := fun a ha => by
    --> a : ℕ;  ha : a < 2
    --> ⊢ ((quad n (gm_OO g a) fun i => φ i + ξ i) + 1 / As (Ga g a) * quad n (gm_BB g a) fun i => As (Ga g a) * φ i + -1 * ξ i) + quad n (gm_PP g a) ξ ≤ ((oform (Gc g a) (zp P (gz g a)) fun x => z x + r x) - Wa (Ga g a) (zp P (gz g a)) (fun x => z x + r x) fun x => z x + r x) + (1 + As (Ga g a)) * Wa (Ga g a) (zp P (gz g a)) z z + Ath (Ga g a) * TT r
    have ok := g_atom HA h ha
    --> ok : atomok (Ga g a)
    have b := atom_b ok
    --> b : AB (Ga g a)
    have s := b.s
    --> s : 0 < As (Ga g a)
    have w := (Lev_slow0 b.W (zp P (gz g a))).weight
    --> w : Weight fun x => Lev (AW (Ga g a)) (‖x - zp P (gz g a)‖ ^ 2)
    have e1 := qc (gm_OO g a) 1 1
    --> e1 : (quad n (gm_OO g a) fun i => ip (gfun g P i) fun x => 1 * z x + 1 * r x) = quad n (gm_OO g a) fun i => 1 * φ i + 1 * ξ i
    have e2 := pot_sq w hz.rapid hr.rapid 1 1
    --> e2 : (pot (fun x => Lev (AW (Ga g a)) (‖x - zp P (gz g a)‖ ^ 2)) (fun x => 1 * z x + 1 * r x) fun x => 1 * z x + 1 * r x) = 1 ^ 2 * pot (fun x => Lev (AW (Ga g a)) (‖x - zp P (gz g a)‖ ^ 2)) z z + 2 * 1 * 1 * pot (fun x => Lev (AW (Ga g a)) (‖x - zp P (gz g a)‖ ^ 2)) z r + 1 ^ 2 * pot (fun x => Lev (AW (Ga g a)) (‖x - zp P (gz g a)‖ ^ 2)) r r
    simp only [one_mul] at e1 e2
    --> e1 : (quad n (gm_OO g a) fun i => ip (gfun g P i) fun x => z x + r x) = quad n (gm_OO g a) fun i => φ i + ξ i
    --> e2 : (pot … (fun x => z x + r x) fun x => z x + r x) = …
    have B := mul_le_mul_of_nonneg_left (g_bessel HA h P ha (v := fun x => As (Ga g a) * z x + -1 * r x) (by fun_prop)) (one_div_pos.2 s).le
    --> B : (1 / As (Ga g a) * quad (Gn g) (gm_BB g a) fun i => ip (gfun g P i) fun x => As (Ga g a) * z x + -1 * r x) ≤ 1 / As (Ga g a) * Wa (Ga g a) (zp P (gz g a)) (fun x => As (Ga g a) * z x + -1 * r x) fun x => As (Ga g a) * z x + -1 * r x
    rw [qc, Wa, pot_sq w hz.rapid hr.rapid] at B
    --> B : (1 / As (Ga g a) * quad n (gm_BB g a) fun i => As (Ga g a) * φ i + -1 * ξ i) ≤ 1 / As (Ga g a) * (As (Ga g a) ^ 2 * pot (fun x => Lev (AW (Ga g a)) (‖x - zp P (gz g a)‖ ^ 2)) z z + 2 * As (Ga g a) * -1 * pot (fun x => Lev (AW (Ga g a)) (‖x - zp P (gz g a)‖ ^ 2)) z r + (-1) ^ 2 * pot (fun x => Lev (AW (Ga g a)) (‖x - zp P (gz g a)‖ ^ 2)) r r)
    have e3 : ∀ p q t : ℝ, 1 / As (Ga g a) * (As (Ga g a) ^ 2 * p + 2 * As (Ga g a) * -1 * q + (-1) ^ 2 * t) = As (Ga g a) * p - 2 * q + 1 / As (Ga g a) * t := fun p q t => by field_simp; /-> p q t : ℝ  ⊢ As (Ga g a) * (As (Ga g a) * p + -(2 * q)) + t = As (Ga g a) * (As (Ga g a) * p - 2 * q) + t -/ ring
    rw [e3] at B
    --> B : … ≤ As (Ga g a) * … - 2 * … + 1 / As (Ga g a) * …
    have R := atom_rad ok _ hr (o a ha)
    --> R : (1 + 1 / As (Ga g a)) * pot (fun x => Lev (AW (Ga g a)) (‖x - zp P (gz g a)‖ ^ 2)) r r + APsi (Ga g a) (zp P (gz g a)) r ≤ Ath (Ga g a) * TT r
    rw [← e1, g_oo h P ha, g_pp h P ha]; unfold Wa; rw [e2]; linarith
  have F : ∑ j ∈ range (Gnf g), Gsg g j * (gf g P j z * gf g P j z) = quad n (fun i j => ∑ k ∈ range (Gnf g), Gsg g k * (gm_F g k i * gm_F g k j)) φ := by
    rw [quad_sum]; refine sum_congr rfl fun j hj => ?_
    --> j : ℕ;  hj : j ∈ range (Gnf g)
    --> ⊢ Gsg g j * (gf g P j z * gf g P j z) = quad n (fun i j_1 => Gsg g j * (gm_F g j i * gm_F g j j_1)) φ
    rw [quad_mul, quad_outer, g_row h P (mem_range.1 hj)]
  have p := h.2.2 fun i => if i < n then φ i else ξ (i - n)
  --> p : 0 ≤ ∑ i ∈ range (Gn g + Gn g), ∑ j ∈ range (Gn g + Gn g), (if i < n then φ i else ξ (i - n)) * (fun i j => if i < Gn g then if j < Gn g then gm_Mzz g i j else gm_Mzr g i (j - Gn g) else if j < Gn g then gm_Mzr g (i - Gn g) j else gm_Mrr g (i - Gn g) (j - Gn g)) i j * if j < n then φ j else ξ (j - n)
  have s0 := (atom_b (g_atom HA h two_pos)).s
  --> s0 : 0 < As (Ga g 0)
  have s1 := (atom_b (g_atom HA h one_lt_two)).s
  --> s1 : 0 < As (Ga g 1)
  have E : 0 ≤ ∑ a ∈ range 2, (quad n (gm_OO g a) (fun i => φ i + ξ i) + 1 / As (Ga g a) * quad n (gm_BB g a) (fun i => As (Ga g a) * φ i + -1 * ξ i) + quad n (gm_PP g a) ξ)
      - ∑ j ∈ range (Gnf g), Gsg g j * (gf g P j z * gf g P j z) := by
    refine p.trans_eq ?_
    --> ⊢ (∑ i ∈ range (Gn g + Gn g), ∑ j ∈ range (Gn g + Gn g), (if i < n then φ i else ξ (i - n)) * (fun i j => if i < Gn g then if j < Gn g then gm_Mzz g i j else gm_Mzr g i (j - Gn g) else if j < Gn g then gm_Mzr g (i - Gn g) j else gm_Mrr g (i - Gn g) (j - Gn g)) i j * if j < n then φ j else ξ (j - n)) = …
    rw [F, ← hn]
    --> ⊢ (∑ i ∈ range (n + n), ∑ j ∈ range (n + n), (if i < n then φ i else ξ (i - n)) * (fun i j => if i < n then if j < n then gm_Mzz g i j else gm_Mzr g i (j - n) else if j < n then gm_Mzr g (i - n) j else gm_Mrr g (i - n) (j - n)) i j * if j < n then φ j else ξ (j - n)) = … - quad n (fun i j => ∑ k ∈ range (Gnf g), Gsg g k * (gm_F g k i * gm_F g k j)) φ
    simp only [sum_range_add _ n n]
    simp only [sum_range_succ, sum_range_zero, zero_add, quad, mul_sum _ _ (1 / As _), ← sum_add_distrib, ← sum_sub_distrib]
    refine sum_congr rfl fun i hi => sum_congr rfl fun j hj => ?_
    --> i : ℕ;  hi : i ∈ range n;  j : ℕ;  hj : j ∈ range n  ⊢ (long)
    simp only [mem_range.1 hi, mem_range.1 hj, if_true, show ∀ k, ¬ n + k < n from fun k => by omega, if_false, Nat.add_sub_cancel_left,
      gm_Mzz, gm_Mzr, gm_Mrr, sum_range_succ, sum_range_zero, zero_add]
    generalize ∑ k ∈ range (Gnf g), Gsg g k * (gm_F g k i * gm_F g k j) = S
    --> S : ℝ  ⊢ (long)
    field_simp; ring
  simp only [gform, gq, sum_range_succ, sum_range_zero, zero_add] at E ⊢
  --> E : 0 ≤ ((quad n (gm_OO g 0) fun i => φ i + ξ i) + 1 / As (Ga g 0) * quad n (gm_BB g 0) fun i => As (Ga g 0) * φ i + -1 * ξ i) + quad n (gm_PP g 0) ξ + (((quad n (gm_OO g 1) fun i => φ i + ξ i) + 1 / As (Ga g 1) * quad n (gm_BB g 1) fun i => As (Ga g 1) * φ i + -1 * ξ i) + quad n (gm_PP g 1) ξ) - …
  --> ⊢ (long)
  linarith [A 0 two_pos, A 1 one_lt_two]
end LB
end
end

-- Module LOB
section
noncomputable section
namespace LB
open QM Numerics Real Finset MeasureTheory
def Tr (M : (Space → ℝ) → ℝ) (c : ℝ) : Prop := ∃ (ι : Type) (_ : Fintype ι) (m : ι → Space → ℝ), (∀ i, Rapid (m i)) ∧ ∑ i, ip (m i) (m i) ≤ c ∧ ∀ u, Test u → 0 ≤ M u + ∑ i, ip (m i) u ^ 2
def OB (q : (Space → ℝ) → ℝ) (κ c : ℝ) : Prop := Tr (fun u => TT u + κ * ip u u + q u) c
variable {M N : (Space → ℝ) → ℝ} {c d : ℝ}
lemma ip_nonneg (f) : 0 ≤ ip f f := integral_nonneg fun _ => mul_self_nonneg _
lemma ip_smul (a : ℝ) (f g) : ip (fun x => a * f x) g = a * ip f g := by
  simp only [ip, mul_assoc, integral_const_mul]
lemma Tr.mono (h : Tr M c) (e : ∀ u, Test u → M u ≤ N u) (f : c ≤ d) : Tr N d := by
  obtain ⟨ι, _, m, a, b, h⟩ := h
  --> ι : Type;  w✝ : Fintype ι;  m : ι → Space → ℝ;  a : ∀ (i : ι), Rapid (m i)
  --> b : ∑ i, ip (m i) (m i) ≤ c;  h : ∀ (u : Space → ℝ), Test u → 0 ≤ M u + ∑ i, ip (m i) u ^ 2
  exact ⟨ι, _, m, a, b.trans f, fun u hu => by linarith [h u hu, e u hu]⟩
lemma Tr.add (h : Tr M c) (k : Tr N d) : Tr (fun u => M u + N u) (c + d) := by
  obtain ⟨ι, _, m, a, b, h⟩ := h
  --> ι : Type;  w✝ : Fintype ι;  m : ι → Space → ℝ;  a : ∀ (i : ι), Rapid (m i)
  --> b : ∑ i, ip (m i) (m i) ≤ c;  h : ∀ (u : Space → ℝ), Test u → 0 ≤ M u + ∑ i, ip (m i) u ^ 2
  obtain ⟨κ, _, n, a', b', k⟩ := k
  --> κ : Type;  w✝ : Fintype κ;  n : κ → Space → ℝ;  a' : ∀ (i : κ), Rapid (n i)
  --> b' : ∑ i, ip (n i) (n i) ≤ d;  k : ∀ (u : Space → ℝ), Test u → 0 ≤ N u + ∑ i, ip (n i) u ^ 2
  refine ⟨ι ⊕ κ, inferInstance, Sum.elim m n, by rintro (i | i); exacts [a i, a' i], by simpa using add_le_add b b', fun u hu => ?_⟩
  --> u : Space → ℝ;  hu : Test u  ⊢ 0 ≤ (fun u => M u + N u) u + ∑ i, ip (Sum.elim m n i) u ^ 2
  simp only [Fintype.sum_sum_type, Sum.elim_inl, Sum.elim_inr]; /-> ⊢ 0 ≤ M u + N u + (∑ a₁, ip (m a₁) u ^ 2 + ∑ a₂, ip (n a₂) u ^ 2) -/ linarith [h u hu, k u hu]
lemma Tr.smul (h : Tr M c) {s : ℝ} (hs : 0 ≤ s) : Tr (fun u => s * M u) (s * c) := by
  obtain ⟨ι, _, m, a, b, h⟩ := h
  --> ι : Type;  w✝ : Fintype ι;  m : ι → Space → ℝ;  a : ∀ (i : ι), Rapid (m i)
  --> b : ∑ i, ip (m i) (m i) ≤ c;  h : ∀ (u : Space → ℝ), Test u → 0 ≤ M u + ∑ i, ip (m i) u ^ 2
  refine ⟨ι, inferInstance, fun i x => √s * m i x, fun i => by have := a i; fun_prop, ?_, fun u hu => ?_⟩
  --> ⊢ ∑ i, ip ((fun i x => √s * m i x) i) ((fun i x => √s * m i x) i) ≤ s * c
  · refine le_trans (le_of_eq ?_) (mul_le_mul_of_nonneg_left b hs)
    --> ⊢ ∑ i, ip ((fun i x => √s * m i x) i) ((fun i x => √s * m i x) i) = s * ∑ i, ip (m i) (m i)
    rw [mul_sum]; refine sum_congr rfl fun i _ => ?_
    --> i : ι;  x✝ : i ∈ univ
    --> ⊢ ip ((fun i x => √s * m i x) i) ((fun i x => √s * m i x) i) = s * ip (m i) (m i)
    rw [ip_smul, ip_comm, ip_smul, ← mul_assoc, mul_self_sqrt hs]
  --> u : Space → ℝ;  hu : Test u  ⊢ 0 ≤ (fun u => s * M u) u + ∑ i, ip ((fun i x => √s * m i x) i) u ^ 2
  · simp only [ip_smul, mul_pow, sq_sqrt hs, ← mul_sum, ← mul_add]; /-> ⊢ 0 ≤ s * (M u + ∑ i, ip (m i) u ^ 2) -/ exact mul_nonneg hs (h u hu)
lemma Tr.zero : Tr (fun _ => 0) 0 := ⟨Empty, inferInstance, fun _ _ => 0, fun i => i.elim, by simp, by simp⟩
lemma Tr.sum {ι : Type*} (s : Finset ι) {M : ι → (Space → ℝ) → ℝ} {c : ι → ℝ} (h : ∀ i ∈ s, Tr (M i) (c i)) : Tr (fun u => ∑ i ∈ s, M i u) (∑ i ∈ s, c i) := by
  classical
  induction s using Finset.induction_on with
  --> h : ∀ i ∈ ∅, Tr (M i) (c i)  ⊢ Tr (fun u => ∑ i ∈ ∅, M i u) (∑ i ∈ ∅, c i)
  | empty => simpa using Tr.zero
  --> a : ι;  ha : a ∉ s;  ih : (∀ i ∈ s, Tr (M i) (c i)) → Tr (fun u => ∑ i ∈ s, M i u) (∑ i ∈ s, c i)
  --> h : ∀ i ∈ insert a s, Tr (M i) (c i)  ⊢ Tr (fun u => ∑ i ∈ insert a s, M i u) (∑ i ∈ insert a s, c i)
  | insert a s ha ih => simp only [sum_insert ha]; /-> ⊢ Tr (fun u => M a u + ∑ i ∈ s, M i u) (c a + ∑ i ∈ s, c i) -/ exact (h a (by simp)).add (ih fun i hi => h i (by simp [hi]))
lemma Dual.solve {n : ℕ} {G : ℕ → ℕ → ℝ} {b : ℕ → ℝ} {E : ℝ} (h : Dual n G b E) : ∃ x : ℕ → ℝ, ∀ i < n, ∑ j ∈ range n, x j * G i j = b i := by
  let v : Fin n → EuclideanSpace ℝ (Fin n) := fun j => WithLp.toLp 2 fun i => G i j
  obtain ⟨p, hp, q, hq, e⟩ := (Submodule.span ℝ (Set.range v)).exists_add_mem_mem_orthogonal (WithLp.toLp 2 fun i : Fin n => b i)
  --> p : EuclideanSpace ℝ (Fin n);  hp : p ∈ Submodule.span ℝ (Set.range v);  q : EuclideanSpace ℝ (Fin n)
  --> hq : q ∈ (Submodule.span ℝ (Set.range v))ᗮ;  e : (WithLp.toLp 2 fun i => b ↑i) = p + q
  let c : ℕ → ℝ := fun i => if h : i < n then q ⟨i, h⟩ else 0
  have h1 : ∀ j < n, ∑ i ∈ range n, c i * G i j = 0 := fun j hj => by
    --> j : ℕ;  hj : j < n  ⊢ ∑ i ∈ range n, c i * G i j = 0
    have := hq (v ⟨j, hj⟩) (Submodule.subset_span ⟨_, rfl⟩)
    --> this : inner ℝ (v ⟨j, hj⟩) q = 0
    simpa [sum_range, c, v, PiLp.inner_apply] using this
  have h2 : ∑ i ∈ range n, c i * b i = inner ℝ q q := by
    have : inner ℝ (p + q) q = inner ℝ q q := by rw [inner_add_left, hq p hp, zero_add]
    rw [← this, ← e]; /-> ⊢ ∑ i ∈ range n, c i * b i = inner ℝ (WithLp.toLp 2 fun i => b ↑i) q -/ simp [sum_range, c, PiLp.inner_apply]
  have h3 : ∀ t : ℝ, 2 * (t * inner ℝ q q) ≤ E := fun t => by
    --> t : ℝ  ⊢ 2 * (t * inner ℝ q q) ≤ E
    have := h fun i => t * c i
    --> this : (2 * ∑ i ∈ range n, t * c i * b i - quad n G fun i => t * c i) ≤ E
    have z : quad n G (fun i => t * c i) = 0 := by
      rw [quad, sum_comm]; refine sum_eq_zero fun j hj => ?_
      --> j : ℕ;  hj : j ∈ range n  ⊢ ∑ x ∈ range n, t * c x * G x j * (t * c j) = 0
      rw [← sum_mul]; simp only [mul_assoc, ← mul_sum, h1 j (mem_range.1 hj)]; /-> ⊢ t * (0 * (t * c j)) = 0 -/ simp
    simpa only [z, mul_assoc, ← mul_sum, h2, sub_zero] using this
  have q0 : q = 0 := by
    by_contra k
    --> k : ¬q = 0  ⊢ False
    have := h3 ((|E| + 1) / inner ℝ q q)
    --> this : 2 * ((|E| + 1) / inner ℝ q q * inner ℝ q q) ≤ E
    rw [div_mul_cancel₀ _ (inner_self_ne_zero.2 k)] at this; /-> this : 2 * (|E| + 1) ≤ E -/ linarith [le_abs_self E, abs_nonneg E]
  obtain ⟨x, hx⟩ := (Submodule.mem_span_range_iff_exists_fun ℝ).1 hp
  --> x : Fin n → ℝ;  hx : ∑ i, x i • v i = p
  refine ⟨fun i => if h : i < n then x ⟨i, h⟩ else 0, fun i hi => ?_⟩
  --> i : ℕ;  hi : i < n  ⊢ ∑ j ∈ range n, (fun i => if h : i < n then x ⟨i, h⟩ else 0) j * G i j = b i
  rw [q0, add_zero, ← hx] at e
  --> e : (WithLp.toLp 2 fun i => b ↑i) = ∑ i, x i • v i
  simpa [sum_range, v] using (congrArg (fun w : EuclideanSpace ℝ (Fin n) => w ⟨i, hi⟩) e).symm
def lc (n : ℕ) (x : ℕ → ℝ) (f : ℕ → Space → ℝ) (y : Space) : ℝ := ∑ i ∈ range n, x i * f i y
section
variable {n : ℕ} {f : ℕ → Space → ℝ} {w h u v : Space → ℝ}
lemma lc_rapid (hf : ∀ i < n, Rapid (f i)) (x) : Rapid (lc n x f) := by
  induction n with
  | zero => unfold lc; simp only [sum_range_zero]; fun_prop
  | succ n ih =>
    have a := ih fun i hi => hf i (by omega); have b := hf n (by omega)
    rw [show lc (n + 1) x f = fun y => lc n x f y + x n * f n y from funext fun _ => sum_range_succ _ _]; fun_prop
lemma lc_trial (hf : ∀ i < n, Trial (f i)) (x) : Trial (lc n x f) := by
  induction n with
  | zero => unfold lc; simp only [sum_range_zero]; fun_prop
  | succ n ih =>
    have a := ih fun i hi => hf i (by omega); have b := hf n (by omega)
    rw [show lc (n + 1) x f = fun y => lc n x f y + x n * f n y from funext fun _ => sum_range_succ _ _]; fun_prop
lemma tr_rapid (hu : Trial u) : Rapid u := by fun_prop
lemma tr_pd (hu : Trial u) (e) : Rapid (pd e u) := by fun_prop
lemma pot_ae {u' v' : Space → ℝ} (a : u =ᵐ[volume] u') (b : v =ᵐ[volume] v') : pot w u v = pot w u' v' := integral_congr_ae (by filter_upwards [a, b] with x a b; /-> x : Space;  a : u x = u' x;  b : v x = v' x  ⊢ w x * (u x * v x) = w x * (u' x * v' x) -/ simp [a, b])
lemma pd_lc (hf : ∀ i < n, Trial (f i)) (x e) : pd e (lc n x f) =ᵐ[volume] lc n x fun i => pd e (f i) := by
  filter_upwards [(Filter.eventually_all_finset (range n)).2 fun i hi => (hf i (mem_range.1 hi)).ae_differentiableAt] with y hy
  --> y : Space;  hy : ∀ i ∈ range n, DifferentiableAt ℝ (f i) y
  --> ⊢ pd e (lc n x f) y = lc n x (fun i => pd e (f i)) y
  have : HasFDerivAt (lc n x f) (∑ i ∈ range n, x i • fderiv ℝ (f i) y) y := HasFDerivAt.fun_sum fun i hi => (hy i hi).hasFDerivAt.const_mul _
  simp [pd, this.fderiv, lc]
lemma pd_lin (hu : Trial u) (hv : Trial v) (a b : ℝ) (e) : pd e (fun x => a * u x + b * v x) =ᵐ[volume] fun x => a * pd e u x + b * pd e v x := by
  filter_upwards [hu.ae_differentiableAt, hv.ae_differentiableAt] with y hu hv
  --> y : Space;  hu : DifferentiableAt ℝ u y;  hv : DifferentiableAt ℝ v y
  --> ⊢ pd e (fun x => a * u x + b * v x) y = a * pd e u y + b * pd e v y
  have := (hu.hasFDerivAt.const_mul a).fun_add (hv.hasFDerivAt.const_mul b)
  --> this : HasFDerivAt (fun i => a * u i + b * v i) (a • fderiv ℝ u y + b • fderiv ℝ v y) y
  simp [pd, this.fderiv]
lemma pot_lc (hw : Weight w) (hh : Rapid h) (hf : ∀ i < n, Rapid (f i)) (x) : pot w h (lc n x f) = ∑ i ∈ range n, x i * pot w h (f i) := by
  simp only [pot, ← integral_const_mul]
  --> ⊢ ∫ (x_1 : Space), w x_1 * (h x_1 * lc n x f x_1) = ∑ i ∈ range n, ∫ (a : Space), x i * (w a * (h a * f i a))
  rw [← integral_finsetSum _ fun i hi => (pot_int hw hh (hf i (mem_range.1 hi))).const_mul _]
  --> ⊢ ∫ (x_1 : Space), w x_1 * (h x_1 * lc n x f x_1) = ∫ (a : Space), ∑ i ∈ range n, x i * (w a * (h a * f i a))
  congr 1; ext y; simp only [lc, mul_sum]; /-> y : Space  ⊢ ∑ i ∈ range n, w y * (h y * (x i * f i y)) = ∑ i ∈ range n, x i * (w y * (h y * f i y)) -/ exact sum_congr rfl fun _ _ => by ring
lemma pot_quad (hw : Weight w) (hf : ∀ i < n, Rapid (f i)) (x) : pot w (lc n x f) (lc n x f) = quad n (fun i j => pot w (f i) (f j)) x := by
  rw [pot_lc hw (lc_rapid hf x) hf]; refine sum_congr rfl fun i hi => ?_
  --> i : ℕ;  hi : i ∈ range n
  --> ⊢ x i * pot w (lc n x f) (f i) = ∑ j ∈ range n, x i * (fun i j => pot w (f i) (f j)) i j * x j
  rw [pot_comm, pot_lc hw (hf i (mem_range.1 hi)) hf, mul_sum]; /-> ⊢ ∑ i_1 ∈ range n, x i * (x i_1 * pot w (f i) (f i_1)) = … -/ exact sum_congr rfl fun _ _ => by ring
lemma w_one : Weight fun _ : Space => (1 : ℝ) := by fun_prop
lemma ip_lc (hh : Rapid h) (hf : ∀ i < n, Rapid (f i)) (x) : ip h (lc n x f) = ∑ i ∈ range n, x i * ip h (f i) := by
  simpa only [pot_one] using pot_lc w_one hh hf x
lemma ip_quad (hf : ∀ i < n, Rapid (f i)) (x) : ip (lc n x f) (lc n x f) = quad n (fun i j => ip (f i) (f j)) x := by
  simpa only [pot_one] using pot_quad w_one hf x
lemma kin_lc (hw : Weight w) (hh : Trial h) (hf : ∀ i < n, Trial (f i)) (x) : kin w h (lc n x f) = ∑ i ∈ range n, x i * kin w h (f i) := by
  simp only [kin, fun e => pot_ae (w := w) (.refl _ (pd e h)) (pd_lc hf x e), fun e => pot_lc hw (tr_pd hh e) (fun i hi => tr_pd (hf i hi) e) x]
  --> ⊢ (∑ x_1, ∑ i ∈ range n, x i * pot w (pd (unit x_1) h) (pd (unit x_1) (f i))) / 2 = ∑ i ∈ range n, x i * ((∑ k, pot w (pd (unit k) h) (pd (unit k) (f i))) / 2)
  rw [sum_comm, sum_div]; /-> ⊢ ∑ i ∈ range n, (∑ x_1, …) / 2 = … -/ simp only [← mul_sum, mul_div_assoc]
lemma kin_comm (w f g) : kin w f g = kin w g f := by simp only [kin, pot_comm w (pd _ f)]
lemma kin_quad (hw : Weight w) (hf : ∀ i < n, Trial (f i)) (x) : kin w (lc n x f) (lc n x f) = quad n (fun i j => kin w (f i) (f j)) x := by
  rw [kin_lc hw (lc_trial hf x) hf]; refine sum_congr rfl fun i hi => ?_
  --> i : ℕ;  hi : i ∈ range n
  --> ⊢ x i * kin w (lc n x f) (f i) = ∑ j ∈ range n, x i * (fun i j => kin w (f i) (f j)) i j * x j
  rw [kin_comm, kin_lc hw (hf i (mem_range.1 hi)) hf, mul_sum]; /-> ⊢ ∑ i_1 ∈ range n, x i * (x i_1 * kin w (f i) (f i_1)) = … -/ exact sum_congr rfl fun _ _ => by ring
lemma KK_comm (κ f g) : KK κ f g = KK κ g f := by rw [KK, kin_comm, ip_comm]; /-> ⊢ kin (fun x => 1) g f + κ * ip g f = KK κ g f -/ rfl
lemma KK_lc (κ) (hh : Trial h) (hf : ∀ i < n, Trial (f i)) (x) : KK κ h (lc n x f) = ∑ i ∈ range n, x i * KK κ h (f i) := by
  simp only [KK, kin_lc w_one hh hf, ip_lc (tr_rapid hh) fun i hi => tr_rapid (hf i hi), mul_sum, ← sum_add_distrib]
  --> ⊢ ∑ x_1 ∈ range n, (x x_1 * kin (fun x => 1) h (f x_1) + κ * (x x_1 * ip h (f x_1))) = ∑ i ∈ range n, x i * (kin (fun x => 1) h (f i) + κ * ip h (f i))
  exact sum_congr rfl fun _ _ => by ring
lemma KK_quad (κ) (hf : ∀ i < n, Trial (f i)) (x) : KK κ (lc n x f) (lc n x f) = quad n (fun i j => KK κ (f i) (f j)) x := by
  rw [KK_lc κ (lc_trial hf x) hf]; refine sum_congr rfl fun i hi => ?_
  --> i : ℕ;  hi : i ∈ range n
  --> ⊢ x i * KK κ (lc n x f) (f i) = ∑ j ∈ range n, x i * (fun i j => KK κ (f i) (f j)) i j * x j
  rw [KK_comm, KK_lc κ (hf i (mem_range.1 hi)) hf, mul_sum]; /-> ⊢ ∑ i_1 ∈ range n, x i * (x i_1 * KK κ (f i) (f i_1)) = … -/ exact sum_congr rfl fun _ _ => by ring
lemma kin_lin (hw : Weight w) (hu : Trial u) (hv : Trial v) (hh : Trial h) (a b : ℝ) : kin w h (fun x => a * u x + b * v x) = a * kin w h u + b * kin w h v := by
  simp only [kin, fun e => pot_ae (w := w) (.refl _ (pd e h)) (pd_lin hu hv a b e), fun e => pot_lin hw (tr_pd hu e) (tr_pd hv e) (tr_pd hh e), sum_add_distrib, ← mul_sum]; /-> ⊢ (a * ∑ i, pot w (pd (unit i) h) (pd (unit i) u) + b * ∑ i, pot w (pd (unit i) h) (pd (unit i) v)) / 2 = a * ((∑ i, pot w (pd (unit i) h) (pd (unit i) u)) / 2) + b * ((∑ i, pot w (pd (unit i) h) (pd (unit i) v)) / 2) -/ ring
lemma kin_sq (hw : Weight w) (hu : Trial u) (hv : Trial v) (a b : ℝ) : kin w (fun x => a * u x + b * v x) (fun x => a * u x + b * v x) = a ^ 2 * kin w u u + 2 * a * b * kin w u v + b ^ 2 * kin w v v := by
  simp only [kin, fun e => pot_ae (w := w) (pd_lin hu hv a b e) (pd_lin hu hv a b e), fun e => pot_sq hw (tr_pd hu e) (tr_pd hv e), sum_add_distrib, ← mul_sum]; /-> ⊢ (a ^ 2 * ∑ i, pot w (pd (unit i) u) (pd (unit i) u) + 2 * a * b * ∑ i, pot w (pd (unit i) u) (pd (unit i) v) + b ^ 2 * ∑ i, pot w (pd (unit i) v) (pd (unit i) v)) / 2 = a ^ 2 * ((∑ i, pot w (pd (unit i) u) (pd (unit i) u)) / 2) + 2 * a * b * ((∑ i, pot w (pd (unit i) u) (pd (unit i) v)) / 2) + b ^ 2 * ((∑ i, pot w (pd (unit i) v) (pd (unit i) v)) / 2) -/ ring
lemma KK_lin (κ) (hu : Trial u) (hv : Trial v) (hh : Trial h) (a b : ℝ) : KK κ h (fun x => a * u x + b * v x) = a * KK κ h u + b * KK κ h v := by
  simp only [KK, kin_lin w_one hu hv hh, ip_lin (tr_rapid hu) (tr_rapid hv) (tr_rapid hh)]; /-> ⊢ a * kin (fun x => 1) h u + b * kin (fun x => 1) h v + κ * (a * ip h u + b * ip h v) = a * (kin (fun x => 1) h u + κ * ip h u) + b * (kin (fun x => 1) h v + κ * ip h v) -/ ring
lemma KK_sq (κ) (hu : Trial u) (hv : Trial v) (a b : ℝ) : KK κ (fun x => a * u x + b * v x) (fun x => a * u x + b * v x) = a ^ 2 * KK κ u u + 2 * a * b * KK κ u v + b ^ 2 * KK κ v v := by
  simp only [KK, kin_sq w_one hu hv, ← pot_one, pot_sq w_one (tr_rapid hu) (tr_rapid hv)]; /-> ⊢ a ^ 2 * kin (fun x => 1) u u + 2 * a * b * kin (fun x => 1) u v + b ^ 2 * kin (fun x => 1) v v + κ * (a ^ 2 * pot (fun x => 1) u u + 2 * a * b * pot (fun x => 1) u v + b ^ 2 * pot (fun x => 1) v v) = a ^ 2 * (kin (fun x => 1) u u + κ * pot (fun x => 1) u u) + 2 * a * b * (kin (fun x => 1) u v + κ * pot (fun x => 1) u v) + b ^ 2 * (kin (fun x => 1) v v + κ * pot (fun x => 1) v v) -/ ring
lemma kin_nonneg (h : ∀ x, 0 ≤ w x) (u) : 0 ≤ kin w u u := div_nonneg (sum_nonneg fun _ _ => pot_nonneg h _) (by norm_num)
lemma pot_mono (hw : Weight w) (hh : Weight h) (e : ∀ x, w x ≤ h x) (hu : Rapid u) : pot w u u ≤ pot h u u :=
  integral_mono (pot_int hw hu hu) (pot_int hh hu hu) fun x => mul_le_mul_of_nonneg_right (e x) (mul_self_nonneg _)
lemma kin_mono (hw : Weight w) (hh : Weight h) (e : ∀ x, w x ≤ h x) (hu : Trial u) : kin w u u ≤ kin h u u := by
  unfold kin; gcongr; /-> k : Fin 3;  a✝ : k ∈ univ  ⊢ pot w (pd (unit k) u) (pd (unit k) u) ≤ pot h (pd (unit k) u) (pd (unit k) u) -/ exact pot_mono hw hh e (tr_pd hu _)
lemma pot_mul (a : ℝ) (w u v) : pot (fun x => a * w x) u v = a * pot w u v := by simp only [pot, mul_assoc, integral_const_mul]
lemma kin_mul (a : ℝ) (w u v) : kin (fun x => a * w x) u v = a * kin w u v := by simp only [kin, pot_mul, ← mul_sum, mul_div_assoc]
lemma pot_wsum {ι : Type*} (s : Finset ι) (a : ι → ℝ) {w : ι → Space → ℝ} (hw : ∀ i ∈ s, Weight (w i)) (hu : Rapid u) (hv : Rapid v) : pot (fun x => ∑ i ∈ s, a i * w i x) u v = ∑ i ∈ s, a i * pot (w i) u v := by
  simp only [pot, ← integral_const_mul]
  --> ⊢ ∫ (x : Space), (∑ i ∈ s, a i * w i x) * (u x * v x) = ∑ i ∈ s, ∫ (a_1 : Space), a i * (w i a_1 * (u a_1 * v a_1))
  rw [← integral_finsetSum _ fun i hi => (pot_int (hw i hi) hu hv).const_mul _]
  --> ⊢ … = ∫ (a_1 : Space), ∑ i ∈ s, a i * (w i a_1 * (u a_1 * v a_1))
  simp only [sum_mul, mul_assoc]
lemma TT_le_KK {κ : ℝ} (k : 0 ≤ κ) (hu : Trial u) : TT u ≤ KK κ u u := by
  rw [KK, kin_one hu]; /-> ⊢ TT u ≤ TT u + κ * ip u u -/ linarith [mul_nonneg k (ip_nonneg u)]
lemma KK_proj {κ : ℝ} (k : 0 ≤ κ) (hf : ∀ i < n, Trial (f i)) (hu : Trial u) : ∃ x r, Trial r ∧ u = (fun y => lc n x f y + r y) ∧ ∀ i < n, KK κ (f i) r = 0 := by
  obtain ⟨x, hx⟩ := Dual.solve (n := n) (G := fun i j => KK κ (f i) (f j)) (b := fun i => KK κ u (f i)) (E := KK κ u u) fun c => by
    --> c : ℕ → ℝ
    --> ⊢ 2 * ∑ i ∈ range n, c i * (fun i => KK κ u (f i)) i - quad n (fun i j => KK κ (f i) (f j)) c ≤ KK κ u u
    have z := lc_trial hf c
    --> z : Trial (lc n c f)
    have := (TT_nonneg _).trans (TT_le_KK k (u := fun x => 1 * u x + -1 * lc n c f x) (by fun_prop))
    --> this : 0 ≤ KK κ (fun x => 1 * u x + -1 * lc n c f x) fun x => 1 * u x + -1 * lc n c f x
    rw [KK_sq κ hu z, KK_quad κ hf, KK_lc κ hu hf] at this; /-> this : 0 ≤ 1 ^ 2 * KK κ u u + 2 * 1 * -1 * ∑ i ∈ range n, c i * KK κ u (f i) + (-1) ^ 2 * quad n (fun i j => KK κ (f i) (f j)) c -/ linarith
  --> x : ℕ → ℝ;  hx : ∀ i < n, ∑ j ∈ range n, x j * KK κ (f i) (f j) = KK κ u (f i)
  have z := lc_trial hf x
  --> z : Trial (lc n x f)
  refine ⟨x, fun y => 1 * u y + -1 * lc n x f y, by fun_prop, by ext; ring, fun i hi => ?_⟩
  --> i : ℕ;  hi : i < n  ⊢ (KK κ (f i) fun y => 1 * u y + -1 * lc n x f y) = 0
  rw [KK_lin κ hu z (hf i hi), KK_lc κ (hf i hi) hf, hx i hi, KK_comm]; /-> ⊢ 1 * KK κ u (f i) + -1 * KK κ u (f i) = 0 -/ ring
end
lemma w_gauss {g : ℝ} (h : 0 ≤ g) (c : Space) : Weight fun x => exp (-g * ‖x - c‖ ^ 2) := by
  rcases h.eq_or_lt with rfl | h
  --> h : 0 ≤ 0  ⊢ Weight fun x => rexp (-0 * ‖x - c‖ ^ 2)
  · simpa using w_one
  --> h : 0 < g
  · fun_prop (disch := positivity)
lemma tr2_parts {a b : ℝ} (h : 0 < a + b) (d e A i B j) : tr2 (d + 1) e a A i b B j 0 0 = -tr2 d (e + 1) a A i b B j 0 0 := by
  have k := fun d e => tr2_int (a := a) (b := b) (g := 0) (by linarith) A B 0 d e i j
  --> k : ∀ (d e : ℕ), HasInt (fun x => rexp (-0 * (x - 0) ^ 2) * (gd d a A i x * gd e b B j x)) (tr2 d e a A i b B j 0 0)
  simp only [neg_zero, zero_mul, exp_zero, one_mul] at k
  --> k : ∀ (d e : ℕ), HasInt (fun x => gd d a A i x * gd e b B j x) (tr2 d e a A i b B j 0 0)
  have := integral_eq_zero_of_hasDerivAt_of_integrable (fun x => (gd_deriv d a A i x).fun_mul (gd_deriv e b B j x)) ((k _ _).1.add (k _ _).1) (k _ _).1
  --> this : ∫ (x : ℝ), gd (d + 1) a A i x * gd e b B j x + gd d a A i x * gd (e + 1) b B j x = 0
  rw [integral_add (k _ _).1 (k _ _).1, (k _ _).2, (k _ _).2] at this; /-> this : tr2 (d + 1) e a A i b B j 0 0 + tr2 d (e + 1) a A i b B j 0 0 = 0 -/ linarith
end LB
end
end

-- Module LEE3
section
noncomputable section
namespace LB
open QM Numerics Real Finset MeasureTheory
def om (c : ℕ) (P x y : Space) : ℝ := 1 / (1 + Eb c * exp (Ebe c / 4 * ‖(x - P) + (y - P)‖ ^ 2))
def UU (μ : ℝ) (x y : Space) : ℝ := 1 / ‖x - y‖ - softCoulomb μ ‖x - y‖
def gam (ψ : Config 10 → ℝ) (f g : Space → ℝ) : ℝ := ∑ σ ∈ range 2, spinRdm₁ 5 ψ σ f g
def eph (c : ℕ) (P : Space) (i : ℕ) (y : Config 2) : ℝ := Eorb c P (i / En c) (y 0) * Eorb c P (i % En c) (y 1)
def eV (c : ℕ) (P : Space) (y : Config 2) : ℝ := (1 + Eb c * exp (Ebe c / 4 * ‖(y 0 - P) + (y 1 - P)‖ ^ 2)) * (exp (Kg (EK c) * ‖y 0 - y 1‖ ^ 2) * Lev (KL (EK c)) (‖y 0 - y 1‖ ^ 2))
variable {c : ℕ}
lemma dm_lt {n i : ℕ} (h : i < n * n) : i / n < n ∧ i % n < n := ⟨Nat.div_lt_of_lt_mul h, Nat.mod_lt _ (Nat.pos_of_ne_zero (by rintro rfl; simp at h))⟩
lemma eorb_rapid (B : eebasic c) (P : Space) {p : ℕ} (hp : p < En c) : Rapid (Eorb c P p) := by
  obtain ⟨-, -, b2, -, -, b3, b⟩ := B
  --> b2 : 0 ≤ Ebe c;  b3 : Ebe c / 4 < Emin c
  --> b : ∀ p < En c, Et c p < 4 ∧ Emin c ≤ Ee c p ∧ ∀ d < 3, EUe c (Eu c p d) = Ee c p ∧ EUz c (Eu c p d) = Ez c p ∧ EUp c (Eu c p d) = yp (Et c p) 0 d
  have := YG_trial (Et c p) (show 0 < Ee c p by linarith [(b p hp).2.1]) (zp P (Ez c p))
  --> this : Trial (YG (Et c p) (Ee c p) (zp P (Ez c p)))
  unfold Eorb; /-> ⊢ Rapid (YG (Et c p) (Ee c p) (zp P (Ez c p))) -/ fun_prop
lemma eorb_S (B : eebasic c) (P : Space) {p q : ℕ} (hp : p < En c) (hq : q < En c) : ∫ y, Eorb c P p y * Eorb c P q y = ee_S c p q := by
  obtain ⟨-, -, b2, -, -, b3, b⟩ := B
  --> b2 : 0 ≤ Ebe c;  b3 : Ebe c / 4 < Emin c
  --> b : ∀ p < En c, Et c p < 4 ∧ Emin c ≤ Ee c p ∧ ∀ d < 3, EUe c (Eu c p d) = Ee c p ∧ EUz c (Eu c p d) = Ez c p ∧ EUp c (Eu c p d) = yp (Et c p) 0 d
  rw [ee_S_eq]; /-> ⊢ ∫ (y : Space), Eorb c P p y * Eorb c P q y = eS c p q -/ exact YG_ip (by linarith [(b p hp).2.1, (b q hq).2.1]) _ _ P _ _ 0
lemma int_two (f g f' g' : Space → ℝ) : ∫ y : Config 2, f (y 0) * g (y 1) * (f' (y 0) * g' (y 1)) = (∫ x, f x * f' x) * ∫ x, g x * g' x := by
  have := integral_fintype_prod_volume_eq_prod (𝕜 := ℝ) (E := fun _ : Fin 2 => Space) ![fun x => f x * f' x, fun x => g x * g' x]
  --> this : ∫ (x : Fin 2 → Space), ∏ i, ![fun x => f x * f' x, fun x => g x * g' x] i (x i) = ∏ i, ∫ (x : Space), ![fun x => f x * f' x, fun x => g x * g' x] i x
  simp only [Fin.prod_univ_two, Matrix.cons_val_zero, Matrix.cons_val_one] at this
  --> this : ∫ (x : Fin 2 → Space), f (x 0) * f' (x 0) * (g (x 1) * g' (x 1)) = (∫ (x : Space), f x * f' x) * ∫ (x : Space), g x * g' x
  rw [← this]; congr 1; funext y; /-> y : Config 2  ⊢ f (y 0) * g (y 1) * (f' (y 0) * g' (y 1)) = f (y 0) * f' (y 0) * (g (y 1) * g' (y 1)) -/ ring
lemma om_mem (B : eebasic c) (P x y : Space) : 0 ≤ om c P x y ∧ om c P x y ≤ 1 := by
  have := B.2.1
  --> this : 0 ≤ Eb c
  exact ⟨by unfold om; positivity, div_le_one_of_le₀ (le_add_of_nonneg_right (by positivity)) (by positivity)⟩
lemma om_weight (B : eebasic c) (P : Space) (μ : ℝ) {N : ℕ} {i j : Fin N} (h : i ≠ j) : Weight fun x : Config N => UU μ (x i) (x j) * om c P (x i) (x j) := by
  refine Weight.mul_slow (by unfold UU; fun_prop (disch := assumption)) (Slow.of_bounded (by unfold om; fun_prop) 1 fun x => ?_)
  --> x : Config N  ⊢ |om c P (x i) (x j)| ≤ 1
  rw [abs_of_nonneg (om_mem B _ _ _).1]; /-> ⊢ om c P (x i) (x j) ≤ 1 -/ exact (om_mem B _ _ _).2
lemma G4_int (B : eebasic c) (Q : eepair c) (K : kerok (EK c)) (P : Space) {p q r s : ℕ} (hp : p < En c) (hq : q < En c) (hr : r < En c) (hs : s < En c) :
    HI (fun y : Config 2 => eV c P y * (Eorb c P p (y 0) * Eorb c P q (y 1) * (Eorb c P r (y 0) * Eorb c P s (y 1)))) (ee_G4 c p q r s) := by
  obtain ⟨-, -, b2, -, b4, b3, b⟩ := B
  --> b2 : 0 ≤ Ebe c;  b4 : Kg (EK c) < Emin c;  b3 : Ebe c / 4 < Emin c
  --> b : ∀ p < En c, Et c p < 4 ∧ Emin c ≤ Ee c p ∧ ∀ d < 3, EUe c (Eu c p d) = Ee c p ∧ EUz c (Eu c p d) = Ez c p ∧ EUp c (Eu c p d) = yp (Et c p) 0 d
  let f (u d : ℕ) (x : ℝ) := gd 0 (EUe c u) (onz d (EUz c u)) (EUp c u) x
  have o : ∀ p < En c, ∀ x, Eorb c P p x = ∏ d : Fin 3, f (Eu c p d) d (x d - P d) := fun p hp x => by
    --> hp✝ : p✝ < En c;  x : Space  ⊢ Eorb c P p x = ∏ d, f (Eu c p ↑d) (↑d) (x.ofLp d - P.ofLp d)
    obtain ⟨t, -, e⟩ := b p hp
    --> t : Et c p < 4
    --> e : ∀ d < 3, EUe c (Eu c p d) = Ee c p ∧ EUz c (Eu c p d) = Ez c p ∧ EUp c (Eu c p d) = yp (Et c p) 0 d
    have : yk (Et c p) = 1 ∧ yc (Et c p) 0 = 1 := by generalize Et c p = t' at t; /-> t' : ℕ;  t : t' < 4  ⊢ yk t' = 1 ∧ yc t' 0 = 1 -/ interval_cases t' <;> norm_num [yk, yc]
    simp only [Eorb, YG, this, sum_range_one, one_mul, CG]
    --> ⊢ ∏ x_1, gd 0 (Ee c p) ((zp P (Ez c p)).ofLp x_1) (yp (Et c p) 0 ↑x_1) (x.ofLp x_1) = ∏ x_1, f (Eu c p ↑x_1) (↑x_1) (x.ofLp x_1 - P.ofLp x_1)
    refine prod_congr rfl fun d _ => ?_
    --> d : Fin 3;  x✝ : d ∈ univ
    --> ⊢ gd 0 (Ee c p) ((zp P (Ez c p)).ofLp d) (yp (Et c p) 0 ↑d) (x.ofLp d) = f (Eu c p ↑d) (↑d) (x.ofLp d - P.ofLp d)
    simp only [f, e d d.2, gd, zp_apply, sub_sub]
  have ok : ∀ p < En c, ∀ d < 3, EUp c (Eu c p d) ≤ 1 ∧ Emin c ≤ EUe c (Eu c p d) := fun p hp d hd => by
    --> hp✝ : p✝ < En c;  d : ℕ;  hd : d < 3  ⊢ EUp c (Eu c p d) ≤ 1 ∧ Emin c ≤ EUe c (Eu c p d)
    obtain ⟨t, m, e⟩ := b p hp
    --> t : Et c p < 4;  m : Emin c ≤ Ee c p
    --> e : ∀ d < 3, EUe c (Eu c p d) = Ee c p ∧ EUz c (Eu c p d) = Ez c p ∧ EUp c (Eu c p d) = yp (Et c p) 0 d
    simp only [e d hd, m, and_true]; generalize Et c p = t' at t; /-> t' : ℕ;  t : t' < 4  ⊢ yp t' 0 d ≤ 1 -/ interval_cases t' <;> interval_cases d <;> norm_num [yp]
  have pr : ∀ p < En c, ∀ r < En c, ∀ d < 3, (EUp c (Elo c (Epa c p r d)) ≤ 1 ∧ Emin c ≤ EUe c (Elo c (Epa c p r d))) ∧ (EUp c (Ehi c (Epa c p r d)) ≤ 1 ∧ Emin c ≤ EUe c (Ehi c (Epa c p r d))) ∧ ∀ x, f (Eu c p d) d x * f (Eu c r d) d x = f (Elo c (Epa c p r d)) d x * f (Ehi c (Epa c p r d)) d x := fun p hp r hr d hd => by
    --> hp✝ : p✝ < En c;  hr✝ : r✝ < En c;  d : ℕ;  hd : d < 3
    --> ⊢ (EUp c (Elo c (Epa c p r d)) ≤ 1 ∧ Emin c ≤ EUe c (Elo c (Epa c p r d))) ∧ (EUp c (Ehi c (Epa c p r d)) ≤ 1 ∧ Emin c ≤ EUe c (Ehi c (Epa c p r d))) ∧ ∀ (x : ℝ), f (Eu c p d) d x * f (Eu c r d) d x = f (Elo c (Epa c p r d)) d x * f (Ehi c (Epa c p r d)) d x
    rcases Q p hp r hr d hd with h | h <;> rw [h.1, h.2]
    --> h : Elo c (Epa c p r d) = Eu c p d ∧ Ehi c (Epa c p r d) = Eu c r d
    --> ⊢ (EUp c (Eu c p d) ≤ 1 ∧ Emin c ≤ EUe c (Eu c p d)) ∧ (EUp c (Eu c r d) ≤ 1 ∧ Emin c ≤ EUe c (Eu c r d)) ∧ ∀ (x : ℝ), f (Eu c p d) d x * f (Eu c r d) d x = f (Eu c p d) d x * f (Eu c r d) d x
    · exact ⟨ok p hp d hd, ok r hr d hd, fun _ => rfl⟩
    --> h : Elo c (Epa c p r d) = Eu c r d ∧ Ehi c (Epa c p r d) = Eu c p d
    --> ⊢ (EUp c (Eu c r d) ≤ 1 ∧ Emin c ≤ EUe c (Eu c r d)) ∧ (EUp c (Eu c p d) ≤ 1 ∧ Emin c ≤ EUe c (Eu c p d)) ∧ ∀ (x : ℝ), f (Eu c p d) d x * f (Eu c r d) d x = f (Eu c r d) d x * f (Eu c p d) d x
    · exact ⟨ok r hr d hd, ok p hp d hd, fun _ => mul_comm _ _⟩
  have one : ∀ j, ∀ k < Ln (KL (EK c)), ∀ d : Fin 3, HI (fun x : ℝ × ℝ => (f (Eu c p d) d x.1 * f (Eu c r d) d x.1) * (f (Eu c q d) d x.2 * f (Eu c s d) d x.2) * exp ((Kg (EK c) - La (KL (EK c)) k) * (x.1 - x.2) ^ 2 + ome c j * (x.1 + x.2) ^ 2)) (gemu c d (Elo c (Epa c p r d)) (Ehi c (Epa c p r d)) (Elo c (Epa c q s d)) (Ehi c (Epa c q s d)) k j) := fun j k hk d => by
    --> j k : ℕ;  hk : k < Ln (KL (EK c));  d : Fin 3
    --> ⊢ HI (fun x => f (Eu c p ↑d) (↑d) x.1 * f (Eu c r ↑d) (↑d) x.1 * (f (Eu c q ↑d) (↑d) x.2 * f (Eu c s ↑d) (↑d) x.2) * rexp ((Kg (EK c) - La (KL (EK c)) k) * (x.1 - x.2) ^ 2 + ome c j * (x.1 + x.2) ^ 2)) (gemu c (↑d) (Elo c (Epa c p r ↑d)) (Ehi c (Epa c p r ↑d)) (Elo c (Epa c q s ↑d)) (Ehi c (Epa c q s ↑d)) k j)
    obtain ⟨u1, u2, u3⟩ := pr p hp r hr d d.2
    --> u1 : EUp c (Elo c (Epa c p r ↑d)) ≤ 1 ∧ Emin c ≤ EUe c (Elo c (Epa c p r ↑d))
    --> u2 : EUp c (Ehi c (Epa c p r ↑d)) ≤ 1 ∧ Emin c ≤ EUe c (Ehi c (Epa c p r ↑d))
    --> u3 : ∀ (x : ℝ), f (Eu c p ↑d) (↑d) x * f (Eu c r ↑d) (↑d) x = f (Elo c (Epa c p r ↑d)) (↑d) x * f (Ehi c (Epa c p r ↑d)) (↑d) x
    obtain ⟨v1, v2, v3⟩ := pr q hq s hs d d.2
    --> v1 : EUp c (Elo c (Epa c q s ↑d)) ≤ 1 ∧ Emin c ≤ EUe c (Elo c (Epa c q s ↑d))
    --> v2 : EUp c (Ehi c (Epa c q s ↑d)) ≤ 1 ∧ Emin c ≤ EUe c (Ehi c (Epa c q s ↑d))
    --> v3 : ∀ (x : ℝ), f (Eu c q ↑d) (↑d) x * f (Eu c s ↑d) (↑d) x = f (Elo c (Epa c q s ↑d)) (↑d) x * f (Ehi c (Epa c q s ↑d)) (↑d) x
    refine (gem_int u1.1 u2.1 v1.1 v2.1 u1.2 u2.2 v1.2 v2.2 (g := Kg (EK c) - La (KL (EK c)) k) (t := ome c j) (by linarith [K.2.2.2.1 k hk]) (by unfold ome; split_ifs <;> linarith) (onz d (EUz c (Elo c (Epa c p r d)))) (onz d (EUz c (Ehi c (Epa c p r d)))) (onz d (EUz c (Elo c (Epa c q s d)))) (onz d (EUz c (Ehi c (Epa c q s d))))).cg (fun x => ?_) rfl
    --> x : ℝ × ℝ  ⊢ (long)
    rw [u3, v3]; simp only [f, mul_assoc]
  refine (HI.sum (n := omn c) fun j _ => HI.sum fun k hk => (HI.six (one j k hk) P).mul (Lc (KL (EK c)) k * omc c j)).cg (fun y => ?_) ?_
  --> y : Config 2  ⊢ (long)
  · have : ∀ t, 1 + Eb c * exp (Ebe c / 4 * t) = ∑ j ∈ range (omn c), omc c j * exp (ome c j * t) := fun t => by
      --> t : ℝ  ⊢ 1 + Eb c * rexp (Ebe c / 4 * t) = ∑ j ∈ range (omn c), omc c j * rexp (ome c j * t)
      by_cases h : Ebe c = 0 <;> simp [omn, omc, ome, h, sum_range_succ]
    rw [eV, this, sum_mul, sum_mul]; refine sum_congr rfl fun j _ => ?_
    --> j : ℕ;  x✝ : j ∈ range (omn c)  ⊢ (long)
    rw [Lev, mul_sum, mul_sum, sum_mul]; refine sum_congr rfl fun k _ => ?_
    --> k : ℕ;  x✝ : k ∈ range (Ln (KL (EK c)))  ⊢ (long)
    simp only [prod_mul_distrib, ← o p hp, ← o q hq, ← o r hr, ← o s hs, ← exp_sum, sum_add_distrib, ← mul_sum]
    simp only [EuclideanSpace.real_norm_sq_eq, PiLp.sub_apply, PiLp.add_apply]
    rw [sub_eq_add_neg (Kg _), add_mul, exp_add, exp_add]; ring
  --> ⊢ ee_G4 c p q r s = ∑ i ∈ range (omn c), ∑ i_1 ∈ range (Ln (KL (EK c))), Lc (KL (EK c)) i_1 * omc c i * ∏ d, gemu c (↑d) (Elo c (Epa c p r ↑d)) (Ehi c (Epa c p r ↑d)) (Elo c (Epa c q s ↑d)) (Ehi c (Epa c q s ↑d)) i_1 i
  · simp only [ee_G4, ee_G6, ee_GX_eq, ee_GZ_eq]
    --> ⊢ ∑ x ∈ range (omn c), ∑ x_1 ∈ range (Ln (KL (EK c))), gemu c 0 (Elo c (Epa c p r 0)) (Ehi c (Epa c p r 0)) (Elo c (Epa c q s 0)) (Ehi c (Epa c q s 0)) x_1 x * gemu c 0 (Elo c (Epa c p r 1)) (Ehi c (Epa c p r 1)) (Elo c (Epa c q s 1)) (Ehi c (Epa c q s 1)) x_1 x * (Lc (KL (EK c)) x_1 * omc c x * gemu c 2 (Elo c (Epa c p r 2)) (Ehi c (Epa c p r 2)) (Elo c (Epa c q s 2)) (Ehi c (Epa c q s 2)) x_1 x) = …
    refine sum_congr rfl fun j _ => sum_congr rfl fun k _ => ?_
    --> j : ℕ;  x✝¹ : j ∈ range (omn c);  k : ℕ;  x✝ : k ∈ range (Ln (KL (EK c)))  ⊢ (long)
    have : gemu c 1 = gemu c 0 := by funext a b c d e f; simp [gemu, onz]
    simp only [Fin.prod_univ_three, Fin.val_zero, Fin.val_one, Fin.val_two, this]; ring
lemma quad_sq (n : ℕ) (f x : ℕ → ℝ) (v : ℝ) : quad n (fun i j => v * (f i * f j)) x = v * (∑ i ∈ range n, x i * f i) ^ 2 := by
  rw [sq, sum_mul_sum]; simp only [quad, mul_sum]; /-> ⊢ ∑ x_1 ∈ range n, ∑ x_2 ∈ range n, x x_1 * (v * (f x_1 * f x_2)) * x x_2 = ∑ x_1 ∈ range n, ∑ i ∈ range n, v * (x x_1 * f x_1 * (x i * f i)) -/ exact sum_congr rfl fun _ _ => sum_congr rfl fun _ _ => by ring
lemma ee_two (B : eebasic c) (Q : eepair c) (M : eemain c) (K : kerok (EK c)) (P : Space) {u : Config 2 → ℝ} (hu : Test u) :
    quad (En c * En c) (fun i j => ee_Y1 c (i / En c) (i % En c) (j / En c) (j % En c) + ee_Y1 c (i % En c) (i / En c) (j % En c) (j / En c)) (fun i => ∫ y, eph c P i y * u y) ≤ ∫ y, (UU (Kmu (EK c)) (y 0) (y 1) * om c P (y 0) (y 1) + Edel c) * u y ^ 2 := by
  set b := fun i => ∫ y, eph c P i y * u y
  --> ⊢ quad (En c * En c) … b ≤ …
  have R : ∀ i < En c * En c, Rapid (eph c P i) := fun i hi => (eorb_rapid B P (dm_lt hi).1).pair (eorb_rapid B P (dm_lt hi).2)
  have ru : Rapid u := by fun_prop
  have r2 : Rapid fun y => u y ^ 2 := by fun_prop
  have W := ((om_weight B P (Kmu (EK c)) (show (0 : Fin 2) ≠ 1 by decide)).mul_rapid r2).integrable
  --> W : Integrable (fun x => UU (Kmu (EK c)) (x 0) (x 1) * om c P (x 0) (x 1) * u x ^ 2) volume
  have D : Dual (En c * En c) (ee_G c) b (∫ y, UU (Kmu (EK c)) (y 0) (y 1) * om c P (y 0) (y 1) * u y ^ 2) := fun x => by
    --> x : ℕ → ℝ
    --> ⊢ 2 * ∑ i ∈ range (En c * En c), x i * b i - quad (En c * En c) (ee_G c) x ≤ ∫ (y : Config 2), … * u y ^ 2
    have g : ∀ i < En c * En c, ∀ j < En c * En c, HI (fun y => x i * (eV c P y * (eph c P i y * eph c P j y)) * x j) (x i * ee_G c i j * x j) := fun i hi j hj =>
      ((G4_int B Q K P (dm_lt hi).1 (dm_lt hi).2 (dm_lt hj).1 (dm_lt hj).2).mul (x i * x j)).cg (fun y => by unfold eph; ring) (by rw [ee_G_eq]; /-> i : ℕ;  hi : i < En c * En c;  j : ℕ;  hj : j < En c * En c  ⊢ x i * ee_G4 c (i / En c) (i % En c) (j / En c) (j % En c) * x j = x i * x j * ee_G4 c (i / En c) (i % En c) (j / En c) (j % En c) -/ ring)
    have l : ∀ i < En c * En c, HI (fun y => eph c P i y * u y) (b i) := fun i hi => ⟨by have := R i hi; exact Decays.integrable (by fun_prop), rfl⟩
    have T : HI (fun y => 2 * (∑ i ∈ range (En c * En c), x i * eph c P i y) * u y - eV c P y * (∑ i ∈ range (En c * En c), x i * eph c P i y) ^ 2) (2 * ∑ i ∈ range (En c * En c), x i * b i - quad (En c * En c) (ee_G c) x) :=
      (((HI.sum fun i hi => (l i hi).mul (x i)).mul 2).add ((HI.sum fun i hi => HI.sum (g i hi)).mul (-1))).cg (fun y => by rw [← quad_sq, quad, mul_assoc, sum_mul]; simp only [mul_assoc]; ring) (by rw [quad]; /-> ⊢ … - ∑ i ∈ range (En c * En c), ∑ j ∈ range (En c * En c), x i * ee_G c i j * x j = 2 * ∑ i ∈ range (En c * En c), x i * b i + -1 * ∑ i ∈ range (En c * En c), ∑ i_1 ∈ range (En c * En c), x i * ee_G c i i_1 * x i_1 -/ ring)
    rw [← T.2]; refine integral_mono_ae T.1 W ?_
    --> ⊢ (fun y => (2 * ∑ i ∈ range (En c * En c), x i * eph c P i y) * u y - eV c P y * (∑ i ∈ range (En c * En c), x i * eph c P i y) ^ 2) ≤ᵐ[volume] fun y => …
    filter_upwards [ae_distinct] with y hy
    --> y : Config 2;  hy : ∀ (i j : Fin 2), i ≠ j → y i ≠ y j
    --> ⊢ (2 * ∑ i ∈ range (En c * En c), x i * eph c P i y) * u y - eV c P y * (∑ i ∈ range (En c * En c), x i * eph c P i y) ^ 2 ≤ UU (Kmu (EK c)) (y 0) (y 1) * om c P (y 0) (y 1) * u y ^ 2
    have r0 : 0 < ‖y 0 - y 1‖ := norm_sub_pos_iff.2 (hy 0 1 (by decide))
    have b0 := B.2.1
    --> b0 : 0 ≤ Eb c
    have w0 : 0 ≤ UU (Kmu (EK c)) (y 0) (y 1) * om c P (y 0) (y 1) := mul_nonneg (by rw [UU, short_eq _ r0.ne']; exact div_nonneg (erfc_nonneg _) r0.le) (om_mem B _ _ _).1
    have w1 : 1 ≤ UU (Kmu (EK c)) (y 0) (y 1) * om c P (y 0) (y 1) * eV c P y := by
      rw [UU, short_eq _ r0.ne', om, eV]; refine ((one_le_div r0).2 (ker_le K r0)).trans_eq ?_
      --> ⊢ erfc (Kmu (EK c) * ‖y 0 - y 1‖) * rexp (Kg (EK c) * ‖y 0 - y 1‖ ^ 2) * Lev (KL (EK c)) (‖y 0 - y 1‖ ^ 2) / ‖y 0 - y 1‖ = erfc (Kmu (EK c) * ‖y 0 - y 1‖) / ‖y 0 - y 1‖ * (1 / (1 + Eb c * rexp (Ebe c / 4 * ‖y 0 - P + (y 1 - P)‖ ^ 2))) * ((1 + Eb c * rexp (Ebe c / 4 * ‖y 0 - P + (y 1 - P)‖ ^ 2)) * (rexp (Kg (EK c) * ‖y 0 - y 1‖ ^ 2) * Lev (KL (EK c)) (‖y 0 - y 1‖ ^ 2)))
      have : 0 < 1 + Eb c * exp (Ebe c / 4 * ‖(y 0 - P) + (y 1 - P)‖ ^ 2) := by positivity
      generalize 1 + Eb c * exp (Ebe c / 4 * ‖(y 0 - P) + (y 1 - P)‖ ^ 2) = t at *
      --> t : ℝ;  this : 0 < t  ⊢ … = … * (1 / t) * (t * …)
      field_simp
    have k : ∀ w V f u : ℝ, 0 ≤ w → 1 ≤ w * V → 2 * f * u - V * f ^ 2 ≤ w * u ^ 2 := by
      clear * -; intro w V f u a b
      --> w V f u : ℝ;  a : 0 ≤ w;  b : 1 ≤ w * V
      have : 0 < w := a.lt_of_ne (by rintro rfl; /-> a : 0 ≤ 0;  b : 1 ≤ 0 * V  ⊢ False -/ linarith)
      refine le_of_mul_le_mul_left ?_ this
      --> ⊢ w * (2 * f * u - V * f ^ 2) ≤ w * (w * u ^ 2)
      nlinarith [sq_nonneg (w * u - f), mul_nonneg (sub_nonneg.2 b) (sq_nonneg f)]
    exact k _ _ _ _ w0 w1
  have y1 : quad (En c * En c) (ee_Y c) b ≤ ∫ y, UU (Kmu (EK c)) (y 0) (y 1) * om c P (y 0) (y 1) * u y ^ 2 := by
    obtain ⟨x, hx⟩ := Dual.solve (n := En c * En c) (G := fun i j => ee_G c j i) (b := b) fun x => le_trans (le_of_eq (by
      --> x : ℕ → ℝ
      --> ⊢ 2 * ∑ i ∈ range (En c * En c), x i * b i - quad (En c * En c) (fun i j => ee_G c j i) x = 2 * ∑ i ∈ range (En c * En c), x i * b i - quad (En c * En c) (ee_G c) x
      congr 1; rw [quad, quad, sum_comm]; exact sum_congr rfl fun _ _ => sum_congr rfl fun _ _ => by ring)) (D x)
    --> x : ℕ → ℝ;  hx : ∀ i < En c * En c, ∑ j ∈ range (En c * En c), x j * ee_G c j i = b i
    obtain ⟨-, -, m, p⟩ := M
    --> m : ∀ i < En c * En c, ∀ j < En c * En c, ee_cl c i = ee_cl c j ∨ ee_G c i j = 0 ∧ ee_Y c i j = 0
    --> p : psd (En c * En c) fun i j => ee_G c i j - if ee_cl c i = ee_cl c j then ∑ k ∈ range (En c * En c), if ee_cl c k = ee_cl c i then ee_G c i k * ee_YG c j k else 0 else 0
    have e1 : quad (En c * En c) (ee_G c) x = ∑ i ∈ range (En c * En c), x i * b i := by
      rw [quad, sum_comm]; /-> ⊢ ∑ y ∈ range (En c * En c), ∑ x_1 ∈ range (En c * En c), x x_1 * ee_G c x_1 y * x y = … -/ exact sum_congr rfl fun i hi => by rw [← sum_mul, hx i (mem_range.1 hi), mul_comm]
    have e2 : quad (En c * En c) (ee_Y c) b = quad (En c * En c) (ee_Y c) fun i => ∑ j ∈ range (En c * En c), x j * ee_G c j i :=
      sum_congr rfl fun i hi => sum_congr rfl fun j hj => by simp only [hx i (mem_range.1 hi), hx j (mem_range.1 hj)]
    have q := quad_nonneg p x
    --> q : 0 ≤ quad (En c * En c) (fun i j => ee_G c i j - if ee_cl c i = ee_cl c j then ∑ k ∈ range (En c * En c), if ee_cl c k = ee_cl c i then ee_G c i k * ee_YG c j k else 0 else 0) x
    rw [quad_sub, sub_nonneg] at q
    --> q : quad (En c * En c) (fun i j => …) x ≤ quad (En c * En c) (ee_G c) x
    refine le_trans (le_of_eq ?_) (q.trans (by have := D x; change quad (En c * En c) (ee_G c) x ≤ _; /-> this : 2 * ∑ i ∈ range (En c * En c), x i * b i - quad (En c * En c) (ee_G c) x ≤ ∫ (y : Config 2), UU (Kmu (EK c)) (y 0) (y 1) * om c P (y 0) (y 1) * u y ^ 2  ⊢ quad (En c * En c) (ee_G c) x ≤ ∫ (y : Config 2), UU (Kmu (EK c)) (y 0) (y 1) * om c P (y 0) (y 1) * u y ^ 2 -/ linarith only [this, e1]))
    --> ⊢ quad (En c * En c) (ee_Y c) b = quad (En c * En c) (fun i j => if ee_cl c i = ee_cl c j then ∑ k ∈ range (En c * En c), if ee_cl c k = ee_cl c i then ee_G c i k * ee_YG c j k else 0 else 0) x
    rw [e2, quad_conj]; refine sum_congr rfl fun i hi => sum_congr rfl fun j hj => ?_
    --> i : ℕ;  hi : i ∈ range (En c * En c);  j : ℕ;  hj : j ∈ range (En c * En c)
    --> ⊢ (x i * ∑ i_1 ∈ range (En c * En c), ∑ j_1 ∈ range (En c * En c), ee_G c i i_1 * ee_Y c i_1 j_1 * ee_G c j j_1) * x j = x i * … i j * x j
    congr 2; simp only [ee_YG_eq, mul_ite, mul_zero, mul_sum, ite_sum_zero]
    --> ⊢ … = ∑ x ∈ range (En c * En c), ∑ x_1 ∈ range (En c * En c), if ee_cl c i = ee_cl c j then if ee_cl c x = ee_cl c i then if ee_cl c x = ee_cl c j then if ee_cl c x_1 = ee_cl c x then ee_G c i x * (ee_Y c x x_1 * ee_G c j x_1) else 0 else 0 else 0 else 0
    refine sum_congr rfl fun k hk => sum_congr rfl fun l hl => ?_
    --> k : ℕ;  hk : k ∈ range (En c * En c);  l : ℕ;  hl : l ∈ range (En c * En c)
    --> ⊢ ee_G c i k * ee_Y c k l * ee_G c j l = if ee_cl c i = ee_cl c j then if ee_cl c k = ee_cl c i then if ee_cl c k = ee_cl c j then if ee_cl c l = ee_cl c k then ee_G c i k * (ee_Y c k l * ee_G c j l) else 0 else 0 else 0 else 0
    rw [mem_range] at hi hj hk hl
    --> hi : i < En c * En c;  hj : j < En c * En c;  hk : k < En c * En c;  hl : l < En c * En c
    rcases m i hi k hk with h1 | h1
    --> h1 : ee_cl c i = ee_cl c k
    · rcases m k hk l hl with h2 | h2
      --> h2 : ee_cl c k = ee_cl c l
      · rcases m j hj l hl with h3 | h3
        --> h3 : ee_cl c j = ee_cl c l
        · simp only [h1, h2, h3, if_true, mul_assoc]
        --> h3 : ee_G c j l = 0 ∧ ee_Y c j l = 0
        · simp [h3.1]
      --> h2 : ee_G c k l = 0 ∧ ee_Y c k l = 0
      · simp [h2.2]
    --> h1 : ee_G c i k = 0 ∧ ee_Y c i k = 0
    · simp [h1.1]
  have y2 : quad (En c * En c) (fun i j => 2 * (ee_A c (i / En c) (j / En c) * ee_A c (i % En c) (j % En c)) - ee_A2 c (i / En c) (j / En c) * ee_A2 c (i % En c) (j % En c)) b ≤ ∫ y, u y ^ 2 := by
    refine le_trans (le_of_eq ?_) (dual_L2 (fun i hi => (R i hi).memLp) ru.memLp fun i => ∑ j ∈ range (En c * En c), b j * (ee_A c (i / En c) (j / En c) * ee_A c (i % En c) (j % En c)))
    --> ⊢ … = 2 * ∑ i ∈ range (En c * En c), (∑ j ∈ range (En c * En c), b j * (ee_A c (i / En c) (j / En c) * ee_A c (i % En c) (j % En c))) * (fun i => ∫ (s : Config 2), eph c P i s * u s) i - quad (En c * En c) (fun i j => ∫ (s : Config 2), eph c P i s * eph c P j s) fun i => ∑ j ∈ range (En c * En c), b j * (ee_A c (i / En c) (j / En c) * ee_A c (i % En c) (j % En c))
    rw [quad_sub, quad_conj]; congr 1
    --> ⊢ quad (En c * En c) (fun i j => …) b = …
    · simp only [quad, sum_mul, mul_sum]; /-> ⊢ ∑ x ∈ range (En c * En c), ∑ x_1 ∈ range (En c * En c), b x * (2 * (ee_A c (x / En c) (x_1 / En c) * ee_A c (x % En c) (x_1 % En c))) * b x_1 = ∑ x ∈ range (En c * En c), ∑ i ∈ range (En c * En c), 2 * (b i * (ee_A c (x / En c) (i / En c) * ee_A c (x % En c) (i % En c)) * ∫ (s : Config 2), eph c P x s * u s) -/ exact sum_congr rfl fun _ _ => sum_congr rfl fun _ _ => by simp only [b]; /-> x✝² : x✝³ ∈ range (En c * En c);  x✝ : x✝¹ ∈ range (En c * En c)  ⊢ (∫ (y : Config 2), eph c P x✝³ y * u y) * (2 * (ee_A c (x✝³ / En c) (x✝¹ / En c) * ee_A c (x✝³ % En c) (x✝¹ % En c))) * ∫ (y : Config 2), eph c P x✝¹ y * u y = 2 * ((∫ (y : Config 2), eph c P x✝¹ y * u y) * (ee_A c (x✝³ / En c) (x✝¹ / En c) * ee_A c (x✝³ % En c) (x✝¹ % En c)) * ∫ (y : Config 2), eph c P x✝³ y * u y) -/ ring
    --> ⊢ quad (En c * En c) (fun i j => …) b = ∑ a ∈ range (En c * En c), ∑ b_1 ∈ range (En c * En c), (b a * ∑ i ∈ range (En c * En c), ∑ j ∈ range (En c * En c), (ee_A c (i / En c) (a / En c) * ee_A c (i % En c) (a % En c) * …) * (ee_A c (j / En c) (b_1 / En c) * ee_A c (j % En c) (b_1 % En c))) * b b_1
    · refine sum_congr rfl fun i hi => sum_congr rfl fun j hj => ?_
      --> i : ℕ;  hi : i ∈ range (En c * En c);  j : ℕ;  hj : j ∈ range (En c * En c)
      --> ⊢ b i * … i j * b j = (b i * ∑ i_1 ∈ range (En c * En c), ∑ j_1 ∈ range (En c * En c), (ee_A c (i_1 / En c) (i / En c) * ee_A c (i_1 % En c) (i % En c) * ∫ (s : Config 2), eph c P i_1 s * eph c P j_1 s) * (ee_A c (j_1 / En c) (j / En c) * ee_A c (j_1 % En c) (j % En c))) * b j
      congr 2
      --> ⊢ (fun i j => ee_A2 c (i / En c) (j / En c) * ee_A2 c (i % En c) (j % En c)) i j = ∑ i_1 ∈ range (En c * En c), ∑ j_1 ∈ range (En c * En c), (ee_A c (i_1 / En c) (i / En c) * ee_A c (i_1 % En c) (i % En c) * ∫ (s : Config 2), eph c P i_1 s * eph c P j_1 s) * (ee_A c (j_1 / En c) (j / En c) * ee_A c (j_1 % En c) (j % En c))
      trans S4 (En c) fun p q r s => ee_A c p (i / En c) * ee_S c p r * ee_A c r (j / En c) * (ee_A c q (i % En c) * ee_S c q s * ee_A c s (j % En c))
      --> ⊢ … = S4 (En c) fun p q r s => ee_A c p (i / En c) * ee_S c p r * ee_A c r (j / En c) * (ee_A c q (i % En c) * ee_S c q s * ee_A c s (j % En c))
      · simp only [ee_A2_eq, sum_mul_sum, S4]
      --> ⊢ (S4 (En c) fun p q r s => ee_A c p (i / En c) * ee_S c p r * ee_A c r (j / En c) * (ee_A c q (i % En c) * ee_S c q s * ee_A c s (j % En c))) = …
      rw [S4_flat]; refine sum_congr rfl fun k hk => sum_congr rfl fun l hl => ?_
      --> k : ℕ;  hk : k ∈ range (En c * En c);  l : ℕ;  hl : l ∈ range (En c * En c)
      --> ⊢ ee_A c (k / En c) (i / En c) * ee_S c (k / En c) (l / En c) * ee_A c (l / En c) (j / En c) * (ee_A c (k % En c) (i % En c) * ee_S c (k % En c) (l % En c) * ee_A c (l % En c) (j % En c)) = (ee_A c (k / En c) (i / En c) * ee_A c (k % En c) (i % En c) * ∫ (s : Config 2), eph c P k s * eph c P l s) * (ee_A c (l / En c) (j / En c) * ee_A c (l % En c) (j % En c))
      have k := dm_lt (mem_range.1 hk); have l := dm_lt (mem_range.1 hl)
      --> hk : k✝ ∈ range (En c * En c);  hl : l✝ ∈ range (En c * En c)
      --> k : k✝ / En c < En c ∧ k✝ % En c < En c;  l : l✝ / En c < En c ∧ l✝ % En c < En c
      --> ⊢ ee_A c (k✝ / En c) (i / En c) * ee_S c (k✝ / En c) (l✝ / En c) * ee_A c (l✝ / En c) (j / En c) * (ee_A c (k✝ % En c) (i % En c) * ee_S c (k✝ % En c) (l✝ % En c) * ee_A c (l✝ % En c) (j % En c)) = (ee_A c (k✝ / En c) (i / En c) * ee_A c (k✝ % En c) (i % En c) * ∫ (s : Config 2), eph c P k✝ s * eph c P l✝ s) * (ee_A c (l✝ / En c) (j / En c) * ee_A c (l✝ % En c) (j % En c))
      rw [← eorb_S B P k.1 l.1, ← eorb_S B P k.2 l.2]
      --> ⊢ (ee_A c (k✝ / En c) (i / En c) * ∫ (y : Space), Eorb c P (k✝ / En c) y * Eorb c P (l✝ / En c) y) * ee_A c (l✝ / En c) (j / En c) * ((ee_A c (k✝ % En c) (i % En c) * ∫ (y : Space), Eorb c P (k✝ % En c) y * Eorb c P (l✝ % En c) y) * ee_A c (l✝ % En c) (j % En c)) = …
      simp only [eph, int_two]; /-> ⊢ … = … * ((∫ (y : Space), Eorb c P (k✝ / En c) y * Eorb c P (l✝ / En c) y) * ∫ (y : Space), Eorb c P (k✝ % En c) y * Eorb c P (l✝ % En c) y) * … -/ ring
  simp only [add_mul _ (Edel c)]
  --> ⊢ … ≤ ∫ (y : Config 2), … * u y ^ 2 + Edel c * u y ^ 2
  rw [integral_add W ((Decays.integrable (by fun_prop)).const_mul _), integral_const_mul]
  --> ⊢ … ≤ (∫ (a : Config 2), UU (Kmu (EK c)) (a 0) (a 1) * om c P (a 0) (a 1) * u a ^ 2) + Edel c * ∫ (a : Config 2), u a ^ 2
  refine le_trans (le_of_eq ?_) (add_le_add y1 (mul_le_mul_of_nonneg_left y2 B.2.2.2.1))
  --> ⊢ … = quad (En c * En c) (ee_Y c) b + Edel c * quad (En c * En c) (fun i j => 2 * (ee_A c (i / En c) (j / En c) * ee_A c (i % En c) (j % En c)) - ee_A2 c (i / En c) (j / En c) * ee_A2 c (i % En c) (j % En c)) b
  simp only [quad, mul_sum, ← sum_add_distrib, ee_Y_eq, ee_Y2]
  exact sum_congr rfl fun _ _ => sum_congr rfl fun _ _ => by ring
lemma ee_main (B : eebasic c) (Q : eepair c) (M : eemain c) (K : kerok (EK c)) (P : Space) {ψ : Config 10 → ℝ} (hψ : Test ψ) (hP : Pauli 5 ψ) (h1 : ∫ x, ψ x ^ 2 = 1) :
    Ec c + ∑ p ∈ range (En c), ∑ q ∈ range (En c), Eo c p q * gam ψ (Eorb c P p) (Eorb c P q) ≤ ∑ i, ∑ j ∈ Iio i, ∫ x, UU (Kmu (EK c)) (x i) (x j) * om c P (x i) (x j) * ψ x ^ 2 := by
  have r : Rapid ψ := by fun_prop
  have r2 : Rapid fun y => ψ y ^ 2 := by fun_prop
  have R := fun p => eorb_rapid B P (p := p)
  --> R : ∀ p < En c, Rapid (Eorb c P p)
  have C := ee_car c (Fock.embed 5 ψ) (fun σ p => Fock.destroy σ (Eorb c P p)) (fun σ p => Fock.create σ (Eorb c P p)) (by rw [Fock.inner_embed hP r r, ← h1]; simp only [sq]) (fun _ _ _ _ => Fock.inner_create ..) (fun _ _ _ _ _ => Fock.destroy_destroy ..)
    (fun p hp q hq σ τ u => by rw [← eorb_S B P hp hq]; exact Fock.destroy_create _ _ _ (R p hp) (R q hq)) (fun p q => gam ψ (Eorb c P p) (Eorb c P q))
    (fun p q r s => ∑ σ ∈ range 2, ∑ τ ∈ range 2, spinRdm₂ 5 ψ σ τ (Eorb c P p) (Eorb c P q) (Eorb c P r) (Eorb c P s))
    (fun p hp q hq => sum_congr rfl fun σ _ => (Fock.inner_destroy₁ _ hP r (R p hp) (R q hq)).symm)
    (fun p hp q hq r' hr s hs => sum_congr rfl fun σ _ => sum_congr rfl fun τ _ => (Fock.inner_destroy₂ _ _ hP r (R p hp) (R q hq) (R r' hr) (R s hs)).symm) M
  --> C : 2 * (Ec c + 45 * Edel c + ∑ p ∈ range (En c), ∑ q ∈ range (En c), Eo c p q * gam ψ (Eorb c P p) (Eorb c P q)) ≤ S4 (En c) fun p q r s => (ee_Y1 c p q r s + ee_Y1 c q p s r) * ∑ σ ∈ range 2, ∑ τ ∈ range 2, spinRdm₂ 5 ψ σ τ (Eorb c P p) (Eorb c P q) (Eorb c P r) (Eorb c P s)
  have W := om_weight B P (Kmu (EK c)) (show (0 : Fin 2) ≠ 1 by decide)
  --> W : Weight fun x => UU (Kmu (EK c)) (x 0) (x 1) * om c P (x 0) (x 1)
  have L := fun σ τ => lift_pairs (I := range (En c * En c)) (M := fun i j => ee_Y1 c (i / En c) (i % En c) (j / En c) (j % En c) + ee_Y1 c (i % En c) (i / En c) (j % En c) (j / En c)) (f := fun i => Eorb c P (i / En c)) (g := fun i => Eorb c P (i % En c)) (w := fun y => UU (Kmu (EK c)) (y 0) (y 1) * om c P (y 0) (y 1) + Edel c) σ τ hP hψ (W.add (by fun_prop))
    (fun i hi => ⟨R _ (dm_lt (mem_range.1 hi)).1, R _ (dm_lt (mem_range.1 hi)).2⟩) fun u hu _ => le_trans (le_of_eq (sum_congr rfl fun _ _ => sum_congr rfl fun _ _ => by simp only [eph]; ring)) (ee_two B Q M K P hu)
  have S := sum_le_sum (s := range 2) fun σ _ => sum_le_sum (s := range 2) fun τ _ => L σ τ
  rw [← sum_pairs_by_spin] at S
  refine le_of_mul_le_mul_left (le_of_add_le_add_right (a := 90 * Edel c) ((le_of_eq (by ring)).trans (C.trans (le_trans (le_of_eq ?_) (S.trans_eq ?_))))) two_pos
  · rw [S4_flat]; simp only [sum_range_succ, sum_range_zero, zero_add, mul_add, sum_add_distrib]
  --> ⊢ ∑ i, ∑ j < i, ((∫ (x : Config 10), (UU (Kmu (EK c)) (![x i, x j] 0) (![x i, x j] 1) * om c P (![x i, x j] 0) (![x i, x j] 1) + Edel c) * ψ x ^ 2) + ∫ (x : Config 10), (UU (Kmu (EK c)) (![x j, x i] 0) (![x j, x i] 1) * om c P (![x j, x i] 0) (![x j, x i] 1) + Edel c) * ψ x ^ 2) = (2 * …) + 90 * Edel c
  · have : 90 * Edel c = ∑ i : Fin 10, ∑ j ∈ Iio i, 2 * Edel c := by simp only [sum_const, Fin.card_Iio, Fin.sum_univ_succ]; simp; /-> ⊢ 90 * Edel c = 2 * Edel c + (2 * (2 * Edel c) + (3 * (2 * Edel c) + (4 * (2 * Edel c) + (5 * (2 * Edel c) + (6 * (2 * Edel c) + (7 * (2 * Edel c) + (8 * (2 * Edel c) + 9 * (2 * Edel c)))))))) -/ ring
    rw [this]; simp only [mul_sum, ← sum_add_distrib]
    --> ⊢ … = ∑ x, ∑ x_1 < x, ((2 * ∫ (x_2 : Config 10), UU (Kmu (EK c)) (x_2 x) (x_2 x_1) * om c P (x_2 x) (x_2 x_1) * ψ x_2 ^ 2) + 2 * Edel c)
    refine sum_congr rfl fun i _ => sum_congr rfl fun j hj => ?_
    --> i : Fin 10;  x✝ : i ∈ univ;  j : Fin 10;  hj : j ∈ Iio i
    --> ⊢ … + … = (2 * ∫ (x : Config 10), UU (Kmu (EK c)) (x i) (x j) * om c P (x i) (x j) * ψ x ^ 2) + 2 * Edel c
    have e : ∀ x : Config 10, UU (Kmu (EK c)) (x j) (x i) * om c P (x j) (x i) = UU (Kmu (EK c)) (x i) (x j) * om c P (x i) (x j) := fun x => by
      --> x : Config 10
      --> ⊢ UU (Kmu (EK c)) (x j) (x i) * om c P (x j) (x i) = UU (Kmu (EK c)) (x i) (x j) * om c P (x i) (x j)
      unfold UU om; /-> ⊢ (1 / ‖x j - x i‖ - softCoulomb (Kmu (EK c)) ‖x j - x i‖) * (1 / (1 + Eb c * rexp (Ebe c / 4 * ‖x j - P + (x i - P)‖ ^ 2))) = (1 / ‖x i - x j‖ - softCoulomb (Kmu (EK c)) ‖x i - x j‖) * (1 / (1 + Eb c * rexp (Ebe c / 4 * ‖x i - P + (x j - P)‖ ^ 2))) -/ rw [norm_sub_rev, add_comm (x j - P)]
    simp only [Matrix.cons_val_zero, Matrix.cons_val_one, e, add_mul]
    --> ⊢ (∫ (x : Config 10), … + Edel c * ψ x ^ 2) + ∫ (x : Config 10), UU (Kmu (EK c)) (x i) (x j) * om c P (x i) (x j) * ψ x ^ 2 + Edel c * ψ x ^ 2 = (2 * ∫ (x : Config 10), UU (Kmu (EK c)) (x i) (x j) * om c P (x i) (x j) * ψ x ^ 2) + 2 * Edel c
    rw [integral_add ((om_weight B P _ (mem_Iio.1 hj).ne').mul_rapid r2).integrable ((Decays.integrable (by fun_prop)).const_mul _), integral_const_mul, h1]; /-> ⊢ (∫ (a : Config 10), UU (Kmu (EK c)) (a i) (a j) * om c P (a i) (a j) * ψ a ^ 2) + Edel c * 1 + ((∫ (a : Config 10), UU (Kmu (EK c)) (a i) (a j) * om c P (a i) (a j) * ψ a ^ 2) + Edel c * 1) = … -/ ring

-- Left out here: 8 repetitive declarations (Facts, fmatch, fhas, …, TileFact0).
end LB
end
theorem NTile.facts (h : NTile.Facts) : Numerics.TileFact0 := h.1
end

-- Module LFix
section
noncomputable section
namespace LB
open QM Numerics Real Finset
local notation "SS" => (18014398509481984 : ℝ)
def fv (a : ℕ) : ℝ := a / SS - 1
def Aq (a l : ℕ) (x e : ℝ) : Prop := |a - (x + l) * SS| ≤ e
def Ap (a : ℕ) (x e : ℝ) : Prop := |x| ≤ 1 ∧ |a - (x + 1) * SS| ≤ e
variable {a b c n l : ℕ} {x y z e f : ℝ}
lemma Ap.mono (h : Ap a x e) (hx : x = y) (he : e ≤ f) : Ap a y f := hx ▸ ⟨h.1, h.2.trans he⟩
lemma xbad_eq (h : xbad a = 0) : 0 < a ∧ a ≤ 36028797018963968 := by
  unfold xbad at h; split_ifs at h with c; /-> c : 0 < a ∧ a ≤ 36028797018963968;  h : 0 = 0 -/ exact c
lemma ap_cv {g : ℕ} (h : xbad (cv g x) = 0) : Ap (cv g x) x 128 := by
  have A : ∀ g, 0 < cv0 g x → cv0 g x = g ∧ Ap g x 128 := fun g h => by
    --> h✝ : xbad (cv g✝ x) = 0;  h : 0 < cv0 g x  ⊢ cv0 g x = g ∧ Ap g x 128
    unfold cv0 at h ⊢; split_ifs at h ⊢ with c
    --> c : |x| ≤ 1 ∧ |↑g - (x + 1) * 18014398509481984| ≤ 128;  h : 0 < g  ⊢ g = g ∧ Ap g x 128
    exacts [⟨rfl, c⟩, absurd h (lt_irrefl _)]
  have := (xbad_eq h).1
  --> this : 0 < cv g x
  unfold cv at this ⊢; split_ifs at this ⊢ with c
  --> c : 0 < cv0 g x;  this : 0 < g  ⊢ Ap g x 128
  · exact (A _ c).2
  --> c : ¬0 < cv0 g x;  this : 0 < cv0 (bs 56 0 ((x + 1) * 18014398509481984 + 0.318309886)) x
  --> ⊢ Ap (cv0 (bs 56 0 ((x + 1) * 18014398509481984 + 0.318309886)) x) x 128
  · rw [(A _ this).1]; /-> ⊢ Ap (bs 56 0 ((x + 1) * 18014398509481984 + 0.318309886)) x 128 -/ exact (A _ this).2
lemma ap_fv (h : a ≤ 36028797018963968) : Ap a (fv a) 0 := by
  have : (a : ℝ) ≤ 36028797018963968 := by exact_mod_cast h
  have := a.cast_nonneg (α := ℝ)
  --> this : 0 ≤ ↑a
  simp only [Ap, fv, abs_le]; /-> ⊢ (-1 ≤ ↑a / 18014398509481984 - 1 ∧ ↑a / 18014398509481984 - 1 ≤ 1) ∧ -0 ≤ ↑a - (↑a / 18014398509481984 - 1 + 1) * 18014398509481984 ∧ ↑a - (↑a / 18014398509481984 - 1 + 1) * 18014398509481984 ≤ 0 -/ refine ⟨⟨?_, ?_⟩, ?_, ?_⟩ <;> linarith
lemma ap_sub (hx : |x| ≤ 1) (h : |(a - b : ℝ) - (x + 1) * SS| ≤ e) : Ap (a - b) x e := by
  refine ⟨hx, ?_⟩
  --> ⊢ |↑(a - b) - (x + 1) * 18014398509481984| ≤ e
  rcases le_total b a with l | l
  --> l : b ≤ a
  · rwa [Nat.cast_sub l]
  --> l : a ≤ b
  · have : (a : ℝ) ≤ b := by exact_mod_cast l
    rw [Nat.sub_eq_zero_of_le l, Nat.cast_zero]; rw [abs_le] at *; /-> hx : -1 ≤ x ∧ x ≤ 1;  h : -e ≤ ↑a - ↑b - (x + 1) * 18014398509481984 ∧ ↑a - ↑b - (x + 1) * 18014398509481984 ≤ e  ⊢ -e ≤ 0 - (x + 1) * 18014398509481984 ∧ 0 - (x + 1) * 18014398509481984 ≤ e -/ constructor <;> linarith
lemma Ap.mul (ha : Ap a x e) (hb : Ap b y f) (he : e * f ≤ 1e9) : Ap (xmul a b) (x * y) (e + f + 3) := by
  unfold xmul
  --> ⊢ Ap (a / 134217728 * (b / 134217728) + (a / 134217728 * (b % 134217728) + a % 134217728 * (b / 134217728)) / 134217728 + 36028797018963968 - (a + b)) (x * y) (e + f + 3)
  refine ap_sub (by rw [abs_mul]; exact mul_le_one₀ ha.1 (abs_nonneg _) hb.1) ?_
  --> ⊢ |↑(… + 36028797018963968) - ↑(a + b) - (x * y + 1) * 18014398509481984| ≤ e + f + 3
  have D : ∀ a : ℕ, (a : ℝ) = 134217728 * (a / 134217728 : ℕ) + (a % 134217728 : ℕ) ∧ ((a % 134217728 : ℕ) : ℝ) ≤ 134217728 ∧ (0:ℝ) ≤ (a % 134217728 : ℕ) := fun a =>
    ⟨by exact_mod_cast (Nat.div_add_mod a _).symm, by exact_mod_cast (Nat.mod_lt a (by norm_num)).le, Nat.cast_nonneg _⟩
  obtain ⟨a1, a2, a3⟩ := D a
  --> a1 : ↑a = 134217728 * ↑(a / 134217728) + ↑(a % 134217728);  a2 : ↑(a % 134217728) ≤ 134217728
  --> a3 : 0 ≤ ↑(a % 134217728)
  obtain ⟨b1, b2, b3⟩ := D b
  --> b1 : ↑b = 134217728 * ↑(b / 134217728) + ↑(b % 134217728);  b2 : ↑(b % 134217728) ≤ 134217728
  --> b3 : 0 ≤ ↑(b % 134217728)
  obtain ⟨c1, c2, c3⟩ := D (a / 134217728 * (b % 134217728) + a % 134217728 * (b / 134217728))
  --> c1 : ↑(a / 134217728 * (b % 134217728) + a % 134217728 * (b / 134217728)) = 134217728 * ↑((a / 134217728 * (b % 134217728) + a % 134217728 * (b / 134217728)) / 134217728) + ↑((a / 134217728 * (b % 134217728) + a % 134217728 * (b / 134217728)) % 134217728)
  --> c2 : ↑((a / 134217728 * (b % 134217728) + a % 134217728 * (b / 134217728)) % 134217728) ≤ 134217728
  --> c3 : 0 ≤ ↑((a / 134217728 * (b % 134217728) + a % 134217728 * (b / 134217728)) % 134217728)
  have m : ∀ {u v p q : ℝ}, |u| ≤ p → |v| ≤ q → -(p * q) ≤ u * v ∧ u * v ≤ p * q := fun h k =>
    abs_le.1 (by rw [abs_mul]; /-> h : |u✝| ≤ p✝;  k : |v✝| ≤ q✝  ⊢ |u✝| * |v✝| ≤ p✝ * q✝ -/ exact mul_le_mul h k (abs_nonneg _) ((abs_nonneg _).trans h))
  have ab := congr($a1 * $b1)
  --> ab : ↑a * ↑b = (134217728 * ↑(a / 134217728) + ↑(a % 134217728)) * (134217728 * ↑(b / 134217728) + ↑(b % 134217728))
  have m1 := m ha.2 hb.2; have m2 := m ha.1 hb.2; have m3 := m ha.2 hb.1
  --> m1 : -(e * f) ≤ (↑a - (x + 1) * 18014398509481984) * (↑b - (y + 1) * 18014398509481984) ∧ (↑a - (x + 1) * 18014398509481984) * (↑b - (y + 1) * 18014398509481984) ≤ e * f
  --> m2 : -(1 * f) ≤ x * (↑b - (y + 1) * 18014398509481984) ∧ x * (↑b - (y + 1) * 18014398509481984) ≤ 1 * f
  --> m3 : -(e * 1) ≤ (↑a - (x + 1) * 18014398509481984) * y ∧ (↑a - (x + 1) * 18014398509481984) * y ≤ e * 1
  have m4 := mul_le_mul a2 b2 b3 (by norm_num); have m5 := mul_nonneg a3 b3
  --> m4 : ↑(a % 134217728) * ↑(b % 134217728) ≤ 134217728 * 134217728
  --> m5 : 0 ≤ ↑(a % 134217728) * ↑(b % 134217728)
  clear a1 b1
  simp only [Nat.cast_add, Nat.cast_mul, Nat.cast_ofNat] at c1 ⊢
  --> c1 : ↑(a / 134217728) * ↑(b % 134217728) + ↑(a % 134217728) * ↑(b / 134217728) = …
  --> ⊢ |↑(a / 134217728) * ↑(b / 134217728) + ↑(… / 134217728) + 36028797018963968 - (↑a + ↑b) - (x * y + 1) * 18014398509481984| ≤ e + f + 3
  rw [abs_le]; /-> ⊢ -(e + f + 3) ≤ … ∧ ↑(a / 134217728) * ↑(b / 134217728) + ↑((a / 134217728 * (b % 134217728) + a % 134217728 * (b / 134217728)) / 134217728) + 36028797018963968 - (↑a + ↑b) - (x * y + 1) * 18014398509481984 ≤ e + f + 3 -/ constructor <;> linarith [m1.1, m1.2, m2.1, m2.2, m3.1, m3.2]
lemma Ap.neg (h : Ap a x e) : Ap (36028797018963968 - a) (-x) e :=
  ap_sub (by rw [abs_neg]; exact h.1) (by have := abs_le.1 h.2; rw [abs_le]; push_cast; /-> this : -e ≤ ↑a - (x + 1) * 18014398509481984 ∧ ↑a - (x + 1) * 18014398509481984 ≤ e  ⊢ -e ≤ 36028797018963968 - ↑a - (-x + 1) * 18014398509481984 ∧ 36028797018963968 - ↑a - (-x + 1) * 18014398509481984 ≤ e -/ constructor <;> linarith)
lemma ap3 (ha : Ap a x 128) (hb : Ap b y 128) (hc : Ap c z 128) : Ap (xmul (xmul a b) c) (x * y * z) 390 :=
  ((ha.mul hb (by norm_num)).mul hc (by norm_num)).mono rfl (by norm_num)
lemma ap_div (hl : 0 < l) (hx : |x| ≤ l) (h : Aq a l x (l * e)) : Ap (a / l) (x / l) (e + 1) := by
  have p : (0 : ℝ) < l := by exact_mod_cast hl
  refine ⟨by rwa [abs_div, abs_of_pos p, div_le_one p], ?_⟩
  --> ⊢ |↑(a / l) - (x / ↑l + 1) * 18014398509481984| ≤ e + 1
  have h1 : ((a / l : ℕ) : ℝ) ≤ a / l := Nat.cast_div_le
  have h2 : (a : ℝ) / l < (a / l : ℕ) + 1 := by rw [← Nat.floor_div_eq_div (K := ℝ)]; /-> ⊢ ↑a / ↑l < ↑⌊↑a / ↑l⌋₊ + 1 -/ exact Nat.lt_floor_add_one _
  have : |(a : ℝ) / l - (x / l + 1) * SS| ≤ e := by
    rw [show (a : ℝ) / l - (x / l + 1) * SS = (a - (x + l) * SS) / l by field_simp, abs_div, abs_of_pos p, div_le_iff₀' p]; /-> ⊢ |↑a - (x + ↑l) * 18014398509481984| ≤ ↑l * e -/ exact h
  rw [abs_le] at this ⊢; /-> this : -e ≤ ↑a / ↑l - (x / ↑l + 1) * 18014398509481984 ∧ ↑a / ↑l - (x / ↑l + 1) * 18014398509481984 ≤ e  ⊢ -(e + 1) ≤ ↑(a / l) - (x / ↑l + 1) * 18014398509481984 ∧ ↑(a / l) - (x / ↑l + 1) * 18014398509481984 ≤ e + 1 -/ constructor <;> linarith
lemma ap_avg3 (ha : Ap a x e) (hb : Ap b y e) (hc : Ap c z e) : Ap ((a + b + c) / 3) ((x + y + z) / 3) (e + 1) := by
  simp only [Ap, abs_le] at ha hb hc
  --> ha : (-1 ≤ x ∧ x ≤ 1) ∧ -e ≤ ↑a - (x + 1) * 18014398509481984 ∧ ↑a - (x + 1) * 18014398509481984 ≤ e
  --> hb : (-1 ≤ y ∧ y ≤ 1) ∧ -e ≤ ↑b - (y + 1) * 18014398509481984 ∧ ↑b - (y + 1) * 18014398509481984 ≤ e
  --> hc : (-1 ≤ z ∧ z ≤ 1) ∧ -e ≤ ↑c - (z + 1) * 18014398509481984 ∧ ↑c - (z + 1) * 18014398509481984 ≤ e
  refine ap_div (l := 3) (by norm_num) ?_ ?_ <;> simp only [Aq, abs_le] <;> push_cast <;> constructor <;> linarith
lemma ap_avg2 (ha : Ap a x e) (hb : Ap b y e) : Ap ((a + b) / 2) ((x + y) / 2) (e + 1) := by
  simp only [Ap, abs_le] at ha hb
  --> ha : (-1 ≤ x ∧ x ≤ 1) ∧ -e ≤ ↑a - (x + 1) * 18014398509481984 ∧ ↑a - (x + 1) * 18014398509481984 ≤ e
  --> hb : (-1 ≤ y ∧ y ≤ 1) ∧ -e ≤ ↑b - (y + 1) * 18014398509481984 ∧ ↑b - (y + 1) * 18014398509481984 ≤ e
  refine ap_div (l := 2) (by norm_num) ?_ ?_ <;> simp only [Aq, abs_le] <;> push_cast <;> constructor <;> linarith
lemma abs_sum_le_n {u : ℕ → ℝ} (h : ∀ k < n, |u k| ≤ e) : |∑ k ∈ range n, u k| ≤ n * e :=
  (abs_sum_le_sum_abs _ _).trans ((sum_le_sum fun k hk => h k (mem_range.1 hk)).trans (by simp))
lemma aq_sum {a : ℕ → ℕ} {x : ℕ → ℝ} (h : ∀ k < n, Ap (a k) (x k) e) : Aq (∑ k ∈ range n, a k) n (∑ k ∈ range n, x k) (n * e) := by
  simpa [Aq, ← sum_mul, sum_add_distrib] using abs_sum_le_n fun k hk => (h k hk).2
lemma ap_pad {a : ℕ → ℕ} {x : ℕ → ℝ} (hn : n ≤ 3) (h : ∀ k < n, Ap (a k) (x k) 390) :
    Ap ((∑ k ∈ range n, a k + (3 - n) * 18014398509481984) / 3) ((∑ k ∈ range n, x k) / 3) (390 + 1) := by
  have n3 : (n : ℝ) ≤ 3 := by exact_mod_cast hn
  have A := abs_le.1 (aq_sum h)
  --> A : -(↑n * 390) ≤ ↑(∑ k ∈ range n, a k) - (∑ k ∈ range n, x k + ↑n) * 18014398509481984 ∧ ↑(∑ k ∈ range n, a k) - (∑ k ∈ range n, x k + ↑n) * 18014398509481984 ≤ ↑n * 390
  refine ap_div (l := 3) (by norm_num) ((abs_sum_le_n fun k hk => (h k hk).1).trans (by push_cast; linarith)) ?_
  --> ⊢ Aq (∑ k ∈ range n, a k + (3 - n) * 18014398509481984) 3 (∑ k ∈ range n, x k) (↑3 * 390)
  rw [Aq, abs_le]; push_cast [Nat.cast_sub hn] at A ⊢; /-> A : -(↑n * 390) ≤ ∑ x ∈ range n, ↑(a x) - … ∧ ∑ x ∈ range n, ↑(a x) - … ≤ ↑n * 390  ⊢ -(3 * 390) ≤ ∑ x ∈ range n, ↑(a x) + (3 - ↑n) * 18014398509481984 - (∑ k ∈ range n, x k + 3) * 18014398509481984 ∧ ∑ x ∈ range n, ↑(a x) + (3 - ↑n) * 18014398509481984 - (∑ k ∈ range n, x k + 3) * 18014398509481984 ≤ 3 * 390 -/ constructor <;> linarith
lemma aq_row {M : ℕ} (h : Aq a l x e) (hb : xbad (xrow a l M) = 0) : |fv (xrow a l M) - M * x| ≤ M * e / SS := by
  have p := (xbad_eq hb).1
  --> p : 0 < xrow a l M
  have E : (xrow a l M : ℝ) = SS + (a - l * SS) * M := by
    unfold xrow at p ⊢
    --> p : 0 < 18014398509481984 + (a - l * 18014398509481984) * M - (l * 18014398509481984 - a) * M
    --> ⊢ ↑(18014398509481984 + (a - l * 18014398509481984) * M - (l * 18014398509481984 - a) * M) = …
    rw [Nat.cast_sub (Nat.lt_of_sub_pos p).le]
    --> ⊢ ↑(18014398509481984 + (a - l * 18014398509481984) * M) - ↑((l * 18014398509481984 - a) * M) = …
    rcases le_total a (l * 18014398509481984) with k | k <;> rw [Nat.sub_eq_zero_of_le k] <;> push_cast [Nat.cast_sub k] <;> ring
  have A := abs_le.1 h
  --> A : -e ≤ ↑a - (x + ↑l) * 18014398509481984 ∧ ↑a - (x + ↑l) * 18014398509481984 ≤ e
  rw [fv, E, abs_le]
  --> ⊢ -(↑M * e / 18014398509481984) ≤ (18014398509481984 + (↑a - ↑l * 18014398509481984) * ↑M) / 18014398509481984 - 1 - ↑M * x ∧ (18014398509481984 + (↑a - ↑l * 18014398509481984) * ↑M) / 18014398509481984 - 1 - ↑M * x ≤ ↑M * e / 18014398509481984
  constructor <;> linarith [mul_le_mul_of_nonneg_left A.1 M.cast_nonneg, mul_le_mul_of_nonneg_left A.2 M.cast_nonneg]

def Low (n : ℕ) (ω : ℕ → ℝ) (E : ℕ → ℕ → ℕ) (l : ℕ) (A : ℕ → ℕ → ℝ) (e : ℝ) : Prop :=
  ∃ (B : ℕ → ℕ → ℝ) (f : ℝ), (∀ i < n, ∀ j < n, B i j = B j i ∧ Aq (E i j) l (B i j) f) ∧
    ∀ c, quad n B c ≤ quad n A (fun i => ω i * c i) + (e - f) / SS * (n * ∑ i ∈ range n, c i ^ 2)
variable {ω : ℕ → ℝ} {E F : ℕ → ℕ → ℕ} {A B : ℕ → ℕ → ℝ}
lemma Low.add (h : Low n ω E a A e) (k : Low n ω F b B f) : Low n ω (fun i j => E i j + F i j) (a + b) (fun i j => A i j + B i j) (e + f) := by
  obtain ⟨C, p, h1, h2⟩ := h
  --> C : ℕ → ℕ → ℝ;  p : ℝ;  h1 : ∀ i < n, ∀ j < n, C i j = C j i ∧ Aq (E i j) a (C i j) p
  --> h2 : ∀ (c : ℕ → ℝ), quad n C c ≤ (quad n A fun i => ω i * c i) + (e - p) / 18014398509481984 * (↑n * ∑ i ∈ range n, c i ^ 2)
  obtain ⟨D, q, k1, k2⟩ := k
  --> D : ℕ → ℕ → ℝ;  q : ℝ;  k1 : ∀ i < n, ∀ j < n, D i j = D j i ∧ Aq (F i j) b (D i j) q
  --> k2 : ∀ (c : ℕ → ℝ), quad n D c ≤ (quad n B fun i => ω i * c i) + (f - q) / 18014398509481984 * (↑n * ∑ i ∈ range n, c i ^ 2)
  refine ⟨fun i j => C i j + D i j, p + q, fun i hi j hj => ?_, fun c => ?_⟩
  --> i : ℕ;  hi : i < n;  j : ℕ;  hj : j < n
  --> ⊢ (fun i j => C i j + D i j) i j = (fun i j => C i j + D i j) j i ∧ Aq ((fun i j => E i j + F i j) i j) (a + b) ((fun i j => C i j + D i j) i j) (p + q)
  · have u := h1 i hi j hj; have v := k1 i hi j hj
    --> u : C i j = C j i ∧ Aq (E i j) a (C i j) p;  v : D i j = D j i ∧ Aq (F i j) b (D i j) q
    simp only [Aq, abs_le] at u v ⊢; push_cast; refine ⟨?_, ?_, ?_⟩ <;> linarith
  --> c : ℕ → ℝ
  --> ⊢ quad n (fun i j => C i j + D i j) c ≤ (quad n (fun i j => A i j + B i j) fun i => ω i * c i) + (e + f - (p + q)) / 18014398509481984 * (↑n * ∑ i ∈ range n, c i ^ 2)
  · rw [quad_add, quad_add]; /-> ⊢ quad n C c + quad n D c ≤ ((quad n A fun i => ω i * c i) + quad n B fun i => ω i * c i) + … -/ linarith [h2 c, k2 c]
lemma Low.sum {E : ℕ → ℕ → ℕ → ℕ} {A : ℕ → ℕ → ℕ → ℝ} {e : ℕ → ℝ} (h : ∀ k < l, Low n ω (E k) 1 (A k) (e k)) :
    Low n ω (fun i j => ∑ k ∈ range l, E k i j) l (fun i j => ∑ k ∈ range l, A k i j) (∑ k ∈ range l, e k) := by
  induction l with
  --> h : ∀ k < 0, Low n ω (E k) 1 (A k) (e k)
  --> ⊢ Low n ω (fun i j => ∑ k ∈ range 0, E k i j) 0 (fun i j => ∑ k ∈ range 0, A k i j) (∑ k ∈ range 0, e k)
  | zero => exact ⟨fun _ _ => 0, 0, by simp [Aq], by simp [quad]⟩
  --> ih : (∀ k < l, Low n ω (E k) 1 (A k) (e k)) → Low n ω (fun i j => ∑ k ∈ range l, E k i j) l (fun i j => ∑ k ∈ range l, A k i j) (∑ k ∈ range l, e k)
  --> h : ∀ k < l + 1, Low n ω (E k) 1 (A k) (e k)
  --> ⊢ Low n ω (fun i j => ∑ k ∈ range (l + 1), E k i j) (l + 1) (fun i j => ∑ k ∈ range (l + 1), A k i j) (∑ k ∈ range (l + 1), e k)
  | succ l ih => simp only [sum_range_succ]; /-> ⊢ Low n ω (fun i j => ∑ k ∈ range l, E k i j + E l i j) (l + 1) (fun i j => ∑ k ∈ range l, A k i j + A l i j) (∑ k ∈ range l, e k + e l) -/ exact (ih fun k hk => h k (by omega)).add (h l (by omega))
lemma low_aq (s : ∀ i < n, ∀ j < n, A i j = A j i) (h : ∀ i < n, ∀ j < n, Aq (E i j) l (ω i * ω j * A i j) e) : Low n ω E l A e :=
  ⟨fun i j => ω i * ω j * A i j, e, fun i hi j hj => ⟨by simp only [s i hi j hj]; ring, h i hi j hj⟩, fun c => by
    --> ⊢ quad n (fun i j => ω i * ω j * A i j) c ≤ (quad n A fun i => ω i * c i) + (e - e) / 18014398509481984 * (↑n * ∑ i ∈ range n, c i ^ 2)
    rw [sub_self, zero_div, zero_mul, add_zero]; /-> ⊢ quad n (fun i j => ω i * ω j * A i j) c ≤ quad n A fun i => ω i * c i -/ exact (sum_congr rfl fun i _ => sum_congr rfl fun j _ => by ring).le⟩
lemma Ap.aq (h : Ap a x e) : Aq a 1 x e := by simpa [Aq] using h.2
lemma Ap.aq3 (h : Ap a (x / 3) e) : Aq (3 * a) 3 x (3 * e) := by
  have := abs_le.1 h.2; rw [Aq, abs_le]; push_cast; /-> this : -e ≤ ↑a - (x / 3 + 1) * 18014398509481984 ∧ ↑a - (x / 3 + 1) * 18014398509481984 ≤ e  ⊢ -(3 * e) ≤ 3 * ↑a - (x + 3) * 18014398509481984 ∧ 3 * ↑a - (x + 3) * 18014398509481984 ≤ 3 * e -/ constructor <;> linarith
lemma sum_abs_sq (c : ℕ → ℝ) : (∑ i ∈ range n, |c i|) ^ 2 ≤ n * ∑ i ∈ range n, c i ^ 2 := by
  simpa using sq_sum_le_card_mul_sum_sq (s := range n) (f := fun i => |c i|)
lemma quad_small (h : ∀ i < n, ∀ j < n, |A i j| ≤ e) (c : ℕ → ℝ) : quad n A c ≤ e * (n * ∑ i ∈ range n, c i ^ 2) := by
  rcases n.eq_zero_or_pos with rfl | p
  --> h : ∀ i < 0, ∀ j < 0, |A i j| ≤ e  ⊢ quad 0 A c ≤ e * (↑0 * ∑ i ∈ range 0, c i ^ 2)
  · simp [quad]
  --> p : n > 0
  refine le_trans ?_ (mul_le_mul_of_nonneg_left (sum_abs_sq c) ((abs_nonneg _).trans (h 0 p 0 p)))
  --> ⊢ quad n A c ≤ e * (∑ i ∈ range n, |c i|) ^ 2
  rw [sq, sum_mul_sum]; simp only [mul_sum]
  --> ⊢ quad n A c ≤ ∑ x ∈ range n, ∑ i ∈ range n, e * (|c x| * |c i|)
  refine sum_le_sum fun i hi => sum_le_sum fun j hj => (le_abs_self _).trans ?_
  --> i : ℕ;  hi : i ∈ range n;  j : ℕ;  hj : j ∈ range n  ⊢ |c i * A i j * c j| ≤ e * (|c i| * |c j|)
  rw [abs_mul, abs_mul]
  --> ⊢ |c i| * |A i j| * |c j| ≤ e * (|c i| * |c j|)
  linarith [mul_le_mul_of_nonneg_right (h i (mem_range.1 hi) j (mem_range.1 hj)) (mul_nonneg (abs_nonneg (c i)) (abs_nonneg (c j)))]
lemma low_row {s σ ρ m G : ℝ} {v r : ℕ → ℝ} (hE : ∀ i < n, ∀ j < n, Ap (E i j) (s * (v i * v j)) 6) (hs : s ≤ σ - 0.00009) (hσ : |σ| ≤ 1.01)
    (hG : G = σ * ρ ^ 2) (hv : ∀ i < n, |v i - ρ * (r i * ω i)| ≤ 522 * m / SS) : Low n ω E 1 (fun i j => G * (r i * r j)) (6 + m ^ 2 / 3000000) := by
  refine ⟨fun i j => s * (v i * v j), 6, fun i hi j hj => ⟨by ring, (hE i hi j hj).aq⟩, fun c => ?_⟩
  --> c : ℕ → ℝ
  --> ⊢ quad n (fun i j => s * (v i * v j)) c ≤ (quad n (fun i j => G * (r i * r j)) fun i => ω i * c i) + (6 + m ^ 2 / 3000000 - 6) / 18014398509481984 * (↑n * ∑ i ∈ range n, c i ^ 2)
  have Q := quad_small (n := n) (A := fun i j => (v i - ρ * (r i * ω i)) * (v j - ρ * (r j * ω j))) (e := (522 * m / SS) * (522 * m / SS))
    (fun i hi j hj => by rw [abs_mul]; exact mul_le_mul (hv i hi) (hv j hj) (abs_nonneg _) ((abs_nonneg _).trans (hv i hi))) c
  --> Q : quad n (fun i j => (v i - ρ * (r i * ω i)) * (v j - ρ * (r j * ω j))) c ≤ 522 * m / 18014398509481984 * (522 * m / 18014398509481984) * (↑n * ∑ i ∈ range n, c i ^ 2)
  rw [quad_outer] at Q
  --> Q : (∑ i ∈ range n, (v i - ρ * (r i * ω i)) * c i) * ∑ i ∈ range n, (v i - ρ * (r i * ω i)) * c i ≤ …
  rw [quad_mul, quad_mul, quad_outer, quad_outer, hG]
  --> ⊢ s * ((∑ i ∈ range n, v i * c i) * ∑ i ∈ range n, v i * c i) ≤ σ * ρ ^ 2 * ((∑ i ∈ range n, r i * (ω i * c i)) * ∑ i ∈ range n, r i * (ω i * c i)) + …
  simp only [sub_mul _ _ (c _), sum_sub_distrib, mul_assoc _ _ (c _), ← mul_sum] at Q
  --> Q : (∑ x ∈ range n, v x * c x - ρ * ∑ i ∈ range n, r i * (ω i * c i)) * (∑ x ∈ range n, v x * c x - ρ * ∑ i ∈ range n, r i * (ω i * c i)) ≤ …
  have N : 0 ≤ m ^ 2 * (n * ∑ i ∈ range n, c i ^ 2) := by positivity
  generalize (n : ℝ) * ∑ i ∈ range n, c i ^ 2 = C at *
  --> C : ℝ
  --> Q : (∑ x ∈ range n, v x * c x - ρ * ∑ i ∈ range n, r i * (ω i * c i)) * (∑ x ∈ range n, v x * c x - ρ * ∑ i ∈ range n, r i * (ω i * c i)) ≤ 522 * m / 18014398509481984 * (522 * m / 18014398509481984) * C
  --> N : 0 ≤ m ^ 2 * C
  --> ⊢ s * ((∑ i ∈ range n, v i * c i) * ∑ i ∈ range n, v i * c i) ≤ σ * ρ ^ 2 * ((∑ i ∈ range n, r i * (ω i * c i)) * ∑ i ∈ range n, r i * (ω i * c i)) + (6 + m ^ 2 / 3000000 - 6) / 18014398509481984 * C
  generalize ∑ i ∈ range n, v i * c i = a at *
  --> a : ℝ;  Q : (a - …) * (a - …) ≤ …  ⊢ s * (a * a) ≤ …
  generalize ∑ i ∈ range n, r i * (ω i * c i) = b at *
  --> b : ℝ
  --> Q : (a - ρ * b) * (a - ρ * b) ≤ 522 * m / 18014398509481984 * (522 * m / 18014398509481984) * C
  --> ⊢ s * (a * a) ≤ σ * ρ ^ 2 * (b * b) + (6 + m ^ 2 / 3000000 - 6) / 18014398509481984 * C
  have K : ∀ d : ℝ, s * a ^ 2 ≤ σ * (a - d) ^ 2 + 20000 * d ^ 2 := fun d => by
    --> d : ℝ  ⊢ s * a ^ 2 ≤ σ * (a - d) ^ 2 + 20000 * d ^ 2
    have := abs_le.1 hσ
    --> this : -1.01 ≤ σ ∧ σ ≤ 1.01
    have : 0 ≤ 20000 + σ - 12000 * σ ^ 2 := by nlinarith
    linarith [mul_le_mul_of_nonneg_right hs (sq_nonneg a), sq_nonneg (a - 12000 * σ * d), sq_nonneg a, mul_nonneg this (sq_nonneg d)]
  linarith [K (a - ρ * b)]
lemma Low.psd (h : Low n ω E l A e) (hω : ∀ i, ω i ≠ 0) {d : ℕ} (L : ℕ → ℕ → ℕ) (hd : e + 100 + 3 * n ≤ d)
    (hr : ∑ i ∈ range n, ∑ j ∈ range (i + 1), xfar ((if i < j then 0 else E i j) + (j + 1) * 18014398509481984)
      (l * 18014398509481984 + (if i = j then n * d else 0) + ∑ k ∈ range (j + 1), xmul (min 36028797018963968 (L i k)) (min 36028797018963968 (L j k))) = 0) : psd n A := by
  obtain ⟨B, f, h1, h2⟩ := h
  --> B : ℕ → ℕ → ℝ;  f : ℝ;  h1 : ∀ i < n, ∀ j < n, B i j = B j i ∧ Aq (E i j) l (B i j) f
  --> h2 : ∀ (c : ℕ → ℝ), quad n B c ≤ (quad n A fun i => ω i * c i) + (e - f) / 18014398509481984 * (↑n * ∑ i ∈ range n, c i ^ 2)
  simp only [sum_eq_zero_iff, mem_range] at hr
  --> hr : ∀ i < n, ∀ i_1 < i + 1, xfar ((if i < i_1 then 0 else E i i_1) + (i_1 + 1) * 18014398509481984) ((l * 18014398509481984 + if i = i_1 then n * d else 0) + ∑ k ∈ range (i_1 + 1), xmul (min 36028797018963968 (L i k)) (min 36028797018963968 (L i_1 k))) = 0
  set v : ℕ → ℕ → ℝ := fun k i => if k ≤ i then fv (min 36028797018963968 (L i k)) else 0
  have W : ∀ i < n, ∀ j ≤ i, |(if i = j then n * d / SS else 0) + ∑ k ∈ range n, v k i * v k j - B i j| ≤ (f + 100 + 3 * n) / SS := fun i hi j hj => by
    --> i : ℕ;  hi : i < n;  j : ℕ;  hj : j ≤ i
    --> ⊢ |(if i = j then ↑n * ↑d / 18014398509481984 else 0) + ∑ k ∈ range n, v k i * v k j - B i j| ≤ (f + 100 + 3 * ↑n) / 18014398509481984
    have r := hr i hi j (by omega)
    --> r : xfar ((if i < j then 0 else E i j) + (j + 1) * 18014398509481984) ((l * 18014398509481984 + if i = j then n * d else 0) + ∑ k ∈ range (j + 1), xmul (min 36028797018963968 (L i k)) (min 36028797018963968 (L j k))) = 0
    rw [if_neg (not_lt.2 hj)] at r
    --> r : xfar (E i j + (j + 1) * 18014398509481984) … = 0
    have X : ∀ {a b : ℕ}, xfar a b = 0 → (a : ℝ) ≤ b + 100 ∧ (b : ℝ) ≤ a + 100 := fun h => by
      --> h : xfar a✝ b✝ = 0  ⊢ ↑a✝ ≤ ↑b✝ + 100 ∧ ↑b✝ ≤ ↑a✝ + 100
      unfold xfar at h; split_ifs at h with c; /-> c : a✝ ≤ b✝ + 100 ∧ b✝ ≤ a✝ + 100;  h : 0 = 0 -/ exact_mod_cast c
    have r := X r
    --> r : ↑… ≤ ↑… + 100 ∧ ↑((l * 18014398509481984 + if i = j then n * d else 0) + ∑ k ∈ range (j + 1), xmul (min 36028797018963968 (L i k)) (min 36028797018963968 (L j k))) ≤ ↑(E i j + (j + 1) * 18014398509481984) + 100
    have s := abs_le.1 (aq_sum (n := j + 1) fun k _ => (ap_fv (min_le_left _ (L i k))).mul (ap_fv (min_le_left _ (L j k))) (by norm_num))
    have b := abs_le.1 (h1 i hi j (by omega)).2
    --> b : -f ≤ ↑(E i j) - (B i j + ↑l) * 18014398509481984 ∧ ↑(E i j) - (B i j + ↑l) * 18014398509481984 ≤ f
    have e : ∑ k ∈ range n, v k i * v k j = ∑ k ∈ range (j + 1), fv (min 36028797018963968 (L i k)) * fv (min 36028797018963968 (L j k)) := by
      rw [← sum_subset (range_mono (show j + 1 ≤ n by omega)) fun k _ hk => by simp only [v, if_neg (show ¬k ≤ j by rw [mem_range] at hk; omega), mul_zero]]
      --> ⊢ ∑ x ∈ range (j + 1), v x i * v x j = …
      exact sum_congr rfl fun k hk => by rw [mem_range] at hk; /-> k : ℕ;  hk : k < j + 1  ⊢ v k i * v k j = fv (min 36028797018963968 (L i k)) * fv (min 36028797018963968 (L j k)) -/ simp only [v, if_pos (show k ≤ j by omega), if_pos (show k ≤ i by omega)]
    have jn : (j : ℝ) + 1 ≤ n := by exact_mod_cast (show j + 1 ≤ n by omega)
    rw [e, abs_le]; /-> ⊢ -((f + 100 + 3 * ↑n) / 18014398509481984) ≤ … + ∑ k ∈ range (j + 1), fv (min 36028797018963968 (L i k)) * fv (min 36028797018963968 (L j k)) - B i j ∧ (if i = j then ↑n * ↑d / 18014398509481984 else 0) + ∑ k ∈ range (j + 1), fv (min 36028797018963968 (L i k)) * fv (min 36028797018963968 (L j k)) - B i j ≤ … -/ split_ifs at r ⊢ <;> push_cast at r s <;> constructor <;> linarith
  intro x
  obtain ⟨c, rfl⟩ : ∃ c : ℕ → ℝ, x = fun i => ω i * c i := ⟨fun i => x i / ω i, funext fun i => (mul_div_cancel₀ _ (hω i)).symm⟩
  --> ⊢ 0 ≤ ∑ i ∈ range n, ∑ j ∈ range n, (fun i => ω i * c i) i * A i j * (fun i => ω i * c i) j
  have Q := quad_small (n := n) (A := fun i j => (if i = j then n * d / SS else 0) + ∑ k ∈ range n, v k i * v k j - B i j) (e := (f + 100 + 3 * n) / SS) (fun i hi j hj => by
    --> i : ℕ;  hi : i < n;  j : ℕ;  hj : j < n
    --> ⊢ |(if i = j then ↑n * ↑d / 18014398509481984 else 0) + ∑ k ∈ range n, v k i * v k j - B i j| ≤ (f + 100 + 3 * ↑n) / 18014398509481984
    rcases le_total j i with l | l
    --> h1 : ∀ i < n, ∀ j < n, B i j = B j i ∧ Aq (E i j) l✝ (B i j) f
    --> hr : ∀ i < n, ∀ i_1 < i + 1, xfar … ((l✝ * 18014398509481984 + if i = i_1 then n * d else 0) + …) = 0
    --> l : j ≤ i
    · exact W i hi j l
    --> h1 : ∀ i < n, ∀ j < n, B i j = B j i ∧ Aq (E i j) l✝ (B i j) f
    --> hr : ∀ i < n, ∀ i_1 < i + 1, xfar … ((l✝ * 18014398509481984 + if i = i_1 then n * d else 0) + …) = 0
    --> l : i ≤ j
    · simpa only [(h1 i hi j hj).1, eq_comm (a := i), mul_comm (v _ i)] using W j hj i l) c
  --> Q : quad n (fun i j => (if i = j then ↑n * ↑d / 18014398509481984 else 0) + ∑ k ∈ range n, v k i * v k j - B i j) c ≤ (f + 100 + 3 * ↑n) / 18014398509481984 * (↑n * ∑ i ∈ range n, c i ^ 2)
  rw [quad_sub, quad_add, quad_diagonal (fun _ => n * d / SS), quad_sum, ← mul_sum] at Q
  --> Q : ↑n * ↑d / 18014398509481984 * ∑ i ∈ range n, c i ^ 2 + ∑ a ∈ range n, quad n (fun i j => v a i * v a j) c - quad n B c ≤ …
  have p : 0 ≤ ∑ k ∈ range n, quad n (fun i j => v k i * v k j) c := sum_nonneg fun k _ => by rw [quad_outer]; /-> k : ℕ;  x✝ : k ∈ range n  ⊢ 0 ≤ (∑ i ∈ range n, v k i * c i) * ∑ i ∈ range n, v k i * c i -/ exact mul_self_nonneg _
  show 0 ≤ quad n A _
  --> ⊢ 0 ≤ quad n A fun i => ω i * c i
  linarith [h2 c, mul_le_mul_of_nonneg_right hd (show 0 ≤ n * ∑ i ∈ range n, c i ^ 2 by positivity)]

lemma yk_le (t : ℕ) : yk t ≤ 3 := by
  by_cases h : t < 16
  --> h : t < 16
  · revert t; /-> ⊢ ∀ t < 16, yk t ≤ 3 -/ decide +kernel
  --> h : ¬t < 16
  · have : 2233312213111111 / 10 ^ t = 0 := Nat.div_eq_of_lt (lt_of_lt_of_le (by norm_num) (Nat.pow_le_pow_right (by norm_num) (not_lt.1 h)))
    simp [yk, this]
def rRow (g : ℕ) (f : ℕ → ℕ → ℝ) (j : ℕ) : ℝ := ∑ k ∈ range (Glen g j), Gf g j k * ∑ q ∈ range (yk (Gt g (Gst g j + k))), f (Gst g j + k) q
lemma rows_low {g : ℕ} (ok : groupok g) (J : ℕ → ℕ → ℕ → ℕ) (f : ℕ → ℕ → ℕ → ℝ) (M sg : ℕ → ℕ) (F R : ℕ → ℕ → ℕ)
    (hJ : ∀ i < n, ∀ p < Gn g, ∀ k < yk (Gt g p), Ap (J i p k) (ω i * (∏ d ∈ range 3, pwt g p d) * f i p k) 390)
    (hR : ∀ i j, R i j = xrow (∑ k ∈ range (Glen g j), xmul (F j k) ((∑ q ∈ range (yk (Gt g (Gst g j + k))), J i (Gst g j + k) q + (3 - yk (Gt g (Gst g j + k))) * 18014398509481984) / 3)) (Glen g j) (M j))
    (hF : ∀ j k, F j k = if k < Glen g j then cv 18014398509481984 (3 * rwt g j * Gf g j k / (∏ d ∈ range 3, pwt g (Gst g j + k) d) / M j) else 1)
    (hs : ∀ j, sg j = cv 0 (Gsg g j / rwt g j ^ 2 - 0.0001)) (hM : ∀ j, M j ≠ 0)
    (b1 : ∀ j < Gnf g, xbad (sg j) = 0 ∧ ∀ k < Glen g j, xbad (F j k) = 0) (b2 : ∀ i < n, ∀ j < Gnf g, xbad (R i j) = 0) :
    Low n ω (fun i j => ∑ k ∈ range (Gnf g), xmul (xmul (sg k) (R i k)) (R j k)) (Gnf g)
      (fun i j => ∑ k ∈ range (Gnf g), Gsg g k * (rRow g (f i) k * rRow g (f j) k)) (∑ k ∈ range (Gnf g), (6 + ((M k : ℝ) * Glen g k) ^ 2 / 3000000)) := by
  refine Low.sum fun j hj => ?_
  --> j : ℕ;  hj : j < Gnf g
  --> ⊢ Low n ω (fun i j_1 => xmul (xmul (sg j) (R i j)) (R j_1 j)) 1 (fun i j_1 => Gsg g j * (rRow g (f i) j * rRow g (f j_1) j)) (6 + (↑(M j) * ↑(Glen g j)) ^ 2 / 3000000)
  have S := ap_cv (hs j ▸ (b1 j hj).1)
  --> S : Ap (cv 0 (Gsg g j / rwt g j ^ 2 - 1e-4)) (Gsg g j / rwt g j ^ 2 - 1e-4) 128
  rw [← hs] at S; simp only [Ap, abs_le] at S
  --> S : (-1 ≤ Gsg g j / rwt g j ^ 2 - 1e-4 ∧ Gsg g j / rwt g j ^ 2 - 1e-4 ≤ 1) ∧ -128 ≤ ↑(sg j) - (Gsg g j / rwt g j ^ 2 - 1e-4 + 1) * 18014398509481984 ∧ ↑(sg j) - (Gsg g j / rwt g j ^ 2 - 1e-4 + 1) * 18014398509481984 ≤ 128
  have rp : 0 < rwt g j := exp_pos _
  have V := fun i hi => ap_fv (xbad_eq (b2 i hi j hj)).2
  --> V : ∀ i < n, Ap (R i j) (fv (R i j)) 0
  refine low_row (s := fv (sg j)) (σ := Gsg g j / rwt g j ^ 2) (ρ := rwt g j) (v := fun i => fv (R i j))
    (fun i hi k hk => (((ap_fv (xbad_eq (b1 j hj).1).2).mul (V i hi) (by norm_num)).mul (V k hk) (by norm_num)).mono (by ring) (by norm_num))
    (by unfold fv; linarith) (by rw [abs_le]; constructor <;> linarith) (by field_simp) fun i hi => ?_
  --> i : ℕ;  hi : i < n
  --> ⊢ |fv (R i j) - rwt g j * (rRow g (f i) j * ω i)| ≤ 522 * (↑(M j) * ↑(Glen g j)) / 18014398509481984
  have A := aq_row (aq_sum (n := Glen g j) fun k hk => Ap.mul (a := F j k) (e := 128) (x := 3 * rwt g j * Gf g j k / (∏ d ∈ range 3, pwt g (Gst g j + k) d) / M j)
    (by have := (b1 j hj).2 k hk; rw [hF, if_pos hk] at this ⊢; /-> k : ℕ;  hk : k < Glen g j;  this : xbad (cv 18014398509481984 ((3 * rwt g j * Gf g j k / ∏ d ∈ range 3, pwt g (Gst g j + k) d) / ↑(M j))) = 0  ⊢ Ap (cv 18014398509481984 ((3 * rwt g j * Gf g j k / ∏ d ∈ range 3, pwt g (Gst g j + k) d) / ↑(M j))) ((3 * rwt g j * Gf g j k / ∏ d ∈ range 3, pwt g (Gst g j + k) d) / ↑(M j)) 128 -/ exact ap_cv this)
    (ap_pad (yk_le _) (hJ i hi (Gst g j + k) (by have := ok.2.1 j hj; omega))) (by norm_num)) (hR i j ▸ b2 i hi j hj)
  rw [← hR] at A
  --> A : |fv (R i j) - ↑(M j) * ∑ k ∈ range (Glen g j), (3 * rwt g j * Gf g j k / ∏ d ∈ range 3, pwt g (Gst g j + k) d) / ↑(M j) * ((∑ k_1 ∈ range (yk (Gt g (Gst g j + k))), (ω i * ∏ d ∈ range 3, pwt g (Gst g j + k) d) * f i (Gst g j + k) k_1) / 3)| ≤ ↑(M j) * (↑(Glen g j) * (128 + (390 + 1) + 3)) / 18014398509481984
  convert A using 1
  --> ⊢ … = |fv (R i j) - ↑(M j) * ∑ k ∈ range (Glen g j), (3 * rwt g j * Gf g j k / ∏ d ∈ range 3, pwt g (Gst g j + k) d) / ↑(M j) * ((∑ k_1 ∈ range (yk (Gt g (Gst g j + k))), (ω i * ∏ d ∈ range 3, pwt g (Gst g j + k) d) * f i (Gst g j + k) k_1) / 3)|
  · congr 2
    --> ⊢ rwt g j * (rRow g (f i) j * ω i) = …
    simp only [← mul_sum, rRow]
    --> ⊢ rwt g j * ((∑ k ∈ range (Glen g j), Gf g j k * ∑ q ∈ range (yk (Gt g (Gst g j + k))), f i (Gst g j + k) q) * ω i) = ↑(M j) * ∑ x ∈ range (Glen g j), (3 * rwt g j * Gf g j x / ∏ d ∈ range 3, pwt g (Gst g j + x) d) / ↑(M j) * (((ω i * ∏ d ∈ range 3, pwt g (Gst g j + x) d) * ∑ i_1 ∈ range (yk (Gt g (Gst g j + x))), f i (Gst g j + x) i_1) / 3)
    rw [sum_mul, mul_sum, mul_sum]
    --> ⊢ ∑ i_1 ∈ range (Glen g j), rwt g j * ((Gf g j i_1 * ∑ q ∈ range (yk (Gt g (Gst g j + i_1))), f i (Gst g j + i_1) q) * ω i) = ∑ i_1 ∈ range (Glen g j), ↑(M j) * ((3 * rwt g j * Gf g j i_1 / ∏ d ∈ range 3, pwt g (Gst g j + i_1) d) / ↑(M j) * (((ω i * ∏ d ∈ range 3, pwt g (Gst g j + i_1) d) * ∑ i_2 ∈ range (yk (Gt g (Gst g j + i_1))), f i (Gst g j + i_1) i_2) / 3))
    refine sum_congr rfl fun k _ => ?_
    --> k : ℕ;  x✝ : k ∈ range (Glen g j)
    --> ⊢ rwt g j * ((Gf g j k * ∑ q ∈ range (yk (Gt g (Gst g j + k))), f i (Gst g j + k) q) * ω i) = ↑(M j) * ((3 * rwt g j * Gf g j k / ∏ d ∈ range 3, pwt g (Gst g j + k) d) / ↑(M j) * (((ω i * ∏ d ∈ range 3, pwt g (Gst g j + k) d) * ∑ i_1 ∈ range (yk (Gt g (Gst g j + k))), f i (Gst g j + k) i_1) / 3))
    have : 0 < ∏ d ∈ range 3, pwt g (Gst g j + k) d := prod_pos fun _ _ => exp_pos _
    have : (M j : ℝ) ≠ 0 := by exact_mod_cast hM j
    field_simp
  --> ⊢ … = ↑(M j) * (↑(Glen g j) * (128 + (390 + 1) + 3)) / 18014398509481984
  · ring
end LB
end
end

-- Module LTile1
section
noncomputable section
namespace LB
open QM Numerics Real Finset
local notation "SS" => (18014398509481984 : ℝ)
def xz (x z : ℝ) : Space := !₂[x, 0, z]
def en (t : ℕ) (X : Space) (d : Fin 3) (i j k : ℕ) : ℝ := ent t d (Fu (TF t) i d) (Fu (TF t) j d) k (X d)
def rT (t : ℕ) (X : Space) (a b c i j : ℕ) : ℝ := en t X 0 i j a * en t X 1 i j b * en t X 2 i j c
def rC (t : ℕ) (X : Space) (a b i j : ℕ) : ℝ := rT t X a b b i j + rT t X b a b i j + rT t X b b a i j
def rQ (t : ℕ) (X : Space) (i j : ℕ) : ℝ := 1024 * rC t X 2 0 i j + 2 * rC t X 0 1 i j
def rF (t g : ℕ) (X B : Space) (i p k : ℕ) : ℝ := f1 t g 0 (Fu (TF t) i 0) p k (X 0) (B 0) * f1 t g 1 (Fu (TF t) i 1) p k (X 1) (B 1) * f1 t g 2 (Fu (TF t) i 2) p k (X 2) (B 2)
def rG (t g : ℕ) (X B : Space) (i j : ℕ) : ℝ := ∑ k ∈ range (Gnf g), Gsg g k * (rRow g (rF t g X B i) k * rRow g (rF t g X B j) k)
def rA (t : ℕ) (X : Space) (i j : ℕ) : ℝ := (1 - teps t) * rC t X 1 0 i j + -rC t X 4 3 i j + ∑ k ∈ range (gnw (TD t) + gnw (TH t)), -rT t X (5 + k) (5 + k) (5 + k) i j + rG t (TD t) X 0 i j + rG t (TH t) X X i j
def VertexOK (t : ℕ) (X : Space) (c : ℝ) : Prop := ∃ (nk : ℕ) (y : ℕ → ℕ → ℝ), ∑ k ∈ range nk, 1.0002 * quad (Fn (TF t)) (rQ t X) (y k) ≤ c ∧
  psd (Fn (TF t)) fun i j => rA t X i j + ∑ k ∈ range nk, 1.0002 * ((∑ l ∈ range (Fn (TF t)), y k l * rC t X 1 0 i l) * ∑ l ∈ range (Fn (TF t)), y k l * rC t X 1 0 j l)
structure TB (t : ℕ) : Prop where
  A : AtomFact0
  D : groupok (TD t)
  H : groupok (TH t)
  b : tilebasic t
variable {t : ℕ}
lemma TB.fam (h : TB t) {i d : ℕ} (hi : i < Fn (TF t)) (hd : d < 3) : 0 < Fe (TF t) (Fu (TF t) i d) ∧ Fu (TF t) i d < Fnu (TF t) := h.b.2.2.2.1 i hi d hd
lemma TB.aH (h : TB t) : atomok (tH t) := g_atom h.A h.H (by norm_num)
lemma lpos_k {L k : ℕ} (h : Lpos L) (hk : k < Ln L) : 0 ≤ La L k ∧ 0 ≤ Lc L k := by
  have := h k hk; /-> this : 0 < La L k ∧ 0 < Lc L k -/ constructor <;> linarith [this.1, this.2]
lemma tr2_symm {a b g : ℝ} (h : 0 < a + b + g) (d e A i B j C) : tr2 d e a A i b B j g C = tr2 e d b B j a A i g C := by
  rw [← (tr2_int h A B C d e i j).2, ← (tr2_int (a := b) (b := a) (g := g) (by linarith) B A C e d j i).2]
  --> ⊢ ∫ (x : ℝ), (fun x => rexp (-g * (x - C) ^ 2) * (gd d a A i x * gd e b B j x)) x = ∫ (x : ℝ), (fun x => rexp (-g * (x - C) ^ 2) * (gd e b B j x * gd d a A i x)) x
  congr 1; ext x; /-> x : ℝ  ⊢ (fun x => rexp (-g * (x - C) ^ 2) * (gd d a A i x * gd e b B j x)) x = (fun x => rexp (-g * (x - C) ^ 2) * (gd e b B j x * gd d a A i x)) x -/ ring
lemma en_symm (h : TB t) (X d) {i j k : ℕ} (hi : i < Fn (TF t)) (hj : j < Fn (TF t)) (hk : k < 5 + (gnw (TD t) + gnw (TH t))) : en t X d i j k = en t X d j i k := by
  have a := (h.fam hi d.2).1; have b := (h.fam hj d.2).1
  --> a : 0 < Fe (TF t) (Fu (TF t) i ↑d);  b : 0 < Fe (TF t) (Fu (TF t) j ↑d)
  unfold en
  --> ⊢ ent t (↑d) (Fu (TF t) i ↑d) (Fu (TF t) j ↑d) k (X.ofLp d) = ent t (↑d) (Fu (TF t) j ↑d) (Fu (TF t) i ↑d) k (X.ofLp d)
  generalize Fu (TF t) i d = u at *; generalize Fu (TF t) j d = v at *
  --> u : ℕ;  a : 0 < Fe (TF t) u;  v : ℕ;  b : 0 < Fe (TF t) v
  --> ⊢ ent t (↑d) u v k (X.ofLp d) = ent t (↑d) v u k (X.ofLp d)
  have s : ∀ g, 0 ≤ g → ∀ e p C, int1 t d e u v p g C = int1 t d e v u p g C := fun g hg e p C => tr2_symm (by linarith) ..
  have w : ∀ g, groupok g → ∀ k < gnw g, ∀ p b, w1 t g d u v k p b = w1 t g d v u k p b := by
    intro g hg k hk p b
    --> hk✝ : k✝ < 5 + (gnw (TD t) + gnw (TH t));  g : ℕ;  hg : groupok g;  hk : k < gnw g;  p b : ℝ
    unfold w1 gnw at *
    --> hk✝ : k✝ < 5 + (Ln (AW (Ga (TD t) 0)) + Ln (AW (Ga (TD t) 1)) + (Ln (AW (Ga (TH t) 0)) + Ln (AW (Ga (TH t) 1))))
    --> hk : k < Ln (AW (Ga g 0)) + Ln (AW (Ga g 1))
    --> ⊢ (if k < Ln (AW (Ga g 0)) then wa1 t g (↑d) u v 0 k p b else wa1 t g (↑d) u v 1 (k - Ln (AW (Ga g 0))) p b) = if k < Ln (AW (Ga g 0)) then wa1 t g (↑d) v u 0 k p b else wa1 t g (↑d) v u 1 (k - Ln (AW (Ga g 0))) p b
    split_ifs with c
    --> c : k < Ln (AW (Ga g 0))  ⊢ wa1 t g (↑d) u v 0 k p b = wa1 t g (↑d) v u 0 k p b
    · unfold wa1; /-> ⊢ (if ↑d = 1 then (1 + As (Ga g 0)) * Lc (AW (Ga g 0)) k else 1) * int1 t (↑d) 0 u v p (La (AW (Ga g 0)) k) (b + onz (↑d) (gz g 0)) = (if ↑d = 1 then (1 + As (Ga g 0)) * Lc (AW (Ga g 0)) k else 1) * int1 t (↑d) 0 v u p (La (AW (Ga g 0)) k) (b + onz (↑d) (gz g 0)) -/ rw [s _ (lpos_k (atom_b (g_atom h.A hg (by norm_num))).W c).1]
    --> c : ¬k < Ln (AW (Ga g 0))
    --> ⊢ wa1 t g (↑d) u v 1 (k - Ln (AW (Ga g 0))) p b = wa1 t g (↑d) v u 1 (k - Ln (AW (Ga g 0))) p b
    · unfold wa1; /-> ⊢ (if ↑d = 1 then (1 + As (Ga g 1)) * Lc (AW (Ga g 1)) (k - Ln (AW (Ga g 0))) else 1) * int1 t (↑d) 0 u v p (La (AW (Ga g 1)) (k - Ln (AW (Ga g 0)))) (b + onz (↑d) (gz g 1)) = (if ↑d = 1 then (1 + As (Ga g 1)) * Lc (AW (Ga g 1)) (k - Ln (AW (Ga g 0))) else 1) * int1 t (↑d) 0 v u p (La (AW (Ga g 1)) (k - Ln (AW (Ga g 0)))) (b + onz (↑d) (gz g 1)) -/ rw [s _ (lpos_k (atom_b (g_atom h.A hg (a := 1) (by norm_num))).W (by omega)).1]
  unfold ent
  simp only [s 0 le_rfl, s _ (atom_b h.aH).ma.le]
  split_ifs <;> first | with_reducible rfl | skip
  --> h✝⁵ : ¬k = 0;  h✝⁴ : ¬k = 1;  h✝³ : ¬k = 2;  h✝² : ¬k = 3;  h✝¹ : ¬k = 4;  h✝ : k < 5 + gnw (TD t)
  --> ⊢ w1 t (TD t) (↑d) u v (k - 5) (X.ofLp d) 0 = w1 t (TD t) (↑d) v u (k - 5) (X.ofLp d) 0
  · exact w _ h.D _ (by omega) ..
  --> h✝⁵ : ¬k = 0;  h✝⁴ : ¬k = 1;  h✝³ : ¬k = 2;  h✝² : ¬k = 3;  h✝¹ : ¬k = 4;  h✝ : ¬k < 5 + gnw (TD t)
  --> ⊢ w1 t (TH t) (↑d) u v (k - (5 + gnw (TD t))) (X.ofLp d) (X.ofLp d) = w1 t (TH t) (↑d) v u (k - (5 + gnw (TD t))) (X.ofLp d) (X.ofLp d)
  · exact w _ h.H _ (by omega) ..
lemma rT_symm (h : TB t) (X) {i j a b c : ℕ} (hi : i < Fn (TF t)) (hj : j < Fn (TF t)) (ha : a < 5 + (gnw (TD t) + gnw (TH t))) (hb : b < 5 + (gnw (TD t) + gnw (TH t))) (hc : c < 5 + (gnw (TD t) + gnw (TH t))) : rT t X a b c i j = rT t X a b c j i := by
  unfold rT; /-> ⊢ en t X 0 i j a * en t X 1 i j b * en t X 2 i j c = en t X 0 j i a * en t X 1 j i b * en t X 2 j i c -/ rw [en_symm h X 0 hi hj ha, en_symm h X 1 hi hj hb, en_symm h X 2 hi hj hc]
lemma rC_symm (h : TB t) (X) {i j a b : ℕ} (hi : i < Fn (TF t)) (hj : j < Fn (TF t)) (ha : a < 5) (hb : b < 5) : rC t X a b i j = rC t X a b j i := by
  unfold rC; /-> ⊢ rT t X a b b i j + rT t X b a b i j + rT t X b b a i j = rT t X a b b j i + rT t X b a b j i + rT t X b b a j i -/ refine congrArg₂ _ (congrArg₂ _ ?_ ?_) ?_ <;> apply rT_symm h X hi hj <;> omega

lemma vertex_core (h : TB t) (X : Space) (ω : ℕ → ℝ) (hω : ∀ i, ω i ≠ 0) (T3 : ℕ → ℕ → ℕ → ℕ → ℕ → ℕ) (ce nk M : ℕ) (yy ED EH L : ℕ → ℕ → ℕ) (MD MH : ℕ → ℕ) :
    let n := Fn (TF t)
    let nw := gnw (TD t) + gnw (TH t)
    let cyc (i j x y : ℕ) : ℕ := (T3 i j x y y + T3 i j y x y + T3 i j y y x) / 3
    let Q (i j : ℕ) : ℕ := (cyc i j 2 0 + xmul (18014398509481984 + 35184372088832) (cyc i j 0 1)) / 2
    let KY (i k : ℕ) : ℕ := xrow (∑ j ∈ range n, xmul (yy k j) (cyc i j 1 0)) n M
    let off := 6 + nw + Gnf (TD t) + Gnf (TH t) + nk
    (∀ i < n, ∀ j < n, ∀ a < 5 + nw, ∀ b < 5 + nw, ∀ c < 5 + nw, Ap (T3 i j a b c) (ω i * ω j * rT t X a b c i j) 390) →
    Ap ce (1 - teps t) 128 → (∀ k i, yy k i ≤ 36028797018963968) → (∀ i < n, ∀ k < nk, xbad (KY i k) = 0) →
    Low n ω ED (Gnf (TD t)) (rG t (TD t) X 0) (∑ k ∈ range (Gnf (TD t)), (6 + ((MD k : ℝ) * Glen (TD t) k) ^ 2 / 3000000)) →
    Low n ω EH (Gnf (TH t)) (rG t (TH t) X X) (∑ k ∈ range (Gnf (TH t)), (6 + ((MH k : ℝ) * Glen (TH t) k) ^ 2 / 3000000)) →
    ∑ i ∈ range n, ∑ j ∈ range (i + 1), xfar ((if i < j then 0 else 3 * xmul ce (cyc i j 1 0) + 3 * (36028797018963968 - cyc i j 4 3) + ∑ k ∈ range nw, (36028797018963968 - T3 i j (5 + k) (5 + k) (5 + k)) + ED i j + EH i j + ∑ k ∈ range nk, xmul (KY i k) (KY j k)) + (j + 1) * 18014398509481984)
      (off * 18014398509481984 + (if i = j then n * (5000 + 400 * nw + 12 * off + 4 * n + (∑ j ∈ range (Gnf (TD t)), (MD j * Glen (TD t) j) ^ 2 + ∑ j ∈ range (Gnf (TH t)), (MH j * Glen (TH t) j) ^ 2 + nk * (M * n) ^ 2) / 3000000) else 0) + ∑ k ∈ range (j + 1), xmul (min 36028797018963968 (L i k)) (min 36028797018963968 (L j k))) = 0 →
    VertexOK t X (1.0002 * 2048 / 3 * (M : ℝ) ^ 2 * ∑ k ∈ range nk, ∑ i ∈ range n, (((yy k i : ℝ) / SS - 1) * (((∑ j ∈ range n, xmul (yy k j) (Q i j) : ℕ) : ℝ) / SS - n) + |(yy k i : ℝ) / SS - 1| * (((n * 410 : ℕ) : ℝ) / SS))) := by
  intro n nw cyc Q KY off hT hce hy hKY lD lH hr
  --> n nw : ℕ;  cyc : ℕ → ℕ → ℕ → ℕ → ℕ;  Q KY : ℕ → ℕ → ℕ;  off : ℕ
  --> hT : ∀ i < n, ∀ j < n, ∀ a < 5 + nw, ∀ b < 5 + nw, ∀ c < 5 + nw, Ap (T3 i j a b c) (ω i * ω j * rT t X a b c i j) 390
  --> hce : Ap ce (1 - teps t) 128;  hy : ∀ (k i : ℕ), yy k i ≤ 36028797018963968
  --> hKY : ∀ i < n, ∀ k < nk, xbad (KY i k) = 0
  --> lD : Low n ω ED (Gnf (TD t)) (rG t (TD t) X 0) (∑ k ∈ range (Gnf (TD t)), (6 + (↑(MD k) * ↑(Glen (TD t) k)) ^ 2 / 3000000))
  --> lH : Low n ω EH (Gnf (TH t)) (rG t (TH t) X X) (∑ k ∈ range (Gnf (TH t)), (6 + (↑(MH k) * ↑(Glen (TH t) k)) ^ 2 / 3000000))
  have hC : ∀ i < n, ∀ j < n, ∀ a < 5, ∀ b < 5, Ap (cyc i j a b) (ω i * ω j * rC t X a b i j / 3) 391 := fun i hi j hj a ha b hb =>
    have A : a < 5 + nw := Nat.lt_add_right _ ha
    have B : b < 5 + nw := Nat.lt_add_right _ hb
    (ap_avg3 (hT i hi j hj a A b B b B) (hT i hi j hj b B a A b B) (hT i hi j hj b B b B a A)).mono (by unfold rC; ring) (by norm_num)
  have h9 : Ap (18014398509481984 + 35184372088832) (1 / 512) 0 := by unfold Ap; /-> ⊢ |1 / 512| ≤ 1 ∧ |↑(18014398509481984 + 35184372088832) - (1 / 512 + 1) * 18014398509481984| ≤ 0 -/ norm_num [abs_le]
  have hQ : ∀ i < n, ∀ j < n, Ap (Q i j) (ω i * ω j * rQ t X i j / 6144) 400 := fun i hi j hj =>
    (ap_avg2 (e := 399) ((hC i hi j hj 2 (by norm_num) 0 (by norm_num)).mono rfl (by norm_num)) ((h9.mul (hC i hi j hj 0 (by norm_num) 1 (by norm_num)) (by norm_num)).mono rfl (by norm_num))).mono (by unfold rQ; ring) (by norm_num)
  refine ⟨nk, fun k j => M * fv (yy k j) * ω j / 3, ?_, ?_⟩
  --> ⊢ ∑ k ∈ range nk, 1.0002 * quad (Fn (TF t)) (rQ t X) ((fun k j => ↑M * fv (yy k j) * ω j / 3) k) ≤ 1.0002 * 2048 / 3 * ↑M ^ 2 * …
  · clear hr
    rw [mul_sum (range nk)]
    --> ⊢ … ≤ ∑ i ∈ range nk, 1.0002 * 2048 / 3 * ↑M ^ 2 * ∑ i_1 ∈ range n, ((↑(yy i i_1) / 18014398509481984 - 1) * (↑(∑ j ∈ range n, xmul (yy i j) (Q i_1 j)) / 18014398509481984 - ↑n) + |↑(yy i i_1) / 18014398509481984 - 1| * (↑(n * 410) / 18014398509481984))
    refine sum_le_sum fun k _ => ?_
    --> k : ℕ;  x✝ : k ∈ range nk
    --> ⊢ … ≤ 1.0002 * 2048 / 3 * ↑M ^ 2 * ∑ i ∈ range n, ((↑(yy k i) / 18014398509481984 - 1) * (↑(∑ j ∈ range n, xmul (yy k j) (Q i j)) / 18014398509481984 - ↑n) + |↑(yy k i) / 18014398509481984 - 1| * (↑(n * 410) / 18014398509481984))
    unfold quad
    --> ⊢ 1.0002 * ∑ i ∈ range (Fn (TF t)), ∑ j ∈ range (Fn (TF t)), … k i * rQ t X i j * (fun k j => ↑M * fv (yy k j) * ω j / 3) k j ≤ …
    rw [mul_sum, mul_sum]
    --> ⊢ ∑ i ∈ range (Fn (TF t)), 1.0002 * … ≤ ∑ i ∈ range n, 1.0002 * 2048 / 3 * ↑M ^ 2 * …
    refine sum_le_sum fun i hi => ?_
    --> i : ℕ;  hi : i ∈ range (Fn (TF t))
    --> ⊢ 1.0002 * ∑ j ∈ range (Fn (TF t)), (fun k j => ↑M * fv (yy k j) * ω j / 3) k i * rQ t X i j * (fun k j => ↑M * fv (yy k j) * ω j / 3) k j ≤ 1.0002 * 2048 / 3 * ↑M ^ 2 * ((↑(yy k i) / 18014398509481984 - 1) * (↑(∑ j ∈ range n, xmul (yy k j) (Q i j)) / 18014398509481984 - ↑n) + |↑(yy k i) / 18014398509481984 - 1| * (↑(n * 410) / 18014398509481984))
    have a := aq_sum (n := n) (e := 410) fun j hj => ((ap_fv (hy k j)).mul (hQ i (mem_range.1 hi) j hj) (by norm_num)).mono rfl (by norm_num)
    --> a : Aq (∑ k_1 ∈ range n, xmul (yy k k_1) (Q i k_1)) n (∑ k_1 ∈ range n, fv (yy k k_1) * (ω i * ω k_1 * rQ t X i k_1 / 6144)) (↑n * 410)
    have e : ∑ j ∈ range (Fn (TF t)), M * fv (yy k i) * ω i / 3 * rQ t X i j * (M * fv (yy k j) * ω j / 3) = 2048 / 3 * M ^ 2 * fv (yy k i) * ∑ j ∈ range n, fv (yy k j) * (ω i * ω j * rQ t X i j / 6144) := by
      rw [mul_sum]; /-> ⊢ … = ∑ i_1 ∈ range n, 2048 / 3 * ↑M ^ 2 * fv (yy k i) * (fv (yy k i_1) * (ω i * ω i_1 * rQ t X i i_1 / 6144)) -/ exact sum_congr rfl fun _ _ => by ring
    rw [e, show (yy k i : ℝ) / SS - 1 = fv (yy k i) from rfl, Nat.cast_mul, Nat.cast_ofNat]
    --> ⊢ 1.0002 * (2048 / 3 * ↑M ^ 2 * fv (yy k i) * ∑ j ∈ range n, fv (yy k j) * (ω i * ω j * rQ t X i j / 6144)) ≤ 1.0002 * 2048 / 3 * ↑M ^ 2 * (fv (yy k i) * … + |fv (yy k i)| * (↑n * 410 / 18014398509481984))
    unfold Aq at a
    --> a : |↑… - (∑ k_1 ∈ range n, … + ↑n) * 18014398509481984| ≤ ↑n * 410
    generalize ∑ j ∈ range n, fv (yy k j) * (ω i * ω j * rQ t X i j / 6144) = x at a ⊢
    --> x : ℝ;  a : |↑(∑ k_1 ∈ range n, xmul (yy k k_1) (Q i k_1)) - (x + ↑n) * 18014398509481984| ≤ ↑n * 410
    --> ⊢ 1.0002 * (2048 / 3 * ↑M ^ 2 * fv (yy k i) * x) ≤ …
    generalize ((∑ j ∈ range n, xmul (yy k j) (Q i j) : ℕ) : ℝ) = s at a ⊢
    --> s : ℝ;  a : |s - (x + ↑n) * 18014398509481984| ≤ ↑n * 410
    --> ⊢ … ≤ 1.0002 * 2048 / 3 * ↑M ^ 2 * (fv (yy k i) * (s / 18014398509481984 - ↑n) + …)
    generalize fv (yy k i) = y
    --> y : ℝ
    --> ⊢ 1.0002 * (2048 / 3 * ↑M ^ 2 * y * x) ≤ 1.0002 * 2048 / 3 * ↑M ^ 2 * (y * (s / 18014398509481984 - ↑n) + |y| * (↑n * 410 / 18014398509481984))
    have b := (neg_le_abs _).trans ((abs_mul y _).le.trans (mul_le_mul_of_nonneg_left a (abs_nonneg y)))
    --> b : -(y * (s - (x + ↑n) * 18014398509481984)) ≤ |y| * (↑n * 410)
    have := mul_le_mul_of_nonneg_left b (sq_nonneg (M : ℝ))
    --> this : ↑M ^ 2 * -(y * (s - (x + ↑n) * 18014398509481984)) ≤ ↑M ^ 2 * (|y| * (↑n * 410))
    norm_num only
    --> ⊢ 5001 / 5000 * (2048 / 3 * ↑M ^ 2 * y * x) ≤ 426752 / 625 * ↑M ^ 2 * …
    linarith only [this]
  --> ⊢ psd (Fn (TF t)) fun i j => rA t X i j + ∑ k ∈ range nk, 1.0002 * ((∑ l ∈ range (Fn (TF t)), (fun k j => ↑M * fv (yy k j) * ω j / 3) k l * rC t X 1 0 i l) * ∑ l ∈ range (Fn (TF t)), (fun k j => ↑M * fv (yy k j) * ω j / 3) k l * rC t X 1 0 j l)
  have l1 : Low n ω (fun i j => 3 * xmul ce (cyc i j 1 0)) 3 (fun i j => (1 - teps t) * rC t X 1 0 i j) (3 * 600) :=
    low_aq (fun i hi j hj => by rw [rC_symm h X hi hj (by norm_num) (by norm_num)]) fun i hi j hj =>
      Ap.aq3 ((hce.mul (hC i hi j hj 1 (by norm_num) 0 (by norm_num)) (by norm_num)).mono (by ring) (by norm_num))
  have l2 : Low n ω (fun i j => 3 * (36028797018963968 - cyc i j 4 3)) 3 (fun i j => -rC t X 4 3 i j) (3 * 400) :=
    low_aq (fun i hi j hj => by rw [rC_symm h X hi hj (by norm_num) (by norm_num)]) fun i hi j hj =>
      Ap.aq3 ((hC i hi j hj 4 (by norm_num) 3 (by norm_num)).neg.mono (by ring) (by norm_num))
  have l3 : ∀ k < nw, Low n ω (fun i j => 36028797018963968 - T3 i j (5 + k) (5 + k) (5 + k)) 1 (fun i j => -rT t X (5 + k) (5 + k) (5 + k) i j) 390 := fun k hk =>
    have A : 5 + k < 5 + nw := Nat.add_lt_add_left hk 5
    low_aq (fun i hi j hj => by rw [rT_symm h X hi hj A A A]) fun i hi j hj => Ap.aq ((hT i hi j hj _ A _ A _ A).neg.mono (by ring) le_rfl)
  have l4 : ∀ k < nk, Low n ω (fun i j => xmul (KY i k) (KY j k)) 1 (fun i j => 1.0002 * ((∑ l ∈ range n, M * fv (yy k l) * ω l / 3 * rC t X 1 0 i l) * ∑ l ∈ range n, M * fv (yy k l) * ω l / 3 * rC t X 1 0 j l)) (6 + ((M : ℝ) * n) ^ 2 / 3000000) := by
    intro k hk
    --> k : ℕ;  hk : k < nk
    refine low_row (s := 1) (σ := 1.0002) (ρ := 1) (v := fun i => fv (KY i k)) (r := fun i => ∑ l ∈ range n, M * fv (yy k l) * ω l / 3 * rC t X 1 0 i l) (fun i hi j hj => ?_) (by norm_num) (by norm_num [abs_le]) (by norm_num) fun i hi => ?_
    --> i : ℕ;  hi : i < n;  j : ℕ;  hj : j < n
    --> ⊢ Ap (xmul (KY i k) (KY j k)) (1 * (fv (KY i k) * fv (KY j k))) 6
    · exact ((ap_fv (xbad_eq (hKY i hi k hk)).2).mul (ap_fv (xbad_eq (hKY j hj k hk)).2) (by norm_num)).mono (one_mul _).symm (by norm_num)
    --> i : ℕ;  hi : i < n  ⊢ |fv (KY i k) - 1 * (… * ω i)| ≤ 522 * (↑M * ↑n) / 18014398509481984
    · have a := aq_row (aq_sum (n := n) (e := 522) fun j hj => ((ap_fv (hy k j)).mul (hC i hi j hj 1 (by norm_num) 0 (by norm_num)) (by norm_num)).mono rfl (by norm_num)) (hKY i hi k hk)
      --> a : |fv (xrow (∑ k_1 ∈ range n, xmul (yy k k_1) (cyc i k_1 1 0)) n M) - ↑M * ∑ k_1 ∈ range n, fv (yy k k_1) * (ω i * ω k_1 * rC t X 1 0 i k_1 / 3)| ≤ ↑M * (↑n * 522) / 18014398509481984
      refine le_trans (le_of_eq ?_) (a.trans (le_of_eq (by ring)))
      --> ⊢ … = |fv (xrow (∑ k_1 ∈ range n, xmul (yy k k_1) (cyc i k_1 1 0)) n M) - ↑M * ∑ k_1 ∈ range n, fv (yy k k_1) * (ω i * ω k_1 * rC t X 1 0 i k_1 / 3)|
      refine congrArg _ (congrArg _ ?_)
      --> ⊢ 1 * ((∑ l ∈ range n, ↑M * fv (yy k l) * ω l / 3 * rC t X 1 0 i l) * ω i) = ↑M * ∑ k_1 ∈ range n, fv (yy k k_1) * (ω i * ω k_1 * rC t X 1 0 i k_1 / 3)
      rw [one_mul, sum_mul, mul_sum]; /-> ⊢ ∑ i_1 ∈ range n, ↑M * fv (yy k i_1) * ω i_1 / 3 * rC t X 1 0 i i_1 * ω i = ∑ i_1 ∈ range n, ↑M * (fv (yy k i_1) * (ω i * ω i_1 * rC t X 1 0 i i_1 / 3)) -/ exact sum_congr rfl fun _ _ => by ring
  have l := ((((l1.add l2).add (Low.sum l3)).add lD).add lH).add (Low.sum l4)
  refine l.psd hω L ?_ hr
  have dv : ∀ a : ℕ, (a : ℝ) / 3000000 - 1 ≤ (a / 3000000 : ℕ) := fun a => by
    --> a : ℕ  ⊢ ↑a / 3000000 - 1 ≤ ↑(a / 3000000)
    have : a ≤ 3000000 * (a / 3000000) + 3000000 := by clear * -; omega
    have : (a : ℝ) ≤ 3000000 * (a / 3000000 : ℕ) + 3000000 := by exact_mod_cast this
    linarith only [this]
  have := dv (∑ j ∈ range (Gnf (TD t)), (MD j * Glen (TD t) j) ^ 2 + ∑ j ∈ range (Gnf (TH t)), (MH j * Glen (TH t) j) ^ 2 + nk * (M * n) ^ 2)
  --> this : ↑(∑ j ∈ range (Gnf (TD t)), (MD j * Glen (TD t) j) ^ 2 + ∑ j ∈ range (Gnf (TH t)), (MH j * Glen (TH t) j) ^ 2 + nk * (M * n) ^ 2) / 3000000 - 1 ≤ ↑((∑ j ∈ range (Gnf (TD t)), (MD j * Glen (TD t) j) ^ 2 + ∑ j ∈ range (Gnf (TH t)), (MH j * Glen (TH t) j) ^ 2 + nk * (M * n) ^ 2) / 3000000)
  --> ⊢ (long)
  simp only [off, Nat.cast_add, Nat.cast_mul, Nat.cast_ofNat, Nat.cast_sum, Nat.cast_pow, sum_add_distrib, sum_const, card_range, nsmul_eq_mul, ← sum_div] at this ⊢
  --> this : (∑ x ∈ range (Gnf (TD t)), (↑(MD x) * ↑(Glen (TD t) x)) ^ 2 + ∑ x ∈ range (Gnf (TH t)), (↑(MH x) * ↑(Glen (TH t) x)) ^ 2 + ↑nk * (↑M * ↑n) ^ 2) / 3000000 - 1 ≤ …
  --> ⊢ (long)
  linarith only [this, Nat.cast_nonneg (α := ℝ) n, Nat.cast_nonneg (α := ℝ) nw, Nat.cast_nonneg (α := ℝ) nk, Nat.cast_nonneg (α := ℝ) (Gnf (TD t)), Nat.cast_nonneg (α := ℝ) (Gnf (TH t))]

lemma sz {n : ℕ} {f : ℕ → ℕ} (h : ∑ i ∈ range n, f i = 0) (i : ℕ) (hi : i < n) : f i = 0 := sum_eq_zero_iff.1 h i (mem_range.2 hi)
lemma az {a b : ℕ} (h : a + b = 0) : a = 0 ∧ b = 0 := by omega
set_option maxRecDepth 20000 in
set_option maxHeartbeats 1000000 in
lemma tile_vertex (B : TB t) (h : tilemain t = 0) {a b : ℕ} (ha : a ≤ Tnx t) (hb : b ≤ Tnz t) (hk : 0 < Tk t a b) : ∃ c, VertexOK t (xz (Tx t a) (Tz t b)) c ∧ repbad t a b c = 0 := by
  have hl : ∀ d : Fin 3, (![a, Tnx t + Tnz t + 2, Tnx t + 1 + b] d) < Tnx t + Tnz t + 3 ∧ ld t (![a, Tnx t + Tnz t + 2, Tnx t + 1 + b] d) = d ∧ Numerics.lp t (![a, Tnx t + Tnz t + 2, Tnx t + 1 + b] d) = xz (Tx t a) (Tz t b) d := by
    intro d
    --> d : Fin 3
    have h1 : ¬ Tnx t + Tnz t + 2 ≤ Tnx t := by omega
    have h2 : ¬ Tnx t + Tnz t + 2 ≤ Tnx t + 1 + Tnz t := by omega
    have h3 : ¬ Tnx t + 1 + b ≤ Tnx t := by omega
    fin_cases d <;> simp [ld, Numerics.lp, xz, ha, hb, h1, h2, h3] <;> omega
  generalize xz (Tx t a) (Tz t b) = X at *
  --> X : Space;  hl : ∀ (d : Fin 3), … ∧ … ∧ … = X.ofLp d  ⊢ ∃ c, VertexOK t X c ∧ repbad t a b c = 0
  delta tilemain at h
  extract_lets -underBinder -merge n m nl nw wt uF uP uw0 uw1 uW uK uc ui guess ug uG guessf uY uz uy guessy N0 N1 pwD fcD MD FD sgD pwH fcH MH FH sgH J0 JD JH ce U vertex at h
  --> n m nl nw : ℕ;  wt : ℕ → ℕ → ℝ;  uF : ℕ → ℕ → ℕ → ℕ;  uP : ℕ → ℕ;  uw0 : ℕ → ℕ → ℕ → ℕ → ℝ
  --> uw1 : ℕ → ℕ → ℕ → ℝ;  uW : ℕ → ℕ → ℕ;  uK : ℕ → ℕ;  uc : ℕ → ℕ → ℕ → ℕ
  --> ui : ℕ → ℕ → ℕ → ℕ → ℕ → ℕ → ℕ → ℕ;  guess : ℕ → ℕ → ℕ → ℕ → ℕ → ℕ;  ug : ℕ → ℕ
  --> uG : ℕ → ℕ → ℕ → ℕ → ℕ;  guessf : ℕ → ℕ → ℕ → ℕ → ℕ → ℕ → ℕ;  uY : ℕ → ℕ;  uz : ℕ → ℕ → ℕ → ℕ
  --> uy : ℕ → ℕ → ℕ → ℕ → ℕ → ℕ;  guessy N0 N1 : ℕ → ℕ → ℕ → ℕ → ℕ;  pwD fcD : ℕ → ℕ → ℝ;  MD : ℕ → ℕ
  --> FD : ℕ → ℕ → ℕ;  sgD : ℕ → ℕ;  pwH fcH : ℕ → ℕ → ℝ;  MH : ℕ → ℕ;  FH : ℕ → ℕ → ℕ;  sgH : ℕ → ℕ
  --> J0 JD JH : ℕ → ℕ → ℕ → ℕ → ℕ;  ce : ℕ;  U vertex : ℕ → ℕ → ℕ
  have z1 := az h; have z2 := az z1.1; have z3 := az z2.1; have z4 := az z3.1; have z5 := az z4.1; have z6 := az z5.1
  --> z3 : xbad ce + ∑ l ∈ range nl, ∑ u ∈ range m, ∑ v ∈ range m, ∑ k ∈ range (5 + nw), xbad (N1 l u v k) + ∑ l ∈ range nl, ∑ u ∈ range m, ∑ p ∈ range (Gn (TD t)), ∑ k ∈ range 3, xbad (JD l u p k) + ∑ j ∈ range (Gnf (TD t)), (xbad (sgD j) + ∑ k ∈ range (Glen (TD t) j), xbad (FD j k)) = 0 ∧ ∑ l ∈ range nl, ∑ u ∈ range m, ∑ p ∈ range (Gn (TH t)), ∑ k ∈ range 3, xbad (JH l u p k) = 0
  --> z4 : xbad ce + ∑ l ∈ range nl, ∑ u ∈ range m, ∑ v ∈ range m, ∑ k ∈ range (5 + nw), xbad (N1 l u v k) + ∑ l ∈ range nl, ∑ u ∈ range m, ∑ p ∈ range (Gn (TD t)), ∑ k ∈ range 3, xbad (JD l u p k) = 0 ∧ ∑ j ∈ range (Gnf (TD t)), (xbad (sgD j) + ∑ k ∈ range (Glen (TD t) j), xbad (FD j k)) = 0
  --> z5 : xbad ce + ∑ l ∈ range nl, ∑ u ∈ range m, ∑ v ∈ range m, ∑ k ∈ range (5 + nw), xbad (N1 l u v k) = 0 ∧ ∑ l ∈ range nl, ∑ u ∈ range m, ∑ p ∈ range (Gn (TD t)), ∑ k ∈ range 3, xbad (JD l u p k) = 0
  --> z6 : xbad ce = 0 ∧ ∑ l ∈ range nl, ∑ u ∈ range m, ∑ v ∈ range m, ∑ k ∈ range (5 + nw), xbad (N1 l u v k) = 0
  have hv : vertex a b = 0 := (if_neg hk.ne').symm.trans (sz (sz z1.2 a (Nat.lt_succ_of_le ha)) b (Nat.lt_succ_of_le hb))
  have bH := z2.2; have bJH := z3.2; have bD := z4.2; have bJD := z5.2; have bN := z6.2; have bce := z6.1
  --> bH : ∑ j ∈ range (Gnf (TH t)), (xbad (sgH j) + ∑ k ∈ range (Glen (TH t) j), xbad (FH j k)) = 0
  --> bJH : ∑ l ∈ range nl, ∑ u ∈ range m, ∑ p ∈ range (Gn (TH t)), ∑ k ∈ range 3, xbad (JH l u p k) = 0
  --> bD : ∑ j ∈ range (Gnf (TD t)), (xbad (sgD j) + ∑ k ∈ range (Glen (TD t) j), xbad (FD j k)) = 0
  --> bJD : ∑ l ∈ range nl, ∑ u ∈ range m, ∑ p ∈ range (Gn (TD t)), ∑ k ∈ range 3, xbad (JD l u p k) = 0
  --> bN : ∑ l ∈ range nl, ∑ u ∈ range m, ∑ v ∈ range m, ∑ k ∈ range (5 + nw), xbad (N1 l u v k) = 0
  --> bce : xbad ce = 0
  clear h z1 z2 z3 z4 z5 z6
  have aN : ∀ l < nl, ∀ u < m, ∀ v < m, u ≤ v → ∀ k < 5 + nw, Ap (N1 l u v k) (wt (ld t l) u * wt (ld t l) v * ent t (ld t l) u v k (Numerics.lp t l)) 128 := by
    intro l hl u hu v hv huv k hk
    --> l : ℕ;  hl : l < nl;  u : ℕ;  hu : u < m;  v : ℕ;  hv : v < m;  huv : u ≤ v;  k : ℕ;  hk : k < 5 + nw
    have b := sz (sz (sz (sz bN l hl) u hu) v hv) k hk
    --> hb : b✝ ≤ Tnz t;  hk✝ : 0 < Tk t a b✝
    --> hl✝ : ∀ (d : Fin 3), ![a, Tnx t + Tnz t + 2, Tnx t + 1 + b✝] d < Tnx t + Tnz t + 3 ∧ ld t (![a, Tnx t + Tnz t + 2, Tnx t + 1 + b✝] d) = ↑d ∧ Numerics.lp t (![a, Tnx t + Tnz t + 2, Tnx t + 1 + b✝] d) = X.ofLp d
    --> hv✝ : vertex a b✝ = 0;  b : xbad (N1 l u v k) = 0
    simp only [N1, if_neg (not_lt.2 huv)] at b ⊢
    --> b : xbad (if Fuh (TF t) ≤ u ∧ k < 5 + gnw (TD t) ∧ (k < 3 ∨ 4 < k) then N0 (ld t l) u v k else cv (guess (ld t l) u v k (uP l)) (wt (ld t l) u * wt (ld t l) v * ent t (ld t l) u v k (Numerics.lp t l))) = 0
    --> ⊢ Ap (if Fuh (TF t) ≤ u ∧ k < 5 + gnw (TD t) ∧ (k < 3 ∨ 4 < k) then N0 (ld t l) u v k else cv (guess (ld t l) u v k (uP l)) …) (wt (ld t l) u * wt (ld t l) v * ent t (ld t l) u v k (Numerics.lp t l)) 128
    split_ifs at b ⊢ with c
    --> c : Fuh (TF t) ≤ u ∧ k < 5 + gnw (TD t) ∧ (k < 3 ∨ 4 < k);  b : xbad (N0 (ld t l) u v k) = 0
    --> ⊢ Ap (N0 (ld t l) u v k) (wt (ld t l) u * wt (ld t l) v * ent t (ld t l) u v k (Numerics.lp t l)) 128
    · simp only [N0, if_neg (not_or.2 ⟨not_lt.2 huv, not_lt.2 c.1⟩)] at b ⊢
      --> b : xbad (cv (guess (ld t l) u v k 0) (wt (ld t l) u * wt (ld t l) v * ent t (ld t l) u v k 0)) = 0
      --> ⊢ Ap (cv (guess (ld t l) u v k 0) (wt (ld t l) u * wt (ld t l) v * ent t (ld t l) u v k 0)) … 128
      refine (ap_cv b).mono (congrArg _ ?_) le_rfl
      --> ⊢ ent t (ld t l) u v k 0 = ent t (ld t l) u v k (Numerics.lp t l)
      have k3 : k ≠ 3 ∧ k ≠ 4 := by clear * - c; omega
      simp only [ent, if_neg k3.1, if_neg k3.2, if_pos c.2.1, w1, wa1, int1, cen, if_neg (not_lt.2 c.1), if_neg (not_lt.2 (c.1.trans huv))]
    --> c : ¬(Fuh (TF t) ≤ u ∧ k < 5 + gnw (TD t) ∧ (k < 3 ∨ 4 < k))
    --> b : xbad (cv (guess (ld t l) u v k (uP l)) …) = 0  ⊢ Ap (cv (guess (ld t l) u v k (uP l)) …) … 128
    · exact ap_cv b
  have aN' : ∀ d : Fin 3, ∀ i < n, ∀ j < n, ∀ k < 5 + nw, Ap (N1 (![a, Tnx t + Tnz t + 2, Tnx t + 1 + b] d) (min (U i d) (U j d)) (max (U i d) (U j d)) k) (wt d (U i d) * wt d (U j d) * en t X d i j k) 128 := by
    intro d i hi j hj k hk
    --> d : Fin 3;  i : ℕ;  hi : i < n;  j : ℕ;  hj : j < n;  k : ℕ;  hk : k < 5 + nw
    have := aN _ (hl d).1
    --> this : ∀ u < m, ∀ v < m, u ≤ v → ∀ k < 5 + nw, Ap (N1 (![a, Tnx t + Tnz t + 2, Tnx t + 1 + b] d) u v k) (wt (ld t (![a, Tnx t + Tnz t + 2, Tnx t + 1 + b] d)) u * wt (ld t (![a, Tnx t + Tnz t + 2, Tnx t + 1 + b] d)) v * ent t (ld t (![a, Tnx t + Tnz t + 2, Tnx t + 1 + b] d)) u v k (Numerics.lp t (![a, Tnx t + Tnz t + 2, Tnx t + 1 + b] d))) 128
    rw [(hl d).2.1, (hl d).2.2] at this
    --> this : ∀ u < m, ∀ v < m, u ≤ v → ∀ k < 5 + nw, Ap … (wt (↑d) u * wt (↑d) v * ent t (↑d) u v k (X.ofLp d)) 128
    rcases le_total (U i d) (U j d) with c | c
    --> c : U i ↑d ≤ U j ↑d
    · rw [min_eq_left c, max_eq_right c]; /-> ⊢ Ap (N1 … (U i ↑d) (U j ↑d) k) … 128 -/ exact this _ (B.fam hi d.2).2 _ (B.fam hj d.2).2 c k hk
    --> c : U j ↑d ≤ U i ↑d
    · rw [min_eq_right c, max_eq_left c, en_symm B X d hi hj hk, mul_comm (wt _ _)]; /-> ⊢ Ap (N1 … (U j ↑d) (U i ↑d) k) (wt (↑d) (U j ↑d) * wt (↑d) (U i ↑d) * en t X d j i k) 128 -/ exact this _ (B.fam hj d.2).2 _ (B.fam hi d.2).2 c k hk
  have aD : ∀ d : Fin 3, ∀ i < n, ∀ p < Gn (TD t), ∀ k < yk (Gt (TD t) p), Ap (JD (![a, Tnx t + Tnz t + 2, Tnx t + 1 + b] d) (U i d) p k) (wt d (U i d) * pwD p d * f1 t (TD t) d (U i d) p k (X d) 0) 128 := by
    intro d i hi p hp k hk
    --> d : Fin 3;  i : ℕ;  hi : i < n;  p : ℕ;  hp : p < Gn (TD t);  k : ℕ;  hk : k < yk (Gt (TD t) p)
    have b := sz (sz (sz (sz bJD _ (hl d).1) (U i d) (B.fam hi d.2).2) p hp) k (hk.trans_le (yk_le _))
    --> hb : b✝ ≤ Tnz t;  hk✝ : 0 < Tk t a b✝
    --> hl : ∀ (d : Fin 3), ![a, Tnx t + Tnz t + 2, Tnx t + 1 + b✝] d < Tnx t + Tnz t + 3 ∧ ld t (![a, Tnx t + Tnz t + 2, Tnx t + 1 + b✝] d) = ↑d ∧ Numerics.lp t (![a, Tnx t + Tnz t + 2, Tnx t + 1 + b✝] d) = X.ofLp d
    --> hv : vertex a b✝ = 0
    --> aN' : ∀ (d : Fin 3), ∀ i < n, ∀ j < n, ∀ k < 5 + nw, Ap (N1 (![a, Tnx t + Tnz t + 2, Tnx t + 1 + b✝] d) (min (U i ↑d) (U j ↑d)) (max (U i ↑d) (U j ↑d)) k) … 128
    --> b : xbad (JD (![a, Tnx t + Tnz t + 2, Tnx t + 1 + b✝] d) (U i ↑d) p k) = 0
    --> ⊢ Ap (JD (![a, Tnx t + Tnz t + 2, Tnx t + 1 + b✝] d) (U i ↑d) p k) … 128
    simp only [JD, J0, if_pos hk, (hl d).2.1, (hl d).2.2] at b ⊢
    --> b : xbad (if Fuh (TF t) ≤ U i ↑d then cv (guessf 0 (↑d) (U i ↑d) p k 0) (wt (↑d) (U i ↑d) * pwD p ↑d * f1 t (TD t) (↑d) (U i ↑d) p k 0 0) else cv (guessf 0 (↑d) (U i ↑d) p k (uP …)) (wt (↑d) (U i ↑d) * pwD p ↑d * f1 t (TD t) (↑d) (U i ↑d) p k (X.ofLp d) 0)) = 0
    --> ⊢ Ap (if Fuh (TF t) ≤ U i ↑d then cv (guessf 0 (↑d) (U i ↑d) p k 0) (wt (↑d) (U i ↑d) * pwD p ↑d * f1 t (TD t) (↑d) (U i ↑d) p k 0 0) else cv (guessf 0 (↑d) (U i ↑d) p k (uP …)) …) (wt (↑d) (U i ↑d) * pwD p ↑d * f1 t (TD t) (↑d) (U i ↑d) p k (X.ofLp d) 0) 128
    split_ifs at b ⊢ with c
    --> c : Fuh (TF t) ≤ U i ↑d
    --> b : xbad (cv (guessf 0 (↑d) (U i ↑d) p k 0) (wt (↑d) (U i ↑d) * pwD p ↑d * f1 t (TD t) (↑d) (U i ↑d) p k 0 0)) = 0
    --> ⊢ Ap (cv (guessf 0 (↑d) (U i ↑d) p k 0) …) … 128
    · refine (ap_cv b).mono (congrArg _ ?_) le_rfl
      --> ⊢ f1 t (TD t) (↑d) (U i ↑d) p k 0 0 = f1 t (TD t) (↑d) (U i ↑d) p k (X.ofLp d) 0
      simp only [f1, cen, if_neg (not_lt.2 c)]
    --> c : ¬Fuh (TF t) ≤ U i ↑d;  b : xbad (cv … …) = 0  ⊢ Ap (cv … …) … 128
    · exact ap_cv b
  have aH : ∀ d : Fin 3, ∀ i < n, ∀ p < Gn (TH t), ∀ k < yk (Gt (TH t) p), Ap (JH (![a, Tnx t + Tnz t + 2, Tnx t + 1 + b] d) (U i d) p k) (wt d (U i d) * pwH p d * f1 t (TH t) d (U i d) p k (X d) (X d)) 128 := by
    intro d i hi p hp k hk
    --> d : Fin 3;  i : ℕ;  hi : i < n;  p : ℕ;  hp : p < Gn (TH t);  k : ℕ;  hk : k < yk (Gt (TH t) p)
    have b := sz (sz (sz (sz bJH _ (hl d).1) (U i d) (B.fam hi d.2).2) p hp) k (hk.trans_le (yk_le _))
    --> hb : b✝ ≤ Tnz t;  hk✝ : 0 < Tk t a b✝
    --> hl : ∀ (d : Fin 3), ![a, Tnx t + Tnz t + 2, Tnx t + 1 + b✝] d < Tnx t + Tnz t + 3 ∧ ld t (![a, Tnx t + Tnz t + 2, Tnx t + 1 + b✝] d) = ↑d ∧ Numerics.lp t (![a, Tnx t + Tnz t + 2, Tnx t + 1 + b✝] d) = X.ofLp d
    --> hv : vertex a b✝ = 0
    --> aN' : ∀ (d : Fin 3), ∀ i < n, ∀ j < n, ∀ k < 5 + nw, Ap (N1 (![a, Tnx t + Tnz t + 2, Tnx t + 1 + b✝] d) (min (U i ↑d) (U j ↑d)) (max (U i ↑d) (U j ↑d)) k) … 128
    --> aD : ∀ (d : Fin 3), ∀ i < n, ∀ p < Gn (TD t), ∀ k < yk (Gt (TD t) p), Ap (JD (![a, Tnx t + Tnz t + 2, Tnx t + 1 + b✝] d) (U i ↑d) p k) … 128
    --> b : xbad (JH (![a, Tnx t + Tnz t + 2, Tnx t + 1 + b✝] d) (U i ↑d) p k) = 0
    --> ⊢ Ap (JH (![a, Tnx t + Tnz t + 2, Tnx t + 1 + b✝] d) (U i ↑d) p k) … 128
    simp only [JH, if_pos hk, (hl d).2.1, (hl d).2.2] at b ⊢
    --> b : xbad (cv (guessf 1 (↑d) (U i ↑d) p k (uP …)) (wt (↑d) (U i ↑d) * pwH p ↑d * f1 t (TH t) (↑d) (U i ↑d) p k (X.ofLp d) (X.ofLp d))) = 0
    --> ⊢ Ap (cv (guessf 1 (↑d) (U i ↑d) p k (uP …)) …) (wt (↑d) (U i ↑d) * pwH p ↑d * f1 t (TH t) (↑d) (U i ↑d) p k (X.ofLp d) (X.ofLp d)) 128
    exact ap_cv b
  unfold vertex at hv
  extract_lets -underBinder -merge nk M ly lz yy T3 cyc K Q KY VD RD ZD VH RH ZH off dl E cost resid at hv
  --> nk M ly lz : ℕ;  yy : ℕ → ℕ → ℕ;  T3 : ℕ → ℕ → ℕ → ℕ → ℕ → ℕ;  cyc : ℕ → ℕ → ℕ → ℕ → ℕ
  --> K Q KY VD RD ZD VH RH ZH : ℕ → ℕ → ℕ;  off dl : ℕ;  E : ℕ → ℕ → ℕ;  cost : ℝ;  resid : ℕ → ℕ
  --> hv : repbad t a b cost + ∑ i ∈ range n, (∑ k ∈ range nk, xbad (KY i k) + ∑ k ∈ range (Gnf (TD t)), xbad (RD i k) + ∑ k ∈ range (Gnf (TH t)), xbad (RH i k)) + resid 0 = 0
  have z1 := az hv; have z2 := az z1.1
  --> z1 : repbad t a b cost + ∑ i ∈ range n, (∑ k ∈ range nk, xbad (KY i k) + ∑ k ∈ range (Gnf (TD t)), xbad (RD i k) + ∑ k ∈ range (Gnf (TH t)), xbad (RH i k)) = 0 ∧ resid 0 = 0
  --> z2 : repbad t a b cost = 0 ∧ ∑ i ∈ range n, (∑ k ∈ range nk, xbad (KY i k) + ∑ k ∈ range (Gnf (TD t)), xbad (RD i k) + ∑ k ∈ range (Gnf (TH t)), xbad (RH i k)) = 0
  have hr := z1.2; have hrep := z2.1; have bR := z2.2
  --> hr : resid 0 = 0;  hrep : repbad t a b cost = 0
  --> bR : ∑ i ∈ range n, (∑ k ∈ range nk, xbad (KY i k) + ∑ k ∈ range (Gnf (TD t)), xbad (RD i k) + ∑ k ∈ range (Gnf (TH t)), xbad (RH i k)) = 0
  clear z1 z2 hv
  refine ⟨cost, ?_, hrep⟩
  --> ⊢ VertexOK t X cost
  let ω := fun i => wt 0 (U i 0) * wt 1 (U i 1) * wt 2 (U i 2)
  have lD := rows_low (n := n) (ω := ω) B.D (fun i p k => xmul (xmul (JD a (U i 0) p k) (JD ly (U i 1) p k)) (JD lz (U i 2) p k)) (rF t (TD t) X 0) MD sgD FD RD
    (fun i hi p hp k hk => (ap3 (aD 0 i hi p hp k hk) (aD 1 i hi p hp k hk) (aD 2 i hi p hp k hk)).mono (by simp only [ω, rF, prod_range_succ, prod_range_zero, pwD, U, Fin.val_zero, Fin.val_one, Fin.val_two, PiLp.zero_apply]; ring) le_rfl)
    (fun _ _ => rfl) (fun _ _ => rfl) (fun _ => rfl) (fun _ => Nat.succ_ne_zero _) (fun j hj => ⟨(az (sz bD j hj)).1, sz (az (sz bD j hj)).2⟩) (fun i hi => sz (az (az (sz bR i hi)).1).2)
  --> lD : Low n ω (fun i j => ∑ k ∈ range (Gnf (TD t)), xmul (xmul (sgD k) (RD i k)) (RD j k)) (Gnf (TD t)) (fun i j => ∑ k ∈ range (Gnf (TD t)), Gsg (TD t) k * (rRow (TD t) (rF t (TD t) X 0 i) k * rRow (TD t) (rF t (TD t) X 0 j) k)) (∑ k ∈ range (Gnf (TD t)), (6 + (↑(MD k) * ↑(Glen (TD t) k)) ^ 2 / 3000000))
  have lH := rows_low (n := n) (ω := ω) B.H (fun i p k => xmul (xmul (JH a (U i 0) p k) (JH ly (U i 1) p k)) (JH lz (U i 2) p k)) (rF t (TH t) X X) MH sgH FH RH
    (fun i hi p hp k hk => (ap3 (aH 0 i hi p hp k hk) (aH 1 i hi p hp k hk) (aH 2 i hi p hp k hk)).mono (by simp only [ω, rF, prod_range_succ, prod_range_zero, pwH, U, Fin.val_zero, Fin.val_one, Fin.val_two]; ring) le_rfl)
    (fun _ _ => rfl) (fun _ _ => rfl) (fun _ => rfl) (fun _ => Nat.succ_ne_zero _) (fun j hj => ⟨(az (sz bH j hj)).1, sz (az (sz bH j hj)).2⟩) (fun i hi => sz (az (sz bR i hi)).2)
  --> lH : Low n ω (fun i j => ∑ k ∈ range (Gnf (TH t)), xmul (xmul (sgH k) (RH i k)) (RH j k)) (Gnf (TH t)) (fun i j => ∑ k ∈ range (Gnf (TH t)), Gsg (TH t) k * (rRow (TH t) (rF t (TH t) X X i) k * rRow (TH t) (rF t (TH t) X X j) k)) (∑ k ∈ range (Gnf (TH t)), (6 + (↑(MH k) * ↑(Glen (TH t) k)) ^ 2 / 3000000))
  obtain ⟨L, hr⟩ : ∃ L : ℕ → ℕ → ℕ, ∑ i ∈ range n, ∑ j ∈ range (i + 1), xfar (E i j + (j + 1) * 18014398509481984) (off * 18014398509481984 + (if i = j then dl else 0) + ∑ k ∈ range (j + 1), xmul (min 36028797018963968 (L i k)) (min 36028797018963968 (L j k))) = 0 := by
    unfold resid at hr
    extract_lets -underBinder -merge at hr
    --> hr : ∑ i ∈ range n, ∑ j ∈ range (i + 1), xfar (E i j + (j + 1) * 18014398509481984) ((off * 18014398509481984 + if i = j then dl else 0) + ∑ k ∈ range (j + 1), xmul (min 36028797018963968 (L✝ i k)) (min 36028797018963968 (L✝ j k))) = 0
    rename_i L
    --> L : ℕ → ℕ → ℕ
    --> hr : ∑ i ∈ range n, ∑ j ∈ range (i + 1), xfar … (… + ∑ k ∈ range (j + 1), xmul (min 36028797018963968 (L i k)) (min 36028797018963968 (L j k))) = 0
    exact ⟨L, hr⟩
  have := vertex_core B X ω (fun i => by simp only [ω, wt]; positivity) T3 ce nk M yy (fun i j => ∑ k ∈ range (Gnf (TD t)), xmul (ZD i k) (RD j k)) (fun i j => ∑ k ∈ range (Gnf (TH t)), xmul (ZH i k) (RH j k)) L MD MH
    (fun i hi j hj x hx y hy z hz => (ap3 (aN' 0 i hi j hj x hx) (aN' 1 i hi j hj y hy) (aN' 2 i hi j hj z hz)).mono (by simp only [ω, rT, Fin.val_zero, Fin.val_one, Fin.val_two]; ring) le_rfl)
    (ap_cv bce) (fun _ _ => min_le_left _ _) (fun i hi => sz (az (az (sz bR i hi)).1).1) lD lH hr
  exact this
end LB
end
end

-- Module LTile2
section
noncomputable section
namespace LB
open QM Numerics Real Finset MeasureTheory
def pho (t : ℕ) (P X : Space) (o : Fin 3 → ℕ) (i : ℕ) : Space → ℝ := CG o (fun d => Fe (TF t) (Fu (TF t) i d)) (fun d => P d + cen t d (Fu (TF t) i d) (X d)) fun d => Fp (TF t) (Fu (TF t) i d)
def ph (t : ℕ) (P X : Space) (i : ℕ) : Space → ℝ := pho t P X (fun _ => 0) i
def j1 (t : ℕ) (X : Space) (i j : ℕ) (d : Fin 3) (o o' : ℕ) (g C : ℝ) : ℝ := tr2 o o' (Fe (TF t) (Fu (TF t) i d)) (cen t d (Fu (TF t) i d) (X d)) (Fp (TF t) (Fu (TF t) i d)) (Fe (TF t) (Fu (TF t) j d)) (cen t d (Fu (TF t) j d) (X d)) (Fp (TF t) (Fu (TF t) j d)) g C
variable {t i j : ℕ} (B : TB t) (P X : Space)
lemma int1_j (d : Fin 3) (e g C) : int1 t d e (Fu (TF t) i d) (Fu (TF t) j d) (X d) g C = j1 t X i j d e e g C := rfl
lemma en0 (d) : en t X d i j 0 = j1 t X i j d 0 0 0 0 := by simp [en, ent, int1_j]
lemma en1 (d) : en t X d i j 1 = j1 t X i j d 1 1 0 0 / 2 + tkap t / 3 * j1 t X i j d 0 0 0 0 := by simp [en, ent, int1_j]
lemma en2 (d) : en t X d i j 2 = (j1 t X i j d 2 2 0 0 / 4 + tkap t / 3 * j1 t X i j d 1 1 0 0 + tkap t ^ 2 / 9 * j1 t X i j d 0 0 0 0) / 1024 := by simp [en, ent, int1_j]
lemma en3 (d) : en t X d i j 3 = j1 t X i j d 0 0 (Ama (tH t)) (X d) := by simp [en, ent, int1_j]
lemma en4 (d) : en t X d i j 4 = (1 + Ts t) * Am (tH t) / 2 * j1 t X i j d 1 1 (Ama (tH t)) (X d) := by simp [en, ent, int1_j]
lemma pho_pd (o i k) : pd (unit k) (pho t P X o i) = pho t P X (fun d => if d = k then o d + 1 else o d) i := CG_pd _ _ _ _ _
def Kph (t : ℕ) (P X : Space) (i : ℕ) : Space → ℝ := lc 4 (fun k => if k = 3 then tkap t else -1 / 2) fun k => pho t P X (fun d => if d.1 = k then 2 else 0) i
include B
lemma pho_trial (o) (hi : i < Fn (TF t)) : Trial (pho t P X o i) := CG_trial _ (fun d => (B.fam hi d.2).1) _ _
lemma pho_pot (hi : i < Fn (TF t)) (hj : j < Fn (TF t)) {g : ℝ} (hg : 0 ≤ g) (C : Space) (o o') : pot (fun x => exp (-g * ‖x - (P + C)‖ ^ 2)) (pho t P X o i) (pho t P X o' j) = ∏ d, j1 t X i j d (o d) (o' d) g (C d) := by
  rw [pho, pho, CG_pot fun d => by linarith [(B.fam hi d.2).1, (B.fam hj d.2).1]]
  --> ⊢ ∏ d, tr2 (o d) (o' d) (Fe (TF t) (Fu (TF t) i ↑d)) (P.ofLp d + cen t (↑d) (Fu (TF t) i ↑d) (X.ofLp d)) (Fp (TF t) (Fu (TF t) i ↑d)) (Fe (TF t) (Fu (TF t) j ↑d)) (P.ofLp d + cen t (↑d) (Fu (TF t) j ↑d) (X.ofLp d)) (Fp (TF t) (Fu (TF t) j ↑d)) g ((P + C).ofLp d) = …
  simp only [PiLp.add_apply, tr2_shift, j1]
lemma pho_ip (hi : i < Fn (TF t)) (hj : j < Fn (TF t)) (o o') : ip (pho t P X o i) (pho t P X o' j) = ∏ d, j1 t X i j d (o d) (o' d) 0 0 := by
  simpa [pot_one] using pho_pot B P X hi hj le_rfl 0 o o'
lemma ph_KK (hi : i < Fn (TF t)) (hj : j < Fn (TF t)) : KK (tkap t) (ph t P X i) (ph t P X j) = rC t X 1 0 i j := by
  simp only [KK, kin, ph, pho_pd, pot_one, pho_ip B P X hi hj, rC, rT, en0, en1]
  simp [Fin.sum_univ_three, Fin.prod_univ_three]; ring
lemma ph_kin (hi : i < Fn (TF t)) (hj : j < Fn (TF t)) : (1 + Ts t) * Am (tH t) * kin (fun x => exp (-Ama (tH t) * ‖x - (P + X)‖ ^ 2)) (ph t P X i) (ph t P X j) = rC t X 4 3 i j := by
  simp only [kin, ph, pho_pd, pho_pot B P X hi hj (atom_b B.aH).ma.le, rC, rT, en3, en4]
  simp [Fin.sum_univ_three, Fin.prod_univ_three]; ring
lemma Kph_rapid (hi : i < Fn (TF t)) : Rapid (Kph t P X i) := lc_rapid (fun _ _ => tr_rapid (pho_trial B P X _ hi)) _
lemma Kph_KK (hi : i < Fn (TF t)) {u : Space → ℝ} (hu : Trial u) : ip u (Kph t P X i) = KK (tkap t) (ph t P X i) u := by
  rw [ph, KK_lap _ (pho_trial B P X _ hi) (fun k => by rw [pho_pd]; exact pho_trial B P X _ hi) hu, ip_comm]
  --> ⊢ ip (Kph t P X i) u = ip (fun x => tkap t * pho t P X (fun x => 0) i x - lap (pho t P X (fun x => 0) i) x / 2) u
  congr 1; ext x
  --> x : Space
  --> ⊢ Kph t P X i x = tkap t * pho t P X (fun x => 0) i x - lap (pho t P X (fun x => 0) i) x / 2
  have e : ∀ k : Fin 3, pd (unit k) (pd (unit k) (pho t P X (fun _ => 0) i)) = pho t P X (fun d => if d.1 = k.1 then 2 else 0) i := fun k => by
    --> k : Fin 3
    --> ⊢ pd (unit k) (pd (unit k) (pho t P X (fun x => 0) i)) = pho t P X (fun d => if ↑d = ↑k then 2 else 0) i
    rw [pho_pd, pho_pd]; congr 1; ext d; /-> d : Fin 3  ⊢ (if d = k then (if d = k then 0 + 1 else 0) + 1 else if d = k then 0 + 1 else 0) = if ↑d = ↑k then 2 else 0 -/ by_cases h : d = k <;> simp [h, Fin.val_inj]
  --> e : ∀ (k : Fin 3), pd (unit k) (pd (unit k) (pho t P X (fun x => 0) i)) = pho t P X (fun d => if ↑d = ↑k then 2 else 0) i
  have z : (fun d : Fin 3 => if d.1 = 3 then 2 else 0) = fun _ => 0 := by decide
  --> z : (fun d => if ↑d = 3 then 2 else 0) = fun x => 0
  simp only [lap, e, Kph, lc, sum_range_succ, sum_range_zero, z, Fin.sum_univ_three, Fin.val_zero, Fin.val_one, Fin.val_two]
  norm_num; /-> ⊢ -(1 / 2 * pho t P X (fun d => if d = 0 then 2 else 0) i x) + -(1 / 2 * pho t P X (fun d => if ↑d = 1 then 2 else 0) i x) + -(1 / 2 * pho t P X (fun d => if ↑d = 2 then 2 else 0) i x) + tkap t * pho t P X (fun x => 0) i x = tkap t * pho t P X (fun x => 0) i x - (pho t P X (fun d => if d = 0 then 2 else 0) i x + pho t P X (fun d => if ↑d = 1 then 2 else 0) i x + pho t P X (fun d => if ↑d = 2 then 2 else 0) i x) / 2 -/ ring
lemma Kph_ip (hi : i < Fn (TF t)) (hj : j < Fn (TF t)) : ip (Kph t P X i) (Kph t P X j) = rQ t X i j := by
  have p : ∀ d : Fin 3, 0 < Fe (TF t) (Fu (TF t) i d) + Fe (TF t) (Fu (TF t) j d) := fun d => add_pos (B.fam hi d.2).1 (B.fam hj d.2).1
  have a : ∀ d, j1 t X i j d 2 0 0 0 = -j1 t X i j d 1 1 0 0 := fun d => tr2_parts (p d) 1 0 _ _ _ _
  have b : ∀ d, j1 t X i j d 0 2 0 0 = -j1 t X i j d 1 1 0 0 := fun d => neg_eq_iff_eq_neg.1 (tr2_parts (p d) 0 1 _ _ _ _).symm
  have c : ∀ o, ip (Kph t P X i) (pho t P X o j) = ∑ k ∈ range 4, (if k = 3 then tkap t else -1 / 2) * ip (pho t P X (fun d => if d.1 = k then 2 else 0) i) (pho t P X o j) := fun o => by
    --> o : Fin 3 → ℕ
    --> ⊢ ip (Kph t P X i) (pho t P X o j) = ∑ k ∈ range 4, (if k = 3 then tkap t else -1 / 2) * ip (pho t P X (fun d => if ↑d = k then 2 else 0) i) (pho t P X o j)
    rw [ip_comm, Kph, ip_lc (tr_rapid (pho_trial B P X _ hj)) fun _ _ => tr_rapid (pho_trial B P X _ hi)]
    --> ⊢ ∑ i_1 ∈ range 4, (if i_1 = 3 then tkap t else -1 / 2) * ip (pho t P X o j) (pho t P X (fun d => if ↑d = i_1 then 2 else 0) i) = …
    exact sum_congr rfl fun _ _ => by rw [ip_comm]
  nth_rw 2 [Kph]
  --> ⊢ ip (Kph t P X i) (lc 4 (fun k => if k = 3 then tkap t else -1 / 2) fun k => pho t P X (fun d => if ↑d = k then 2 else 0) j) = rQ t X i j
  rw [ip_lc (Kph_rapid B P X hi) fun _ _ => tr_rapid (pho_trial B P X _ hj)]
  --> ⊢ ∑ i_1 ∈ range 4, (if i_1 = 3 then tkap t else -1 / 2) * ip (Kph t P X i) (pho t P X (fun d => if ↑d = i_1 then 2 else 0) j) = rQ t X i j
  simp only [c, pho_ip B P X hi hj, rQ, rC, rT, en0, en1, en2]
  simp [sum_range_succ, Fin.prod_univ_three, a, b]; ring
lemma ph_Wa {g a : ℕ} (G : groupok g) (ha : a < 2) (C : Space) (hi : i < Fn (TF t)) (hj : j < Fn (TF t)) : (1 + As (Ga g a)) * Wa (Ga g a) (zp (P + C) (gz g a)) (ph t P X i) (ph t P X j) = ∑ k ∈ range (Ln (AW (Ga g a))), ∏ d : Fin 3, wa1 t g d (Fu (TF t) i d) (Fu (TF t) j d) a k (X d) (C d) := by
  have W := (atom_b (g_atom B.A G ha)).W
  --> W : Lpos (AW (Ga g a))
  unfold Wa Lev ph
  --> ⊢ (1 + As (Ga g a)) * pot (fun x => ∑ k ∈ range (Ln (AW (Ga g a))), Lc (AW (Ga g a)) k * rexp (-La (AW (Ga g a)) k * ‖x - zp (P + C) (gz g a)‖ ^ 2)) (pho t P X (fun x => 0) i) (pho t P X (fun x => 0) j) = …
  rw [pot_wsum _ _ (fun k hk => w_gauss (lpos_k W (mem_range.1 hk)).1 _) (tr_rapid (pho_trial B P X _ hi)) (tr_rapid (pho_trial B P X _ hj)), mul_sum]
  --> ⊢ ∑ i_1 ∈ range (Ln (AW (Ga g a))), (1 + As (Ga g a)) * (Lc (AW (Ga g a)) i_1 * pot (fun x => rexp (-La (AW (Ga g a)) i_1 * ‖x - zp (P + C) (gz g a)‖ ^ 2)) (pho t P X (fun x => 0) i) (pho t P X (fun x => 0) j)) = …
  refine sum_congr rfl fun k hk => ?_
  --> k : ℕ;  hk : k ∈ range (Ln (AW (Ga g a)))
  --> ⊢ (1 + As (Ga g a)) * (Lc (AW (Ga g a)) k * pot (fun x => rexp (-La (AW (Ga g a)) k * ‖x - zp (P + C) (gz g a)‖ ^ 2)) (pho t P X (fun x => 0) i) (pho t P X (fun x => 0) j)) = …
  rw [show zp (P + C) (gz g a) = P + zp C (gz g a) from add_assoc _ _ _, pho_pot B P X hi hj (lpos_k W (mem_range.1 hk)).1]
  --> ⊢ (1 + As (Ga g a)) * (Lc (AW (Ga g a)) k * ∏ d, j1 t X i j d 0 0 (La (AW (Ga g a)) k) ((zp C (gz g a)).ofLp d)) = …
  simp only [wa1, int1_j, zp_apply]; simp [Fin.prod_univ_three]; ring
lemma ph_gf {g k : ℕ} (G : groupok g) (C : Space) (hi : i < Fn (TF t)) (hk : k < Gnf g) : gf g (P + C) k (ph t P X i) = rRow g (rF t g X C i) k := by
  refine sum_congr rfl fun l hl => ?_
  --> l : ℕ;  hl : l ∈ range (Glen g k)
  --> ⊢ Gf g k l * ip (gfun g (P + C) (Gst g k + l)) (ph t P X i) = Gf g k l * ∑ q ∈ range (yk (Gt g (Gst g k + l))), rF t g X C i (Gst g k + l) q
  have e : 0 < Ge g (Gst g k + l) := g_exp B.A G (by have := G.2.1 k hk; have := mem_range.1 hl; /-> this✝ : Gst g k + Glen g k ≤ Gn g;  this : l < Glen g k  ⊢ Gst g k + l < Gn g -/ omega)
  generalize Gst g k + l = p at e ⊢
  --> p : ℕ;  e : 0 < Ge g p
  --> ⊢ Gf g k l * ip (gfun g (P + C) p) (ph t P X i) = Gf g k l * ∑ q ∈ range (yk (Gt g p)), rF t g X C i p q
  congr 1
  --> ⊢ ip (gfun g (P + C) p) (ph t P X i) = ∑ q ∈ range (yk (Gt g p)), rF t g X C i p q
  rw [ip_comm]
  --> ⊢ ip (ph t P X i) (gfun g (P + C) p) = ∑ q ∈ range (yk (Gt g p)), rF t g X C i p q
  refine (ip_lc (tr_rapid (pho_trial B P X _ hi)) (fun q _ => tr_rapid (CG_trial (fun _ => 0) (fun _ => e) (fun d => zp (P + C) (Gz g p) d) fun d => yp (Gt g p) q d)) (yc (Gt g p))).trans (sum_congr rfl fun q _ => ?_)
  --> q : ℕ;  x✝ : q ∈ range (yk (Gt g p))
  --> ⊢ yc (Gt g p) q * ip (pho t P X (fun x => 0) i) (CG (fun x => 0) (fun x => Ge g p) (fun d => (zp (P + C) (Gz g p)).ofLp d) fun d => yp (Gt g p) q ↑d) = rF t g X C i p q
  rw [ip_comm, ← pot_one, show (fun _ : Space => (1 : ℝ)) = fun x => exp (-0 * ‖x - P‖ ^ 2) by simp, pho, CG_pot fun d => by linarith [(B.fam hi d.2).1]]
  --> ⊢ yc (Gt g p) q * ∏ d, tr2 0 0 (Ge g p) ((zp (P + C) (Gz g p)).ofLp d) (yp (Gt g p) q ↑d) (Fe (TF t) (Fu (TF t) i ↑d)) (P.ofLp d + cen t (↑d) (Fu (TF t) i ↑d) (X.ofLp d)) (Fp (TF t) (Fu (TF t) i ↑d)) 0 (P.ofLp d) = rF t g X C i p q
  have s := fun p d e a A i b B j g => tr2_shift p d e a A i b B j g 0
  --> s : ∀ (p : ℝ) (d e : ℕ) (a A : ℝ) (i : ℕ) (b B : ℝ) (j : ℕ) (g : ℝ), tr2 d e a (p + A) i b (p + B) j g (p + 0) = tr2 d e a A i b B j g 0
  simp only [add_zero] at s
  --> s : ∀ (p : ℝ) (d e : ℕ) (a A : ℝ) (i : ℕ) (b B : ℝ) (j : ℕ) (g : ℝ), tr2 d e a (p + A) i b (p + B) j g p = tr2 d e a A i b B j g 0
  simp only [zp_apply, PiLp.add_apply, add_assoc, s]
  --> ⊢ yc (Gt g p) q * ∏ x, tr2 0 0 (Ge g p) (C.ofLp x + onz (↑x) (Gz g p)) (yp (Gt g p) q ↑x) (Fe (TF t) (Fu (TF t) i ↑x)) (cen t (↑x) (Fu (TF t) i ↑x) (X.ofLp x)) (Fp (TF t) (Fu (TF t) i ↑x)) 0 0 = rF t g X C i p q
  simp [Fin.prod_univ_three, rF, f1, tr2_zero]; ring
lemma ph_gform {g : ℕ} (G : groupok g) (C : Space) (x) : gform g (P + C) (lc (Fn (TF t)) x (ph t P X)) (lc (Fn (TF t)) x (ph t P X)) = quad (Fn (TF t)) (fun i j => rG t g X C i j - ∑ k ∈ range (gnw g), ∏ d : Fin 3, w1 t g d (Fu (TF t) i d) (Fu (TF t) j d) k (X d) (C d)) x := by
  have R : ∀ i < Fn (TF t), Rapid (ph t P X i) := fun i hi => tr_rapid (pho_trial B P X _ hi)
  rw [quad_sub, gform]; congr 1
  --> ⊢ ∑ j ∈ range (Gnf g), Gsg g j * (gf g (P + C) j (lc (Fn (TF t)) x (ph t P X)) * gf g (P + C) j (lc (Fn (TF t)) x (ph t P X))) = quad (Fn (TF t)) (rG t g X C) x
  · unfold rG; rw [quad_sum]; refine sum_congr rfl fun k hk => ?_
    --> k : ℕ;  hk : k ∈ range (Gnf g)
    --> ⊢ Gsg g k * (gf g (P + C) k (lc (Fn (TF t)) x (ph t P X)) * gf g (P + C) k (lc (Fn (TF t)) x (ph t P X))) = quad (Fn (TF t)) (fun i j => Gsg g k * (rRow g (rF t g X C i) k * rRow g (rF t g X C j) k)) x
    have hk := mem_range.1 hk
    --> hk : k < Gnf g
    have : gf g (P + C) k (lc (Fn (TF t)) x (ph t P X)) = ∑ i ∈ range (Fn (TF t)), rRow g (rF t g X C i) k * x i := by
      rw [← sum_congr rfl fun i hi => congrArg (· * x i) (ph_gf B P X G C (mem_range.1 hi) hk)]
      --> ⊢ gf g (P + C) k (lc (Fn (TF t)) x (ph t P X)) = ∑ i ∈ range (Fn (TF t)), gf g (P + C) k (ph t P X i) * x i
      simp only [gf, sum_mul]; rw [sum_comm]; refine sum_congr rfl fun l hl => ?_
      --> l : ℕ;  hl : l ∈ range (Glen g k)
      --> ⊢ Gf g k l * ip (gfun g (P + C) (Gst g k + l)) (lc (Fn (TF t)) x (ph t P X)) = ∑ x_1 ∈ range (Fn (TF t)), Gf g k l * ip (gfun g (P + C) (Gst g k + l)) (ph t P X x_1) * x x_1
      rw [ip_lc (tr_rapid (gfun_trial B.A G _ (by have := G.2.1 k hk; have := mem_range.1 hl; omega))) R, mul_sum]
      --> ⊢ ∑ i ∈ range (Fn (TF t)), Gf g k l * (x i * ip (gfun g (P + C) (Gst g k + l)) (ph t P X i)) = …
      exact sum_congr rfl fun _ _ => by ring
    rw [quad_mul, quad_outer, this]
  --> ⊢ ∑ a ∈ range 2, (1 + As (Ga g a)) * Wa (Ga g a) (zp (P + C) (gz g a)) (lc (Fn (TF t)) x (ph t P X)) (lc (Fn (TF t)) x (ph t P X)) = quad (Fn (TF t)) (fun i j => …) x
  · trans quad (Fn (TF t)) (fun i j => ∑ a ∈ range 2, (1 + As (Ga g a)) * Wa (Ga g a) (zp (P + C) (gz g a)) (ph t P X i) (ph t P X j)) x
    --> ⊢ … = quad (Fn (TF t)) (fun i j => ∑ a ∈ range 2, (1 + As (Ga g a)) * Wa (Ga g a) (zp (P + C) (gz g a)) (ph t P X i) (ph t P X j)) x
    · rw [quad_sum]; refine sum_congr rfl fun a ha => ?_
      --> a : ℕ;  ha : a ∈ range 2  ⊢ … = quad (Fn (TF t)) (fun i j => …) x
      have := Lev_slow0 (atom_b (g_atom B.A G (mem_range.1 ha))).W (zp (P + C) (gz g a))
      --> this : Slow fun x => Lev (AW (Ga g a)) (‖x - zp (P + C) (gz g a)‖ ^ 2)
      rw [quad_mul, Wa, pot_quad this.weight R]; /-> ⊢ (1 + As (Ga g a)) * quad (Fn (TF t)) (fun i j => pot (fun x => Lev (AW (Ga g a)) (‖x - zp (P + C) (gz g a)‖ ^ 2)) (ph t P X i) (ph t P X j)) x = (1 + As (Ga g a)) * quad (Fn (TF t)) (fun i j => …) x -/ rfl
    --> ⊢ quad (Fn (TF t)) (fun i j => ∑ a ∈ range 2, (1 + As (Ga g a)) * Wa (Ga g a) (zp (P + C) (gz g a)) (ph t P X i) (ph t P X j)) x = …
    · refine quad_congr (fun i hi j hj => ?_) x
      --> i : ℕ;  hi : i < Fn (TF t);  j : ℕ;  hj : j < Fn (TF t)
      --> ⊢ ∑ a ∈ range 2, (1 + As (Ga g a)) * Wa (Ga g a) (zp (P + C) (gz g a)) (ph t P X i) (ph t P X j) = ∑ k ∈ range (gnw g), ∏ d, w1 t g (↑d) (Fu (TF t) i ↑d) (Fu (TF t) j ↑d) k (X.ofLp d) (C.ofLp d)
      rw [sum_range_succ, sum_range_one, ph_Wa B P X G (by norm_num) C hi hj, ph_Wa B P X G (by norm_num) C hi hj, gnw, sum_range_add]
      congr 1 <;> refine sum_congr rfl fun k hk => ?_ <;> simp [w1, mem_range.1 hk]
def Mv (t : ℕ) (P C : Space) (u : Space → ℝ) : ℝ := (1 - teps t) * KK (tkap t) u u + gq (TD t) P u + gq (TH t) C u - Am (tH t) * kin (fun x => exp (-Ama (tH t) * ‖x - C‖ ^ 2)) u u
lemma ph_rA (x) {z} (hz : z = lc (Fn (TF t)) x (ph t P X)) : quad (Fn (TF t)) (rA t X) x = (1 - teps t) * KK (tkap t) z z + gform (TD t) P z z + gform (TH t) (P + X) z z - (1 + Ts t) * Am (tH t) * kin (fun x => exp (-Ama (tH t) * ‖x - (P + X)‖ ^ 2)) z z := by
  have R : ∀ i < Fn (TF t), Trial (ph t P X i) := fun i hi => pho_trial B P X _ hi
  have a := ph_gform B P X B.D 0 x
  --> a : gform (TD t) (P + 0) (lc (Fn (TF t)) x (ph t P X)) (lc (Fn (TF t)) x (ph t P X)) = quad (Fn (TF t)) (fun i j => rG t (TD t) X 0 i j - ∑ k ∈ range (gnw (TD t)), ∏ d, w1 t (TD t) (↑d) (Fu (TF t) i ↑d) (Fu (TF t) j ↑d) k (X.ofLp d) (WithLp.ofLp 0 d)) x
  rw [add_zero] at a
  --> a : gform (TD t) P (lc (Fn (TF t)) x (ph t P X)) (lc (Fn (TF t)) x (ph t P X)) = …
  rw [hz, a, ph_gform B P X B.H, KK_quad _ R, kin_quad (w_gauss (atom_b B.aH).ma.le _) R, ← quad_mul, ← quad_mul, ← quad_add, ← quad_add, ← quad_sub]
  refine quad_congr (fun i hi j hj => ?_) x
  --> i : ℕ;  hi : i < Fn (TF t);  j : ℕ;  hj : j < Fn (TF t)
  --> ⊢ rA t X i j = (1 - teps t) * KK (tkap t) (ph t P X i) (ph t P X j) + (rG t (TD t) X 0 i j - ∑ k ∈ range (gnw (TD t)), ∏ d, w1 t (TD t) (↑d) (Fu (TF t) i ↑d) (Fu (TF t) j ↑d) k (X.ofLp d) (WithLp.ofLp 0 d)) + (rG t (TH t) X X i j - ∑ k ∈ range (gnw (TH t)), ∏ d, w1 t (TH t) (↑d) (Fu (TF t) i ↑d) (Fu (TF t) j ↑d) k (X.ofLp d) (X.ofLp d)) - (1 + Ts t) * Am (tH t) * kin … (ph t P X i) (ph t P X j)
  have e : ∀ d k, en t X d i j (5 + k) = if k < gnw (TD t) then w1 t (TD t) d (Fu (TF t) i d) (Fu (TF t) j d) k (X d) 0 else w1 t (TH t) d (Fu (TF t) i d) (Fu (TF t) j d) (k - gnw (TD t)) (X d) (X d) := fun d k => by
    --> d : Fin 3;  k : ℕ
    --> ⊢ en t X d i j (5 + k) = if k < gnw (TD t) then w1 t (TD t) (↑d) (Fu (TF t) i ↑d) (Fu (TF t) j ↑d) k (X.ofLp d) 0 else w1 t (TH t) (↑d) (Fu (TF t) i ↑d) (Fu (TF t) j ↑d) (k - gnw (TD t)) (X.ofLp d) (X.ofLp d)
    rw [en, ent, if_neg (by omega), if_neg (by omega), if_neg (by omega), if_neg (by omega), if_neg (by omega)]; /-> ⊢ (if 5 + k < 5 + gnw (TD t) then w1 t (TD t) (↑d) (Fu (TF t) i ↑d) (Fu (TF t) j ↑d) (5 + k - 5) (X.ofLp d) 0 else w1 t (TH t) (↑d) (Fu (TF t) i ↑d) (Fu (TF t) j ↑d) (5 + k - (5 + gnw (TD t))) (X.ofLp d) (X.ofLp d)) = … -/ simp [Nat.add_sub_add_left]
  have u : ∑ k ∈ range (gnw (TD t)), rT t X (5 + k) (5 + k) (5 + k) i j = ∑ k ∈ range (gnw (TD t)), ∏ d : Fin 3, w1 t (TD t) d (Fu (TF t) i d) (Fu (TF t) j d) k (X d) ((0 : Space) d) :=
    sum_congr rfl fun k hk => by simp [rT, e, mem_range.1 hk, Fin.prod_univ_three]
  have v : ∀ k, rT t X (5 + (gnw (TD t) + k)) (5 + (gnw (TD t) + k)) (5 + (gnw (TD t) + k)) i j = ∏ d : Fin 3, w1 t (TH t) d (Fu (TF t) i d) (Fu (TF t) j d) k (X d) (X d) := fun k => by simp [rT, e, Fin.prod_univ_three]
  rw [ph_KK B P X hi hj, ph_kin B P X hi hj, rA, sum_neg_distrib, sum_range_add, u]; simp only [v]; ring
lemma ph_orth {a s : ℕ} (h : fhas (TF t) a s) (ha : Akap a = tkap t) {r : Space → ℝ} (hr : Trial r) (o : ∀ i < Fn (TF t), KK (tkap t) (ph t P X i) r = 0) : Orth a (if s = 2 then P + X else zp P (gz (TD t) s)) r := by
  intro y hy j hj
  --> y : ℕ;  hy : y < 16;  j : ℕ;  hj : j < Anb a (yl y)
  --> ⊢ KK (Akap a) (YG y (Abe a (yl y) j) (if s = 2 then P + X else zp P (gz (TD t) s))) r = 0
  generalize hc : (if s = 2 then P + X else zp P (gz (TD t) s)) = c
  --> c : Space;  hc : (if s = 2 then P + X else zp P (gz (TD t) s)) = c
  --> ⊢ KK (Akap a) (YG y (Abe a (yl y) j) c) r = 0
  have : ∀ k < yk y, ∃ i < Fn (TF t), CG (fun _ => 0) (fun _ => Abe a (yl y) j) (fun d => c d) (fun d => yp y k d) = ph t P X i := fun k hk => by
    --> k : ℕ;  hk : k < yk y
    --> ⊢ ∃ i < Fn (TF t), (CG (fun x => 0) (fun x => Abe a (yl y) j) (fun d => c.ofLp d) fun d => yp y k ↑d) = ph t P X i
    obtain ⟨i, hi, e⟩ := exists_ne_zero_of_sum_ne_zero (h y hy j hj k hk).ne'
    --> i : ℕ;  hi : i ∈ range (Fn (TF t))
    --> e : (if fmatch (TF t) i 0 s y k (Abe a (yl y) j) ∧ fmatch (TF t) i 1 s y k (Abe a (yl y) j) ∧ fmatch (TF t) i 2 s y k (Abe a (yl y) j) then 1 else 0) ≠ 0
    have e := (ite_ne_right_iff.1 e).1
    --> e : fmatch (TF t) i 0 s y k (Abe a (yl y) j) ∧ fmatch (TF t) i 1 s y k (Abe a (yl y) j) ∧ fmatch (TF t) i 2 s y k (Abe a (yl y) j)
    have m : ∀ d : Fin 3, fmatch (TF t) i d s y k (Abe a (yl y) j) := fun d => by fin_cases d; /-> ⊢ fmatch (TF t) i (↑((fun i => i) ⟨0, ⋯⟩)) s y k (Abe a (yl y) j) -/ exacts [e.1, e.2.1, e.2.2]
    refine ⟨i, mem_range.1 hi, ?_⟩
    --> ⊢ (CG (fun x => 0) (fun x => Abe a (yl y) j) (fun d => c.ofLp d) fun d => yp y k ↑d) = ph t P X i
    unfold ph pho; congr 1 <;> ext d
    --> d : Fin 3  ⊢ Abe a (yl y) j = Fe (TF t) (Fu (TF t) i ↑d)
    · exact (m d).2.1.symm
    --> d : Fin 3  ⊢ c.ofLp d = P.ofLp d + cen t (↑d) (Fu (TF t) i ↑d) (X.ofLp d)
    · have := (m d).2.2
      --> this : (if Fu (TF t) i ↑d < Fuh (TF t) then 2 else min (Fs (TF t) (Fu (TF t) i ↑d)) 1) = s
      rw [← hc, cen, ← this]
      --> ⊢ (if (if Fu (TF t) i ↑d < Fuh (TF t) then 2 else min (Fs (TF t) (Fu (TF t) i ↑d)) 1) = 2 then P + X else zp P (gz (TD t) (if Fu (TF t) i ↑d < Fuh (TF t) then 2 else min (Fs (TF t) (Fu (TF t) i ↑d)) 1))).ofLp d = P.ofLp d + if Fu (TF t) i ↑d < Fuh (TF t) then X.ofLp d else onz (↑d) (gz (TD t) (Fs (TF t) (Fu (TF t) i ↑d)))
      by_cases q : Fu (TF t) i d < Fuh (TF t)
      --> q : Fu (TF t) i ↑d < Fuh (TF t)
      · simp [q]
      --> q : ¬Fu (TF t) i ↑d < Fuh (TF t)
      · rw [if_neg q, if_neg q, if_neg (by omega), zp_apply]; /-> ⊢ P.ofLp d + onz (↑d) (gz (TD t) (min (Fs (TF t) (Fu (TF t) i ↑d)) 1)) = P.ofLp d + … -/ simp [gz]
    --> d : Fin 3  ⊢ yp y k ↑d = Fp (TF t) (Fu (TF t) i ↑d)
    · exact (m d).1.symm
  --> this : ∀ k < yk y, ∃ i < Fn (TF t), (CG (fun x => 0) (fun x => Abe a (yl y) j) (fun d => c.ofLp d) fun d => yp y k ↑d) = ph t P X i
  rw [KK_comm, ha]
  --> ⊢ KK (tkap t) r (YG y (Abe a (yl y) j) c) = 0
  refine (KK_lc _ hr (f := fun k => CG (fun _ => 0) (fun _ => Abe a (yl y) j) (fun d => c d) (fun d => yp y k d)) (fun k hk => ?_) (yc y)).trans (sum_eq_zero fun k hk => ?_)
  --> k : ℕ;  hk : k < yk y
  --> ⊢ Trial (CG (fun x => 0) (fun x => Abe a (yl y) j) (fun d => c.ofLp d) fun d => yp y k ↑d)
  · obtain ⟨i, hi, e⟩ := this k hk; rw [e]; /-> i : ℕ;  hi : i < Fn (TF t);  e : (CG (fun x => 0) (fun x => Abe a (yl y) j) (fun d => c.ofLp d) fun d => yp y k ↑d) = ph t P X i  ⊢ Trial (ph t P X i) -/ exact pho_trial B P X _ hi
  --> k : ℕ;  hk : k ∈ range (yk y)
  --> ⊢ yc y k * KK (tkap t) r (CG (fun x => 0) (fun x => Abe a (yl y) j) (fun d => c.ofLp d) fun d => yp y k ↑d) = 0
  · obtain ⟨i, hi, e⟩ := this k (mem_range.1 hk); /-> i : ℕ;  hi : i < Fn (TF t);  e : (CG (fun x => 0) (fun x => Abe a (yl y) j) (fun d => c.ofLp d) fun d => yp y k ↑d) = ph t P X i -/ rw [e, KK_comm, o i hi, mul_zero]
lemma vertex_tr {c : ℝ} (h : VertexOK t X c) : Tr (Mv t P (P + X)) c := by
  obtain ⟨nk, y, hc, hp⟩ := h
  --> nk : ℕ;  y : ℕ → ℕ → ℝ;  hc : ∑ k ∈ range nk, 1.0002 * quad (Fn (TF t)) (rQ t X) (y k) ≤ c
  --> hp : psd (Fn (TF t)) fun i j => rA t X i j + ∑ k ∈ range nk, 1.0002 * ((∑ l ∈ range (Fn (TF t)), y k l * rC t X 1 0 i l) * ∑ l ∈ range (Fn (TF t)), y k l * rC t X 1 0 j l)
  obtain ⟨-, -, -, -, hs, -, -, fH, nH, fD, bud⟩ := B.b
  --> hs : 0 < Ts t;  fH : fhas (TF t) (tH t) 2;  nH : ∀ y < 16, Anb (Ga (TH t) 1) (yl y) = 0
  --> fD : ∀ a < 2, fhas (TF t) (Ga (TD t) a) a ∧ Akap (Ga (TD t) a) = tkap t ∧ Am (Ga (TD t) a) = 0 ∧ Arho (Ga (TD t) a) = 0
  --> bud : teps t + ∑ a ∈ range 2, (Ath (Ga (TD t) a) + Ath (Ga (TH t) a)) + (1 + 1 / Ts t) * Am (tH t) ≤ 1
  have A := atom_b B.aH
  --> A : AB (tH t)
  have R : ∀ i < Fn (TF t), Trial (ph t P X i) := fun i hi => pho_trial B P X _ hi
  have RK : ∀ i < Fn (TF t), Rapid (Kph t P X i) := fun i hi => Kph_rapid B P X hi
  suffices Tr (fun u => Mv t P (P + X) u / 1.0002) (∑ k ∈ range nk, quad (Fn (TF t)) (rQ t X) (y k)) from
    (this.smul (s := 1.0002) (by norm_num)).mono (fun u _ => by beta_reduce; exact le_of_eq (by field_simp)) (by rwa [mul_sum])
  --> ⊢ Tr (fun u => Mv t P (P + X) u / 1.0002) (∑ k ∈ range nk, quad (Fn (TF t)) (rQ t X) (y k))
  refine ⟨Fin nk, inferInstance, fun k => lc (Fn (TF t)) (y k) (Kph t P X), fun k => lc_rapid RK _, ?_, fun u hu => ?_⟩
  --> ⊢ ∑ i, ip ((fun k => lc (Fn (TF t)) (y ↑k) (Kph t P X)) i) ((fun k => lc (Fn (TF t)) (y ↑k) (Kph t P X)) i) ≤ ∑ k ∈ range nk, quad (Fn (TF t)) (rQ t X) (y k)
  · rw [sum_range]; refine (sum_congr rfl fun k _ => ?_).le
    --> k : Fin nk;  x✝ : k ∈ univ  ⊢ ip (… k) (… k) = quad (Fn (TF t)) (rQ t X) (y ↑k)
    rw [ip_quad RK]; /-> ⊢ quad (Fn (TF t)) (fun i j => ip (Kph t P X i) (Kph t P X j)) (y ↑k) = quad (Fn (TF t)) (rQ t X) (y ↑k) -/ exact quad_congr (fun i hi j hj => Kph_ip B P X hi hj) _
  --> u : Space → ℝ;  hu : Test u
  --> ⊢ 0 ≤ (fun u => Mv t P (P + X) u / 1.0002) u + ∑ i, ip ((fun k => lc (Fn (TF t)) (y ↑k) (Kph t P X)) i) u ^ 2
  have tu : Trial u := by fun_prop
  obtain ⟨x, r, hr, e, o⟩ := KK_proj (κ := tkap t) A.kap.le R tu
  --> x : ℕ → ℝ;  r : Space → ℝ;  hr : Trial r;  e : u = fun y => lc (Fn (TF t)) x (ph t P X) y + r y
  --> o : ∀ i < Fn (TF t), KK (tkap t) (ph t P X i) r = 0
  obtain ⟨z, hz⟩ : ∃ z, z = lc (Fn (TF t)) x (ph t P X) := ⟨_, rfl⟩
  have tz : Trial z := hz ▸ lc_trial R x
  rw [← hz] at e
  --> e : u = fun y => z y + r y
  have e1 : u = fun y => 1 * z y + 1 * r y := by simpa using e
  have m : ∀ k, ip (lc (Fn (TF t)) (y k) (Kph t P X)) u = ∑ i ∈ range (Fn (TF t)), (∑ l ∈ range (Fn (TF t)), y k l * rC t X 1 0 i l) * x i := fun k => by
    --> k : ℕ
    --> ⊢ ip (lc (Fn (TF t)) (y k) (Kph t P X)) u = ∑ i ∈ range (Fn (TF t)), (∑ l ∈ range (Fn (TF t)), y k l * rC t X 1 0 i l) * x i
    rw [ip_comm, ip_lc (tr_rapid tu) RK]; simp only [sum_mul]; rw [sum_comm]; refine sum_congr rfl fun l hl => ?_
    --> l : ℕ;  hl : l ∈ range (Fn (TF t))
    --> ⊢ y k l * ip u (Kph t P X l) = ∑ x_1 ∈ range (Fn (TF t)), y k l * rC t X 1 0 x_1 l * x x_1
    have hl := mem_range.1 hl
    --> hl : l < Fn (TF t)
    rw [Kph_KK B P X hl tu, e1, KK_lin _ tz hr (R l hl), o l hl, hz, KK_lc _ (R l hl) R, mul_zero, add_zero, one_mul, mul_sum]
    --> ⊢ ∑ i ∈ range (Fn (TF t)), y k l * (x i * KK (tkap t) (ph t P X l) (ph t P X i)) = …
    refine sum_congr rfl fun i hi => ?_
    --> i : ℕ;  hi : i ∈ range (Fn (TF t))
    --> ⊢ y k l * (x i * KK (tkap t) (ph t P X l) (ph t P X i)) = y k l * rC t X 1 0 i l * x i
    rw [KK_comm, ph_KK B P X (mem_range.1 hi) hl]; /-> ⊢ y k l * (x i * rC t X 1 0 i l) = y k l * rC t X 1 0 i l * x i -/ ring
  have p := quad_nonneg hp x
  --> p : 0 ≤ quad (Fn (TF t)) (fun i j => rA t X i j + ∑ k ∈ range nk, 1.0002 * ((∑ l ∈ range (Fn (TF t)), y k l * rC t X 1 0 i l) * ∑ l ∈ range (Fn (TF t)), y k l * rC t X 1 0 j l)) x
  rw [quad_add, quad_sum, ph_rA B P X x hz] at p
  --> p : 0 ≤ (1 - teps t) * KK (tkap t) z z + gform (TD t) P z z + gform (TH t) (P + X) z z - (1 + Ts t) * Am (tH t) * kin (fun x => rexp (-Ama (tH t) * ‖x - (P + X)‖ ^ 2)) z z + ∑ a ∈ range nk, quad (Fn (TF t)) (fun i j => 1.0002 * ((∑ l ∈ range (Fn (TF t)), y a l * rC t X 1 0 i l) * ∑ l ∈ range (Fn (TF t)), y a l * rC t X 1 0 j l)) x
  simp only [quad_mul, quad_outer, ← m] at p
  --> p : 0 ≤ … + ∑ x ∈ range nk, 1.0002 * (ip (lc (Fn (TF t)) (y x) (Kph t P X)) u * ip (lc (Fn (TF t)) (y x) (Kph t P X)) u)
  rw [← mul_sum, sum_range] at p; simp only [← sq] at p
  --> p : 0 ≤ … + 1.0002 * ∑ x, ip (lc (Fn (TF t)) (y ↑x) (Kph t P X)) u ^ 2
  have zr : KK (tkap t) z r = 0 := by
    rw [KK_comm, hz, KK_lc _ hr R]; /-> ⊢ ∑ i ∈ range (Fn (TF t)), x i * KK (tkap t) r (ph t P X i) = 0 -/ exact sum_eq_zero fun i hi => by rw [KK_comm, o i (mem_range.1 hi), mul_zero]
  have k1 := KK_sq (tkap t) tz hr 1 1
  --> k1 : (KK (tkap t) (fun x => 1 * z x + 1 * r x) fun x => 1 * z x + 1 * r x) = 1 ^ 2 * KK (tkap t) z z + 2 * 1 * 1 * KK (tkap t) z r + 1 ^ 2 * KK (tkap t) r r
  rw [← e1, zr] at k1
  --> k1 : KK (tkap t) u u = 1 ^ 2 * KK (tkap t) z z + 2 * 1 * 1 * 0 + 1 ^ 2 * KK (tkap t) r r
  have g1 := group_ineq B.A B.D P tz hr fun a ha => by
    --> a : ℕ;  ha : a < 2  ⊢ Orth (Ga (TD t) a) (zp P (gz (TD t) a)) r
    have := ph_orth B P X (fD a ha).1 (fD a ha).2.1 hr o
    --> this : Orth (Ga (TD t) a) (if a = 2 then P + X else zp P (gz (TD t) a)) r
    rwa [if_neg ha.ne] at this
  --> g1 : gform (TD t) P z z ≤ (gq (TD t) P fun x => z x + r x) + (Ath (Ga (TD t) 0) + Ath (Ga (TD t) 1)) * TT r
  have g2 := group_ineq B.A B.H (P + X) tz hr fun a ha => by
    --> a : ℕ;  ha : a < 2  ⊢ Orth (Ga (TH t) a) (zp (P + X) (gz (TH t) a)) r
    interval_cases a
    --> ha : 0 < 2  ⊢ Orth (Ga (TH t) 0) (zp (P + X) (gz (TH t) 0)) r
    · simpa [gz, zp_zero, tH] using ph_orth B P X fH rfl hr o
    --> ha : 1 < 2  ⊢ Orth (Ga (TH t) 1) (zp (P + X) (gz (TH t) 1)) r
    · intro y hy j hj; rw [nH y hy] at hj; omega
  --> g2 : gform (TH t) (P + X) z z ≤ (gq (TH t) (P + X) fun x => z x + r x) + (Ath (Ga (TH t) 0) + Ath (Ga (TH t) 1)) * TT r
  rw [← e] at g1 g2
  --> g1 : gform (TD t) P z z ≤ gq (TD t) P u + (Ath (Ga (TD t) 0) + Ath (Ga (TD t) 1)) * TT r
  --> g2 : gform (TH t) (P + X) z z ≤ gq (TH t) (P + X) u + (Ath (Ga (TH t) 0) + Ath (Ga (TH t) 1)) * TT r
  unfold Mv
  --> ⊢ 0 ≤ (fun u => ((1 - teps t) * KK (tkap t) u u + gq (TD t) P u + gq (TH t) (P + X) u - Am (tH t) * kin (fun x => rexp (-Ama (tH t) * ‖x - (P + X)‖ ^ 2)) u u) / 1.0002) u + …
  have W := w_gauss A.ma.le (P + X)
  --> W : Weight fun x => rexp (-Ama (tH t) * ‖x - (P + X)‖ ^ 2)
  have k3 := kin_nonneg (w := fun x => exp (-Ama (tH t) * ‖x - (P + X)‖ ^ 2)) (fun _ => (exp_pos _).le) fun y => Ts t * z y + -1 * r y
  --> k3 : 0 ≤ kin (fun x => rexp (-Ama (tH t) * ‖x - (P + X)‖ ^ 2)) (fun y => Ts t * z y + -1 * r y) fun y => Ts t * z y + -1 * r y
  have k4 := kin_mono W w_one (fun x => exp_le_one_iff.2 (by nlinarith [A.ma, sq_nonneg ‖x - (P + X)‖])) hr
  --> k4 : kin (fun x => rexp (-Ama (tH t) * ‖x - (P + X)‖ ^ 2)) r r ≤ kin (fun x => 1) r r
  generalize (fun x : Space => exp (-Ama (tH t) * ‖x - (P + X)‖ ^ 2)) = w at *
  --> w : Space → ℝ;  p : 0 ≤ … - (1 + Ts t) * Am (tH t) * kin w z z + …;  W : Weight w
  --> k3 : 0 ≤ kin w (fun y => Ts t * z y + -1 * r y) fun y => Ts t * z y + -1 * r y
  --> k4 : kin w r r ≤ kin (fun x => 1) r r  ⊢ 0 ≤ (fun u => (… - Am (tH t) * kin w u u) / 1.0002) u + …
  have k2 := kin_sq W tz hr 1 1
  --> k2 : (kin w (fun x => 1 * z x + 1 * r x) fun x => 1 * z x + 1 * r x) = 1 ^ 2 * kin w z z + 2 * 1 * 1 * kin w z r + 1 ^ 2 * kin w r r
  rw [← e1] at k2; rw [kin_sq W tz hr] at k3; rw [kin_one hr] at k4
  --> k3 : 0 ≤ Ts t ^ 2 * kin w z z + 2 * Ts t * -1 * kin w z r + (-1) ^ 2 * kin w r r
  --> k4 : kin w r r ≤ TT r;  k2 : kin w u u = 1 ^ 2 * kin w z z + 2 * 1 * 1 * kin w z r + 1 ^ 2 * kin w r r
  have k5 : kin w u u ≤ (1 + Ts t) * kin w z z + (1 + 1 / Ts t) * TT r := by
    have : 2 * kin w z r - Ts t * kin w z z ≤ TT r / Ts t := by rw [le_div_iff₀ hs]; /-> ⊢ (2 * kin w z r - Ts t * kin w z z) * Ts t ≤ TT r -/ linarith
    have q : (1 + 1 / Ts t) * TT r = TT r + TT r / Ts t := by ring
    linarith
  simp only [sum_range_succ, sum_range_zero] at bud
  --> bud : teps t + (0 + (Ath (Ga (TD t) 0) + Ath (Ga (TH t) 0)) + (Ath (Ga (TD t) 1) + Ath (Ga (TH t) 1))) + (1 + 1 / Ts t) * Am (tH t) ≤ 1
  have ep : 0 ≤ 1 - teps t := by
    have := fun a ha => (atom_b (g_atom (a := a) B.A B.D ha)).th
    --> this : ∀ a < 2, 0 ≤ Ath (Ga (TD t) a)
    have b := fun a ha => (atom_b (g_atom (a := a) B.A B.H ha)).th
    --> b : ∀ a < 2, 0 ≤ Ath (Ga (TH t) a)
    have c : 0 ≤ (1 + 1 / Ts t) * Am (tH t) := mul_nonneg (by positivity) A.m
    linarith [this 0 (by norm_num), this 1 (by norm_num), b 0 (by norm_num), b 1 (by norm_num)]
  beta_reduce; rw [k1]; rw [show (1.0002:ℝ) = 5001/5000 by norm_num] at p ⊢
  --> p : 0 ≤ … + 5001 / 5000 * …
  --> ⊢ 0 ≤ ((1 - teps t) * (1 ^ 2 * KK (tkap t) z z + 2 * 1 * 1 * 0 + 1 ^ 2 * KK (tkap t) r r) + gq (TD t) P u + gq (TH t) (P + X) u - Am (tH t) * kin w u u) / (5001 / 5000) + ∑ i, ip (lc (Fn (TF t)) (y ↑i) (Kph t P X)) u ^ 2
  linarith [mul_le_mul_of_nonneg_left k5 A.m, mul_le_mul_of_nonneg_right bud (TT_nonneg r), mul_le_mul_of_nonneg_left (TT_le_KK (κ := tkap t) A.kap.le hr) ep]
end LB
end
end

-- Module LTile3
section
noncomputable section
namespace LB
open QM Numerics Real Finset MeasureTheory
lemma boys_int (n : ℕ) (x T : ℝ) : T ^ (2 * n + 1) * boys n (x * T ^ 2) = ∫ t in (0:ℝ)..T, t ^ (2 * n) * exp (-x * t ^ 2) := by
  have := intervalIntegral.mul_integral_comp_mul_left (a := 0) (b := 1) (c := T) (f := fun t => t ^ (2 * n) * exp (-x * t ^ 2))
  --> this : T * ∫ (x_1 : ℝ) in 0..1, (T * x_1) ^ (2 * n) * rexp (-x * (T * x_1) ^ 2) = ∫ (x_1 : ℝ) in T * 0..T * 1, x_1 ^ (2 * n) * rexp (-x * x_1 ^ 2)
  rw [mul_zero, mul_one] at this
  --> this : … = ∫ (x_1 : ℝ) in 0..T, x_1 ^ (2 * n) * rexp (-x * x_1 ^ 2)
  rw [← this, boys, ← intervalIntegral.integral_const_mul, ← intervalIntegral.integral_const_mul]
  --> ⊢ ∫ (x_1 : ℝ) in 0..1, T ^ (2 * n + 1) * (x_1 ^ (2 * n) * rexp (-(x * T ^ 2) * x_1 ^ 2)) = ∫ (x_1 : ℝ) in 0..1, T * ((T * x_1) ^ (2 * n) * rexp (-x * (T * x_1) ^ 2))
  congr 1; ext t; /-> t : ℝ  ⊢ T ^ (2 * n + 1) * (t ^ (2 * n) * rexp (-(x * T ^ 2) * t ^ 2)) = T * ((T * t) ^ (2 * n) * rexp (-x * (T * t) ^ 2)) -/ ring_nf
lemma repI_int (n : ℕ) (l x : ℝ) : repI n l x = 2 / √π * ∫ t in l..l + 4 / √x, t ^ (2 * n) * exp (-x * t ^ 2) := by
  rw [repI, boys_int, boys_int, intervalIntegral.integral_interval_sub_left] <;> exact Continuous.intervalIntegrable (by fun_prop) _ _
lemma rep_tan (l x : ℝ) {d : ℝ} (hd : 0 < d) : repI 0 l x - repI 1 l x * (d ^ 2 - x) ≤ erfc (l * d) / d := by
  have hT : l ≤ l + 4 / √x := le_add_of_nonneg_right (by positivity)
  rw [repI_int, repI_int, erfc_eq, mul_assoc, ← mul_sub, mul_div_assoc]
  --> ⊢ 2 / √π * ((∫ (t : ℝ) in l..l + 4 / √x, t ^ (2 * 0) * rexp (-x * t ^ 2)) - (∫ (t : ℝ) in l..l + 4 / √x, t ^ (2 * 1) * rexp (-x * t ^ 2)) * (d ^ 2 - x)) ≤ 2 / √π * ((∫ (t : ℝ) in Set.Ioi (l * d), rexp (-t ^ 2)) / d)
  generalize l + 4 / √x = T at hT
  --> T : ℝ;  hT : l ≤ T
  --> ⊢ 2 / √π * ((∫ (t : ℝ) in l..T, t ^ (2 * 0) * rexp (-x * t ^ 2)) - (∫ (t : ℝ) in l..T, t ^ (2 * 1) * rexp (-x * t ^ 2)) * (d ^ 2 - x)) ≤ …
  apply mul_le_mul_of_nonneg_left _ (by positivity)
  --> ⊢ (∫ (t : ℝ) in l..T, t ^ (2 * 0) * rexp (-x * t ^ 2)) - (∫ (t : ℝ) in l..T, t ^ (2 * 1) * rexp (-x * t ^ 2)) * (d ^ 2 - x) ≤ (∫ (t : ℝ) in Set.Ioi (l * d), rexp (-t ^ 2)) / d
  rw [← intervalIntegral.integral_mul_const, ← intervalIntegral.integral_sub (Continuous.intervalIntegrable (by fun_prop) _ _) (Continuous.intervalIntegrable (by fun_prop) _ _)]
  --> ⊢ ∫ (x_1 : ℝ) in l..T, x_1 ^ (2 * 0) * rexp (-x * x_1 ^ 2) - x_1 ^ (2 * 1) * rexp (-x * x_1 ^ 2) * (d ^ 2 - x) ≤ …
  calc _ ≤ ∫ t in l..T, exp (-(t * d) ^ 2) := by
        apply intervalIntegral.integral_mono hT (Continuous.intervalIntegrable (by fun_prop) _ _) (Continuous.intervalIntegrable (by fun_prop) _ _)
        --> ⊢ (fun u => u ^ (2 * 0) * rexp (-x * u ^ 2) - u ^ (2 * 1) * rexp (-x * u ^ 2) * (d ^ 2 - x)) ≤ fun u => rexp (-(u * d) ^ 2)
        intro t
        --> t : ℝ  ⊢ … t ≤ (fun u => rexp (-(u * d) ^ 2)) t
        have h := mul_le_mul_of_nonneg_left (add_one_le_exp (-(t ^ 2 * (d ^ 2 - x)))) (exp_pos (-x * t ^ 2)).le
        --> h : rexp (-x * t ^ 2) * (-(t ^ 2 * (d ^ 2 - x)) + 1) ≤ rexp (-x * t ^ 2) * rexp (-(t ^ 2 * (d ^ 2 - x)))
        rw [← exp_add] at h
        --> h : rexp (-x * t ^ 2) * (-(t ^ 2 * (d ^ 2 - x)) + 1) ≤ rexp (-x * t ^ 2 + -(t ^ 2 * (d ^ 2 - x)))
        refine le_trans (le_of_eq ?_) (h.trans (le_of_eq ?_))
        --> ⊢ … = rexp (-x * t ^ 2) * (-(t ^ 2 * (d ^ 2 - x)) + 1)
        · simp only []; /-> ⊢ t ^ (2 * 0) * rexp (-x * t ^ 2) - t ^ (2 * 1) * rexp (-x * t ^ 2) * (d ^ 2 - x) = … -/ ring
        --> ⊢ rexp (-x * t ^ 2 + -(t ^ 2 * (d ^ 2 - x))) = (fun u => rexp (-(u * d) ^ 2)) t
        · simp only []; congr 1; /-> ⊢ -x * t ^ 2 + -(t ^ 2 * (d ^ 2 - x)) = -(t * d) ^ 2 -/ ring
    _ ≤ _ := by
        rw [intervalIntegral.integral_comp_mul_right (fun t => exp (-t ^ 2)) hd.ne', smul_eq_mul, inv_mul_eq_div, intervalIntegral.integral_of_le (by gcongr)]
        --> ⊢ (∫ (x : ℝ) in Set.Ioc (l * d) (T * d), rexp (-x ^ 2) ∂volume) / d ≤ …
        apply div_le_div_of_nonneg_right _ hd.le
        --> ⊢ ∫ (x : ℝ) in Set.Ioc (l * d) (T * d), rexp (-x ^ 2) ∂volume ≤ ∫ (t : ℝ) in Set.Ioi (l * d), rexp (-t ^ 2)
        apply setIntegral_mono_set _ (.of_forall fun _ => (exp_pos _).le) (.of_forall Set.Ioc_subset_Ioi_self)
        --> ⊢ IntegrableOn (fun x => rexp (-x ^ 2)) (Membership.mem (Set.Ioi (l * d))) volume
        simpa using (integrable_exp_neg_mul_sq one_pos).integrableOn
lemma jensen_exp {ι : Type} (s : Finset ι) {w r : ι → ℝ} {a R : ℝ} (ha : 0 ≤ a) (h0 : ∀ i ∈ s, 0 ≤ w i) (h1 : ∑ i ∈ s, w i = 1) (h : ∑ i ∈ s, w i * r i ≤ R) : exp (-a * R) ≤ ∑ i ∈ s, w i * exp (-a * r i) := by
  refine le_trans ?_ (convexOn_exp.map_sum_le (p := fun i => -a * r i) h0 h1 (by simp))
  --> ⊢ rexp (-a * R) ≤ rexp (∑ i ∈ s, w i • (-a * r i))
  rw [exp_le_exp]
  --> ⊢ -a * R ≤ ∑ i ∈ s, w i • (-a * r i)
  simp only [smul_eq_mul, mul_left_comm _ (-a), ← mul_sum]
  --> ⊢ -a * R ≤ -a * ∑ i ∈ s, w i * r i
  nlinarith
def Wq (Z ν : ℝ) (c : Space) (u : Space → ℝ) : ℝ := pot (Wt Z ν c) u u
def tq (g : ℕ) (P : Space) (u : Space → ℝ) : ℝ := ∑ a ∈ range 2, (oform (Gc g a) (zp P (gz g a)) u - Wq (AZ (Ga g a)) (Anu (Ga g a)) (zp P (gz g a)) u)
def grep (μ : ℝ) (g : ℕ) (Z ν x z : ℝ) : ℝ := ∑ a ∈ range 2, AZ (Ga g a) * Z * (erfc (lam μ (Anu (Ga g a)) ν * √(x ^ 2 + (z - gz g a) ^ 2)) / √(x ^ 2 + (z - gz g a) ^ 2))
lemma oform_zero {c : ℕ} (h : En c = 0) (P u) : oform c P u = 0 := by simp [oform, h, quad]
lemma tile_mix {t : ℕ} (B : TB t) {ι : Type} (s : Finset ι) {w c : ι → ℝ} {V : ι → Space} {P C : Space} (h0 : ∀ i ∈ s, 0 ≤ w i) (h1 : ∑ i ∈ s, w i = 1)
    (h : ∀ y, ∑ i ∈ s, w i * ‖y - V i‖ ^ 2 ≤ ‖y - C‖ ^ 2 + Arho (tH t)) (hv : ∀ i ∈ s, Tr (Mv t P (V i)) (c i)) :
    OB (fun u => tq (TD t) P u - Wq (AZ (tH t)) (Anu (tH t)) C u) (tkap t) (∑ i ∈ s, w i * c i) := by
  refine (Tr.sum s fun i hi => (hv i hi).smul (h0 i hi)).mono (fun u hu => ?_) le_rfl
  --> u : Space → ℝ;  hu : Test u  ⊢ ∑ i ∈ s, w i * Mv t P (V i) u ≤ TT u + tkap t * ip u u + … u
  have H := atom_b B.aH
  --> H : AB (tH t)
  obtain ⟨-, -, gp, -, -, -, -, -, -, hD, -⟩ := B.b
  --> gp : gpure (TH t)
  --> hD : ∀ a < 2, fhas (TF t) (Ga (TD t) a) a ∧ Akap (Ga (TD t) a) = tkap t ∧ Am (Ga (TD t) a) = 0 ∧ Arho (Ga (TD t) a) = 0
  have ut := hu.trial
  --> ut : Trial u
  have ur := hu.rapid
  --> ur : Rapid u
  have d : ∀ a < 2, Wq (AZ (Ga (TD t) a)) (Anu (Ga (TD t) a)) (zp P (gz (TD t) a)) u ≤ Aeps (Ga (TD t) a) * TT u + Wa (Ga (TD t) a) (zp P (gz (TD t) a)) u u := fun a ha => by
    --> a : ℕ;  ha : a < 2
    --> ⊢ Wq (AZ (Ga (TD t) a)) (Anu (Ga (TD t) a)) (zp P (gz (TD t) a)) u ≤ Aeps (Ga (TD t) a) * TT u + Wa (Ga (TD t) a) (zp P (gz (TD t) a)) u u
    have := atom_pw (g_atom B.A B.D ha) (zp P (gz (TD t) a)) hu
    --> this : pot (Wt (AZ (Ga (TD t) a)) (Anu (Ga (TD t) a)) (zp P (gz (TD t) a))) u u ≤ Aeps (Ga (TD t) a) * TT u + pot (fun x => Lev (AW (Ga (TD t) a)) (‖x - zp P (gz (TD t) a)‖ ^ 2 + Arho (Ga (TD t) a))) u u + kin (fun x => Am (Ga (TD t) a) * rexp (-Ama (Ga (TD t) a) * (‖x - zp P (gz (TD t) a)‖ ^ 2 + Arho (Ga (TD t) a)))) u u
    rw [kin_mul, (hD a ha).2.2.1, (hD a ha).2.2.2] at this
    --> this : … ≤ Aeps (Ga (TD t) a) * TT u + pot (fun x => Lev (AW (Ga (TD t) a)) (‖x - zp P (gz (TD t) a)‖ ^ 2 + 0)) u u + 0 * kin (fun x => rexp (-Ama (Ga (TD t) a) * (‖x - zp P (gz (TD t) a)‖ ^ 2 + 0))) u u
    simpa [Wq, Wa] using this
  have wl : ∀ i, Weight fun x => Lev (AW (tH t)) (‖x - V i‖ ^ 2) := fun i => (Lev_slow0 H.W _).weight
  have j1 : pot (fun x => Lev (AW (tH t)) (‖x - C‖ ^ 2 + Arho (tH t))) u u ≤ ∑ i ∈ s, w i * Wa (tH t) (V i) u u := by
    unfold Wa
    --> ⊢ … ≤ ∑ i ∈ s, w i * pot (fun x => Lev (AW (tH t)) (‖x - V i‖ ^ 2)) u u
    rw [← pot_wsum s w (fun i _ => wl i) ur ur]
    --> ⊢ … ≤ pot (fun x => ∑ i ∈ s, w i * Lev (AW (tH t)) (‖x - V i‖ ^ 2)) u u
    refine pot_mono (Lev_slow H.W _ _).weight (by fun_prop) (fun x => ?_) ur
    --> x : Space
    --> ⊢ Lev (AW (tH t)) (‖x - C‖ ^ 2 + Arho (tH t)) ≤ ∑ i ∈ s, w i * Lev (AW (tH t)) (‖x - V i‖ ^ 2)
    simp only [Lev, mul_sum]
    --> ⊢ ∑ k ∈ range (Ln (AW (tH t))), Lc (AW (tH t)) k * rexp (-La (AW (tH t)) k * (‖x - C‖ ^ 2 + Arho (tH t))) ≤ ∑ i ∈ s, ∑ i_1 ∈ range (Ln (AW (tH t))), w i * (Lc (AW (tH t)) i_1 * rexp (-La (AW (tH t)) i_1 * ‖x - V i‖ ^ 2))
    rw [sum_comm]
    --> ⊢ … ≤ ∑ y ∈ range (Ln (AW (tH t))), ∑ x_1 ∈ s, w x_1 * (Lc (AW (tH t)) y * rexp (-La (AW (tH t)) y * ‖x - V x_1‖ ^ 2))
    refine sum_le_sum fun k hk => ?_
    --> k : ℕ;  hk : k ∈ range (Ln (AW (tH t)))
    --> ⊢ … ≤ ∑ x_1 ∈ s, w x_1 * (Lc (AW (tH t)) k * rexp (-La (AW (tH t)) k * ‖x - V x_1‖ ^ 2))
    simp only [mul_left_comm (w _), ← mul_sum]
    --> ⊢ … ≤ Lc (AW (tH t)) k * ∑ i ∈ s, w i * rexp (-La (AW (tH t)) k * ‖x - V i‖ ^ 2)
    have := H.W k (mem_range.1 hk)
    --> this : 0 < La (AW (tH t)) k ∧ 0 < Lc (AW (tH t)) k
    exact mul_le_mul_of_nonneg_left (jensen_exp s (by linarith [this.1, this.2]) h0 h1 (h x)) (by linarith [this.1, this.2])
  have wg : ∀ i, Weight fun x => exp (-Ama (tH t) * ‖x - V i‖ ^ 2) := fun i => w_gauss H.ma.le _
  have j2 : kin (fun x => exp (-Ama (tH t) * (‖x - C‖ ^ 2 + Arho (tH t)))) u u ≤ ∑ i ∈ s, w i * kin (fun x => exp (-Ama (tH t) * ‖x - V i‖ ^ 2)) u u := by
    refine (kin_mono (h := fun x => ∑ i ∈ s, w i * exp (-Ama (tH t) * ‖x - V i‖ ^ 2)) ?_ ?_ (fun x => jensen_exp s H.ma.le h0 h1 (h x)) ut).trans (le_of_eq ?_)
    --> ⊢ Weight fun x => rexp (-Ama (tH t) * (‖x - C‖ ^ 2 + Arho (tH t)))
    · have := H.ma
      --> this : 0 < Ama (tH t)
      simp only [mul_add, exp_add]; /-> ⊢ Weight fun x => rexp (-Ama (tH t) * ‖x - C‖ ^ 2) * rexp (-Ama (tH t) * Arho (tH t)) -/ fun_prop (disch := positivity)
    --> ⊢ Weight fun x => ∑ i ∈ s, w i * rexp (-Ama (tH t) * ‖x - V i‖ ^ 2)
    · have := H.ma
      --> this : 0 < Ama (tH t)
      fun_prop (disch := positivity)
    --> ⊢ kin (fun x => ∑ i ∈ s, w i * rexp (-Ama (tH t) * ‖x - V i‖ ^ 2)) u u = …
    · simp only [kin, pot_wsum s w (fun i _ => wg i) (tr_pd ut _) (tr_pd ut _), ← mul_div_assoc, ← sum_div, mul_sum]
      --> ⊢ (∑ x, ∑ i ∈ s, w i * pot … (pd (unit x) u) (pd (unit x) u)) / 2 = (∑ i ∈ s, ∑ i_1, w i * pot (fun x => rexp (-Ama (tH t) * ‖x - V i‖ ^ 2)) (pd (unit i_1) u) (pd (unit i_1) u)) / 2
      rw [sum_comm]
  have p := atom_pw B.aH C hu
  --> p : pot (Wt (AZ (tH t)) (Anu (tH t)) C) u u ≤ Aeps (tH t) * TT u + pot (fun x => Lev (AW (tH t)) (‖x - C‖ ^ 2 + Arho (tH t))) u u + kin (fun x => Am (tH t) * rexp (-Ama (tH t) * (‖x - C‖ ^ 2 + Arho (tH t)))) u u
  rw [kin_mul] at p
  --> p : … ≤ … + Am (tH t) * kin (fun x => …) u u
  have m : ∑ i ∈ s, w i * Mv t P (V i) u ≤ ∑ i ∈ s, (w i * ((1 - teps t) * KK (tkap t) u u + gq (TD t) P u) - w i * Wa (tH t) (V i) u u - Am (tH t) * (w i * kin (fun x => exp (-Ama (tH t) * ‖x - V i‖ ^ 2)) u u)) := sum_le_sum fun i hi => by
    --> i : ι;  hi : i ∈ s
    --> ⊢ w i * Mv t P (V i) u ≤ w i * ((1 - teps t) * KK (tkap t) u u + gq (TD t) P u) - w i * Wa (tH t) (V i) u u - Am (tH t) * (w i * kin (fun x => rexp (-Ama (tH t) * ‖x - V i‖ ^ 2)) u u)
    have : 0 ≤ Wa (Ga (TH t) 1) (zp (V i) (gz (TH t) 1)) u u := integral_nonneg fun x => mul_nonneg (Lev_nonneg (atom_b (g_atom B.A B.H one_lt_two)).W _) (mul_self_nonneg _)
    have e : gq (TH t) (V i) u = -Wa (tH t) (V i) u u - Wa (Ga (TH t) 1) (zp (V i) (gz (TH t) 1)) u u := by
      simp [gq, sum_range_succ, oform_zero gp.1, oform_zero gp.2, gz, zp_zero, tH]; /-> ⊢ -Wa (Ga (TH t) 1) (zp (V i) (GR (TH t))) u u + -Wa (Ga (TH t) 0) (V i) u u = -Wa (Ga (TH t) 0) (V i) u u - Wa (Ga (TH t) 1) (zp (V i) (GR (TH t))) u u -/ ring
    rw [Mv, e]
    --> ⊢ w i * ((1 - teps t) * KK (tkap t) u u + gq (TD t) P u + (-Wa (tH t) (V i) u u - Wa (Ga (TH t) 1) (zp (V i) (gz (TH t) 1)) u u) - Am (tH t) * …) ≤ w i * ((1 - teps t) * KK (tkap t) u u + gq (TD t) P u) - w i * Wa (tH t) (V i) u u - Am (tH t) * (w i * kin (fun x => rexp (-Ama (tH t) * ‖x - V i‖ ^ 2)) u u)
    nlinarith [mul_nonneg (h0 i hi) this]
  rw [sum_sub_distrib, sum_sub_distrib, ← sum_mul, h1, ← mul_sum, KK, kin_one ut] at m
  --> m : ∑ i ∈ s, w i * Mv t P (V i) u ≤ 1 * ((1 - teps t) * (TT u + tkap t * ip u u) + gq (TD t) P u) - ∑ x ∈ s, w x * Wa (tH t) (V x) u u - Am (tH t) * ∑ i ∈ s, w i * …
  have e0 : 0 ≤ teps t := add_nonneg (add_nonneg (atom_b (g_atom B.A B.D two_pos)).eps (atom_b (g_atom B.A B.D one_lt_two)).eps) H.eps
  have k0 : 0 ≤ teps t * (tkap t * ip u u) := mul_nonneg e0 (mul_nonneg H.kap.le (ip_nonneg u))
  have d0 := d 0 two_pos
  --> d0 : Wq (AZ (Ga (TD t) 0)) (Anu (Ga (TD t) 0)) (zp P (gz (TD t) 0)) u ≤ Aeps (Ga (TD t) 0) * TT u + Wa (Ga (TD t) 0) (zp P (gz (TD t) 0)) u u
  have d1 := d 1 one_lt_two
  --> d1 : Wq (AZ (Ga (TD t) 1)) (Anu (Ga (TD t) 1)) (zp P (gz (TD t) 1)) u ≤ Aeps (Ga (TD t) 1) * TT u + Wa (Ga (TD t) 1) (zp P (gz (TD t) 1)) u u
  have j3 := mul_le_mul_of_nonneg_left j2 H.m
  --> j3 : Am (tH t) * kin (fun x => rexp (-Ama (tH t) * (‖x - C‖ ^ 2 + Arho (tH t)))) u u ≤ Am (tH t) * ∑ i ∈ s, w i * kin (fun x => rexp (-Ama (tH t) * ‖x - V i‖ ^ 2)) u u
  simp only [tq, gq, sum_range_succ, sum_range_zero, teps, Wq] at m k0 d0 d1 ⊢
  --> k0 : 0 ≤ (Aeps (Ga (TD t) 0) + Aeps (Ga (TD t) 1) + Aeps (tH t)) * (tkap t * ip u u)
  --> d0 : pot (Wt (AZ (Ga (TD t) 0)) (Anu (Ga (TD t) 0)) (zp P (gz (TD t) 0))) u u ≤ …
  --> d1 : pot (Wt (AZ (Ga (TD t) 1)) (Anu (Ga (TD t) 1)) (zp P (gz (TD t) 1))) u u ≤ …
  --> m : ∑ i ∈ s, w i * Mv t P (V i) u ≤ 1 * ((1 - (Aeps (Ga (TD t) 0) + Aeps (Ga (TD t) 1) + Aeps (tH t))) * (TT u + tkap t * ip u u) + (0 + (oform (Gc (TD t) 0) (zp P (gz (TD t) 0)) u - Wa (Ga (TD t) 0) (zp P (gz (TD t) 0)) u u) + (oform (Gc (TD t) 1) (zp P (gz (TD t) 1)) u - Wa (Ga (TD t) 1) (zp P (gz (TD t) 1)) u u))) - ∑ x ∈ s, w x * Wa (tH t) (V x) u u - …
  --> ⊢ ∑ i ∈ s, w i * Mv t P (V i) u ≤ TT u + tkap t * ip u u + (0 + (oform (Gc (TD t) 0) (zp P (gz (TD t) 0)) u - pot (Wt (AZ (Ga (TD t) 0)) (Anu (Ga (TD t) 0)) (zp P (gz (TD t) 0))) u u) + (oform (Gc (TD t) 1) (zp P (gz (TD t) 1)) u - pot (Wt (AZ (Ga (TD t) 1)) (Anu (Ga (TD t) 1)) (zp P (gz (TD t) 1))) u u) - pot (Wt (AZ (tH t)) (Anu (tH t)) C) u u)
  linarith
lemma seg_par {a b x : ℝ} (h : a ≤ x) (k : x ≤ b) : ∃ s, 0 ≤ s ∧ s ≤ 1 ∧ x = a + s * (b - a) := by
  obtain ⟨p, q, hp, hq, e, f⟩ := Icc_subset_segment (𝕜 := ℝ) ⟨h, k⟩
  exact ⟨q, hq, by linarith, by rw [← f, show p = 1 - q by linarith]; simp; ring⟩
lemma nsq3 (y : Space) : ‖y‖ ^ 2 = y 0 ^ 2 + y 1 ^ 2 + y 2 ^ 2 := by simp [EuclideanSpace.norm_sq_eq, Fin.sum_univ_three]
lemma tile_ob (A : AtomFact0) (G : GroupFact0) (T : TileFact0) {t p q : ℕ} (ht : t < nT) (hp : p < Tnx t) (hq : q < Tnz t) (ha : Tact t p q = 1) {x z : ℝ}
    (x0 : Tx t p ≤ x) (x1 : x ≤ Tx t (p + 1)) (z0 : Tz t q ≤ z) (z1 : z ≤ Tz t (q + 1)) (hn : ∀ a < 2, 0 < x ^ 2 + (z - gz (TD t) a) ^ 2) (P : Space) :
    ∃ c, OB (fun u => tq (TD t) P u - Wq (AZ (tH t)) (Anu (tH t)) (P + xz x z) u) (tkap t) c ∧ Tv t + 2 * c ≤ grep (Tmu t) (TD t) (AZ (tH t)) (Anu (tH t)) x z := by
  obtain ⟨b, g, m⟩ := T t ht
  --> b : tilebasic t;  g : tilegrid t;  m : tilemain t = 0
  have B : TB t := ⟨A, G _ b.1, G _ b.2.1, b⟩
  obtain ⟨hr, hk⟩ := (g p hp q hq).resolve_left (by omega)
  --> hr : ((Tx t (p + 1) - Tx t p) ^ 2 + (Tz t (q + 1) - Tz t q) ^ 2) / 4 ≤ Arho (tH t)
  --> hk : ∀ i < 2, ∀ j < 2, 0 < Tk t (p + i) (q + j)
  obtain ⟨α, a0, a1, ex⟩ := seg_par x0 x1
  --> α : ℝ;  a0 : 0 ≤ α;  a1 : α ≤ 1;  ex : x = Tx t p + α * (Tx t (p + 1) - Tx t p)
  obtain ⟨β, b0, b1, ez⟩ := seg_par z0 z1
  --> β : ℝ;  b0 : 0 ≤ β;  b1 : β ≤ 1;  ez : z = Tz t q + β * (Tz t (q + 1) - Tz t q)
  have V := fun v : Fin 2 × Fin 2 => tile_vertex B m (a := p + v.1) (b := q + v.2) (by omega) (by omega) (hk _ v.1.2 _ v.2.2)
  --> V : ∀ (v : Fin 2 × Fin 2), ∃ c, VertexOK t (xz (Tx t (p + ↑v.1)) (Tz t (q + ↑v.2))) c ∧ repbad t (p + ↑v.1) (q + ↑v.2) c = 0
  choose c V R using V
  --> c : Fin 2 × Fin 2 → ℝ
  --> V : ∀ (v : Fin 2 × Fin 2), VertexOK t (xz (Tx t (p + ↑v.1)) (Tz t (q + ↑v.2))) (c v)
  --> R : ∀ (v : Fin 2 × Fin 2), repbad t (p + ↑v.1) (q + ↑v.2) (c v) = 0
  let w : Fin 2 × Fin 2 → ℝ := fun v => (if v.1 = 0 then 1 - α else α) * (if v.2 = 0 then 1 - β else β)
  have w0 : ∀ v, 0 ≤ w v := fun v => mul_nonneg (by split_ifs <;> linarith) (by split_ifs <;> linarith)
  refine ⟨_, tile_mix B univ (w := w) (fun v _ => w0 v) (by simp [w, Fintype.sum_prod_type]; ring) (fun y => ?_) fun v _ => vertex_tr B P _ (V v), ?_⟩
  --> y : Space
  --> ⊢ ∑ i, w i * ‖y - (P + xz (Tx t (p + ↑i.1)) (Tz t (q + ↑i.2)))‖ ^ 2 ≤ ‖y - (P + xz x z)‖ ^ 2 + Arho (tH t)
  · have h1 := mul_nonneg (sq_nonneg (α - 1 / 2)) (sq_nonneg (Tx t (p + 1) - Tx t p))
    --> h1 : 0 ≤ (α - 1 / 2) ^ 2 * (Tx t (p + 1) - Tx t p) ^ 2
    have h2 := mul_nonneg (sq_nonneg (β - 1 / 2)) (sq_nonneg (Tz t (q + 1) - Tz t q))
    --> h2 : 0 ≤ (β - 1 / 2) ^ 2 * (Tz t (q + 1) - Tz t q) ^ 2
    simp [w, Fintype.sum_prod_type, nsq3, xz, ex, ez]
    linarith
  --> ⊢ Tv t + 2 * ∑ i, w i * c i ≤ grep (Tmu t) (TD t) (AZ (tH t)) (Anu (tH t)) x z
  · have R' : ∀ v : Fin 2 × Fin 2, Tv t + 2 * c v ≤ ∑ s ∈ range 2, (trep t s 0 p q - trep t s 1 p q * (tdist t s (p + v.1) (q + v.2) - tmid t s p q)) := fun v => by
      --> v : Fin 2 × Fin 2
      --> ⊢ Tv t + 2 * c v ≤ ∑ s ∈ range 2, (trep t s 0 p q - trep t s 1 p q * (tdist t s (p + ↑v.1) (q + ↑v.2) - tmid t s p q))
      have := sum_eq_zero_iff.1 (sum_eq_zero_iff.1 (R v) p (mem_range.2 hp)) q (mem_range.2 hq)
      --> this : (if ¬((p + ↑v.1 = p ∨ p + ↑v.1 = p + 1) ∧ (q + ↑v.2 = q ∨ q + ↑v.2 = q + 1) ∧ Tact t p q = 1) ∨ Tv t + 2 * c v ≤ ∑ s ∈ range 2, (trep t s 0 p q - trep t s 1 p q * (tdist t s (p + ↑v.1) (q + ↑v.2) - tmid t s p q)) then 0 else 1) = 0
      split_ifs at this with h
      --> h : ¬((p + ↑v.1 = p ∨ p + ↑v.1 = p + 1) ∧ (q + ↑v.2 = q ∨ q + ↑v.2 = q + 1) ∧ Tact t p q = 1) ∨ Tv t + 2 * c v ≤ ∑ s ∈ range 2, (trep t s 0 p q - trep t s 1 p q * (tdist t s (p + ↑v.1) (q + ↑v.2) - tmid t s p q))
      --> this : 0 = 0
      exact h.resolve_left (by omega)
    have S := sum_le_sum (s := univ) fun v _ => mul_le_mul_of_nonneg_left (R' v) (w0 v)
    --> S : ∑ i, w i * (Tv t + 2 * c i) ≤ ∑ i, w i * ∑ s ∈ range 2, (trep t s 0 p q - trep t s 1 p q * (tdist t s (p + ↑i.1) (q + ↑i.2) - tmid t s p q))
    calc _ ≤ ∑ s ∈ range 2, (trep t s 0 p q - trep t s 1 p q * (x ^ 2 + (z - gz (TD t) s) ^ 2 - tmid t s p q)) := by
          have n : ∀ s < 2, 0 ≤ trep t s 1 p q := fun s hs => by
            --> s : ℕ;  hs : s < 2  ⊢ 0 ≤ trep t s 1 p q
            refine mul_nonneg (mul_nonneg (atom_b (g_atom A B.D hs)).Z (atom_b B.aH).Z) ?_
            --> ⊢ 0 ≤ repI 1 (lam (Tmu t) (Anu (Ga (TD t) s)) (Anu (tH t))) (tmid t s p q)
            rw [repI_int]
            --> ⊢ 0 ≤ 2 / √π * ∫ (t_1 : ℝ) in lam (Tmu t) (Anu (Ga (TD t) s)) (Anu (tH t))..lam (Tmu t) (Anu (Ga (TD t) s)) (Anu (tH t)) + 4 / √(tmid t s p q), t_1 ^ (2 * 1) * rexp (-tmid t s p q * t_1 ^ 2)
            exact mul_nonneg (by positivity) (intervalIntegral.integral_nonneg (le_add_of_nonneg_right (by positivity)) fun _ _ => mul_nonneg ((even_two_mul _).pow_nonneg _) (exp_pos _).le)
          have v : 0 ≤ α * (1 - α) * (Tx t (p + 1) - Tx t p) ^ 2 + β * (1 - β) * (Tz t (q + 1) - Tz t q) ^ 2 := by
            have := sub_nonneg.2 a1; have := sub_nonneg.2 b1; /-> this✝ : 0 ≤ 1 - α;  this : 0 ≤ 1 - β -/ positivity
          have := mul_nonneg (add_nonneg (n 0 two_pos) (n 1 one_lt_two)) v
          --> this : 0 ≤ (trep t 0 1 p q + trep t 1 1 p q) * (α * (1 - α) * (Tx t (p + 1) - Tx t p) ^ 2 + β * (1 - β) * (Tz t (q + 1) - Tz t q) ^ 2)
          simp only [sum_range_succ, sum_range_zero] at S ⊢
          --> S : ∑ i, w i * (Tv t + 2 * c i) ≤ ∑ x, w x * (0 + (trep t 0 0 p q - trep t 0 1 p q * (tdist t 0 (p + ↑x.1) (q + ↑x.2) - tmid t 0 p q)) + (trep t 1 0 p q - trep t 1 1 p q * (tdist t 1 (p + ↑x.1) (q + ↑x.2) - tmid t 1 p q)))
          --> ⊢ Tv t + 2 * ∑ i, w i * c i ≤ 0 + (trep t 0 0 p q - trep t 0 1 p q * (x ^ 2 + (z - gz (TD t) 0) ^ 2 - tmid t 0 p q)) + (trep t 1 0 p q - trep t 1 1 p q * (x ^ 2 + (z - gz (TD t) 1) ^ 2 - tmid t 1 p q))
          simp [w, Fintype.sum_prod_type, tdist, ex, ez] at S ⊢
          linarith
      _ ≤ _ := sum_le_sum fun s hs => by
          --> s : ℕ;  hs : s ∈ range 2
          --> ⊢ trep t s 0 p q - trep t s 1 p q * (x ^ 2 + (z - gz (TD t) s) ^ 2 - tmid t s p q) ≤ AZ (Ga (TD t) s) * AZ (tH t) * (erfc (lam (Tmu t) (Anu (Ga (TD t) s)) (Anu (tH t)) * √(x ^ 2 + (z - gz (TD t) s) ^ 2)) / √(x ^ 2 + (z - gz (TD t) s) ^ 2))
          have hs := mem_range.1 hs
          --> hs : s < 2
          have := rep_tan (lam (Tmu t) (Anu (Ga (TD t) s)) (Anu (tH t))) (tmid t s p q) (sqrt_pos.2 (hn s hs))
          --> this : repI 0 (lam (Tmu t) (Anu (Ga (TD t) s)) (Anu (tH t))) (tmid t s p q) - repI 1 (lam (Tmu t) (Anu (Ga (TD t) s)) (Anu (tH t))) (tmid t s p q) * (√(x ^ 2 + (z - gz (TD t) s) ^ 2) ^ 2 - tmid t s p q) ≤ erfc (lam (Tmu t) (Anu (Ga (TD t) s)) (Anu (tH t)) * √(x ^ 2 + (z - gz (TD t) s) ^ 2)) / √(x ^ 2 + (z - gz (TD t) s) ^ 2)
          rw [sq_sqrt (hn s hs).le] at this
          --> this : … - … * (x ^ 2 + (z - gz (TD t) s) ^ 2 - tmid t s p q) ≤ …
          have := mul_le_mul_of_nonneg_left this (mul_nonneg (atom_b (g_atom A B.D hs)).Z (atom_b B.aH).Z)
          --> this : AZ (Ga (TD t) s) * AZ (tH t) * (… - …) ≤ AZ (Ga (TD t) s) * AZ (tH t) * (… / √(x ^ 2 + (z - gz (TD t) s) ^ 2))
          simp only [trep]; /-> ⊢ AZ (Ga (TD t) s) * AZ (tH t) * repI 0 (lam (Tmu t) (Anu (Ga (TD t) s)) (Anu (tH t))) (tmid t s p q) - AZ (Ga (TD t) s) * AZ (tH t) * repI 1 (lam (Tmu t) (Anu (Ga (TD t) s)) (Anu (tH t))) (tmid t s p q) * … ≤ … -/ linarith

-- Left out here: 17 repetitive declarations (Facts, tileiso, gsame, …, CoverFact3).
end LB
end
theorem NCover.facts (h : NCover.Facts) : Numerics.CoverFact0 ∧ Numerics.CoverFact1 ∧ Numerics.CoverFact2 ∧ Numerics.CoverFact3 := ⟨h.1, h.2.1, h.2.2.1, h.2.2.2.1⟩
end

-- Module LIMS
section
noncomputable section
namespace LB
open QM Numerics Real Finset MeasureTheory
lemma exists_angle {U V : Set Space} {k g : ℝ} (hU : U.Nonempty) (hk : 0 < k) (hg : π / 2 < k * g) (h : ∀ x ∈ U, ∀ y ∈ V, g ≤ dist y x) :
    ∃ θ : Space → ℝ, ContDiff ℝ (⊤ : ℕ∞) θ ∧ (∀ x y, |θ x - θ y| ≤ k * ‖x - y‖) ∧ (∀ x, 0 ≤ θ x ∧ θ x ≤ π / 2) ∧ (∀ x ∈ U, θ x = 0) ∧ ∀ x ∈ V, θ x = π / 2 := by
  obtain ⟨ε, e0, e1⟩ : ∃ ε, 0 < ε ∧ k * (g - 2 * ε) = π / 2 := ⟨(k * g - π / 2) / (2 * k), div_pos (by linarith) (by positivity), by field_simp; /-> ⊢ k * g * 2 - (k * g * 2 - π) = π -/ ring⟩
  let f : Space → ℝ := fun x => min (π / 2) (max (k * (Metric.infDist x U - ε)) 0)
  have fc : Continuous f := by have := Metric.continuous_infDist_pt U; /-> this : Continuous fun x => Metric.infDist x U -/ fun_prop
  have fl : ∀ x y, |f x - f y| ≤ k * ‖x - y‖ := fun x y => by
    --> x y : Space  ⊢ |f x - f y| ≤ k * ‖x - y‖
    refine (abs_min_sub_min_le_max _ _ _ _).trans (max_le (by simp; positivity) ((abs_max_sub_max_le_abs _ _ _).trans ?_))
    --> ⊢ |k * (Metric.infDist x U - ε) - k * (Metric.infDist y U - ε)| ≤ k * ‖x - y‖
    rw [← mul_sub, abs_mul, abs_of_pos hk, sub_sub_sub_cancel_right]
    --> ⊢ k * |Metric.infDist x U - Metric.infDist y U| ≤ k * ‖x - y‖
    gcongr
    --> ⊢ |Metric.infDist x U - Metric.infDist y U| ≤ ‖x - y‖
    simpa [dist_eq_norm] using (Metric.lipschitz_infDist_pt U).dist_le_mul x y
  let φ : ContDiffBump (0 : Space) := ⟨ε / 2, ε, by positivity, by linarith⟩
  have I : ∀ x, Integrable fun t => φ.normed volume t * f (x - t) := fun x => (φ.continuous_normed.mul (by fun_prop)).integrable_of_hasCompactSupport φ.hasCompactSupport_normed.mul_right
  have J : ∀ c : ℝ, ∫ t, φ.normed volume t * c = c := fun c => by rw [integral_mul_const, φ.integral_normed, one_mul]
  have C : ∀ x c, (∀ y, dist y x < ε → f y = c) → convolution (φ.normed volume) f (ContinuousLinearMap.lsmul ℝ ℝ) volume x = c := fun x c H => by
    --> x : Space;  c : ℝ;  H : ∀ (y : Space), dist y x < ε → f y = c
    --> ⊢ MeasureTheory.convolution (φ.normed volume) f (ContinuousLinearMap.lsmul ℝ ℝ) volume x = c
    have := H x (by simpa)
    --> this : f x = c
    rw [φ.normed_convolution_eq_right fun y hy => (H y hy).trans this.symm, this]
  refine ⟨convolution (φ.normed volume) f (ContinuousLinearMap.lsmul ℝ ℝ) volume, φ.hasCompactSupport_normed.contDiff_convolution_left _ φ.contDiff_normed fc.locallyIntegrable, fun x y => ?_, fun x => ⟨?_, ?_⟩, fun x hx => C _ _ fun y hy => ?_, fun x hx => C _ _ fun y hy => ?_⟩
  --> x y : Space
  --> ⊢ |MeasureTheory.convolution (φ.normed volume) f (ContinuousLinearMap.lsmul ℝ ℝ) volume x - MeasureTheory.convolution (φ.normed volume) f (ContinuousLinearMap.lsmul ℝ ℝ) volume y| ≤ k * ‖x - y‖
  · change |(∫ t, φ.normed volume t * f (x - t)) - ∫ t, φ.normed volume t * f (y - t)| ≤ _
    --> ⊢ |(∫ (t : Space), φ.normed volume t * f (x - t)) - ∫ (t : Space), φ.normed volume t * f (y - t)| ≤ k * ‖x - y‖
    rw [← integral_sub (I x) (I y), ← J (k * _), ← Real.norm_eq_abs]
    --> ⊢ ‖∫ (a : Space), φ.normed volume a * f (x - a) - φ.normed volume a * f (y - a) ∂volume‖ ≤ ∫ (t : Space), φ.normed volume t * (k * ‖x - y‖)
    refine norm_integral_le_of_norm_le (φ.integrable_normed.mul_const _) (.of_forall fun t => ?_)
    --> t : Space
    --> ⊢ ‖φ.normed volume t * f (x - t) - φ.normed volume t * f (y - t)‖ ≤ φ.normed volume t * (k * ‖x - y‖)
    rw [← mul_sub, Real.norm_eq_abs, abs_mul, abs_of_nonneg (φ.nonneg_normed t)]
    --> ⊢ φ.normed volume t * |f (x - t) - f (y - t)| ≤ φ.normed volume t * (k * ‖x - y‖)
    exact mul_le_mul_of_nonneg_left (by simpa using fl (x - t) (y - t)) (φ.nonneg_normed t)
  --> x : Space
  --> ⊢ 0 ≤ MeasureTheory.convolution (φ.normed volume) f (ContinuousLinearMap.lsmul ℝ ℝ) volume x
  · exact integral_nonneg fun t => mul_nonneg (φ.nonneg_normed t) (le_min (by positivity) (le_max_right _ _))
  --> x : Space
  --> ⊢ MeasureTheory.convolution (φ.normed volume) f (ContinuousLinearMap.lsmul ℝ ℝ) volume x ≤ π / 2
  · exact (integral_mono (I x) (φ.integrable_normed.mul_const _) fun t => mul_le_mul_of_nonneg_left (min_le_left _ _) (φ.nonneg_normed t)).trans (J _).le
  --> x : Space;  hx : x ∈ U;  y : Space;  hy : dist y x < ε  ⊢ f y = 0
  · have := Metric.infDist_le_dist_of_mem (x := y) hx
    --> this : Metric.infDist y U ≤ dist y x
    simp only [f]
    --> ⊢ min (π / 2) (max (k * (Metric.infDist y U - ε)) 0) = 0
    rw [max_eq_right (by nlinarith), min_eq_right (by positivity)]
  --> x : Space;  hx : x ∈ V;  y : Space;  hy : dist y x < ε  ⊢ f y = π / 2
  · have a : g ≤ Metric.infDist x U := (Metric.le_infDist hU).2 fun z hz => h z hz x hx
    have b := Metric.infDist_le_infDist_add_dist (x := x) (y := y) (s := U)
    --> b : Metric.infDist x U ≤ Metric.infDist y U + dist x y
    rw [dist_comm] at hy
    --> hy : dist x y < ε
    exact min_eq_left (le_max_of_le_left (by nlinarith))
structure Cut (χ ψ : Space → ℝ) (k : ℝ) : Prop where
  sm : ContDiff ℝ (⊤ : ℕ∞) χ
  pos : ∀ x, 0 ≤ χ x
  one : ∀ x, χ x ^ 2 + ψ x ^ 2 = 1
  lip : ∀ x y, |ψ x - ψ y| ≤ k * ‖x - y‖
variable {χ ψ u : Space → ℝ} {k : ℝ}
lemma Cut.le (h : Cut χ ψ k) (x) : χ x ≤ 1 := by nlinarith [h.one x, sq_nonneg (ψ x)]
lemma Cut.test (h : Cut χ ψ k) (hu : Test u) : Test fun x => χ x * u x := ⟨h.sm.mul hu.1, hu.2.mul_left⟩
lemma Cut.rapid (h : Cut χ ψ k) (hu : Rapid u) : Rapid fun x => χ x * u x := by
  have : Slow χ := ⟨h.sm.continuous.measurable, 1, 1, fun x => by rw [abs_of_nonneg (h.pos x)]; simp; /-> x : Space  ⊢ χ x ≤ 1 + ‖x‖ -/ linarith [h.le x, norm_nonneg x]⟩
  fun_prop
lemma Cut.tail (h : Cut χ ψ k) {c : Space} {r : ℝ} (hr : 0 < r) (z : ∀ x ∈ Metric.closedBall c r, ψ x = 0) (x) : ψ x = 0 ∨ ∃ t, 0 ≤ t ∧ ‖x - c‖ = r + t ∧ ψ x ^ 2 ≤ k ^ 2 * t ^ 2 := by
  rcases le_total ‖x - c‖ r with a | a
  --> a : ‖x - c‖ ≤ r
  · exact .inl (z x (mem_closedBall_iff_norm.2 a))
  --> a : r ≤ ‖x - c‖
  have n : 0 < ‖x - c‖ := by linarith
  refine .inr ⟨‖x - c‖ - r, by linarith, by ring, ?_⟩
  --> ⊢ ψ x ^ 2 ≤ k ^ 2 * (‖x - c‖ - r) ^ 2
  have := h.lip x (c + (r / ‖x - c‖) • (x - c))
  --> this : |ψ x - ψ (c + (r / ‖x - c‖) • (x - c))| ≤ k * ‖x - (c + (r / ‖x - c‖) • (x - c))‖
  rw [z (c + _) (by rw [mem_closedBall_iff_norm, add_sub_cancel_left, norm_smul, norm_of_nonneg (by positivity), div_mul_cancel₀ _ n.ne']), sub_zero, show x - (c + (r / ‖x - c‖) • (x - c)) = (1 - r / ‖x - c‖) • (x - c) by module, norm_smul, norm_of_nonneg (sub_nonneg.2 ((div_le_one n).2 a)), sub_mul, one_mul, div_mul_cancel₀ _ n.ne'] at this
  --> this : |ψ x| ≤ k * (‖x - c‖ - r)
  rw [← mul_pow, ← sq_abs (ψ x)]; /-> ⊢ |ψ x| ^ 2 ≤ (k * (‖x - c‖ - r)) ^ 2 -/ gcongr
def Loc (q : (Space → ℝ) → ℝ) (U : Set Space) (e : ℝ) : Prop := ∀ χ ψ k, Cut χ ψ k → (∀ x ∈ U, ψ x = 0) → ∀ u, Test u → q (fun x => χ x * u x) ≤ q u + k ^ 2 * e * ip u u
variable {q p : (Space → ℝ) → ℝ} {U V : Set Space} {e f : ℝ}
lemma Loc.add (a : Loc q U e) (b : Loc p U f) : Loc (fun u => q u + p u) U (e + f) := fun χ ψ k h z u hu => by linarith [a χ ψ k h z u hu, b χ ψ k h z u hu]
lemma tsq {t b : ℝ} (ht : 0 ≤ t) (hb : 0 < b) (a : ℝ) : t ^ 2 * exp (a - 2 * b * t) ≤ exp (a - 2) / b ^ 2 := by
  rw [le_div_iff₀ (by positivity)]
  --> ⊢ t ^ 2 * rexp (a - 2 * b * t) * b ^ 2 ≤ rexp (a - 2)
  calc _ = (b * t) ^ 2 * exp (a - 2 * b * t) := by ring
    _ ≤ exp (b * t - 1) ^ 2 * exp (a - 2 * b * t) := by gcongr; /-> ⊢ b * t ≤ rexp (b * t - 1) -/ linarith [add_one_le_exp (b * t - 1)]
    _ = _ := by rw [sq, ← exp_add, ← exp_add]; congr 1; /-> ⊢ b * t - 1 + (b * t - 1) + (a - 2 * b * t) = a - 2 -/ ring
lemma errW_nonneg {Z r : ℝ} (ν) (hZ : 0 ≤ Z) (hr : 0 < r) : 0 ≤ errW Z ν r := by have := erfc_nonneg (ν * r); unfold errW; /-> this : 0 ≤ erfc (ν * r)  ⊢ 0 ≤ Z * erfc (ν * r) / r * (rexp (ν ^ 2 - 2) / (ν ^ 2 * (r + 1)) ^ 2) -/ positivity
lemma loc_W {Z ν r : ℝ} {c : Space} (hZ : 0 ≤ Z) (hν : 0 < ν) (hr : 0 < r) (hU : Metric.closedBall c r ⊆ U) : Loc (fun u => -pot (Wt Z ν c) u u) U (errW Z ν r) := by
  intro χ ψ k h z u hu
  --> χ ψ : Space → ℝ;  k : ℝ;  h : Cut χ ψ k;  z : ∀ x ∈ U, ψ x = 0;  u : Space → ℝ;  hu : Test u
  --> ⊢ ((fun u => -pot (Wt Z ν c) u u) fun x => χ x * u x) ≤ (fun u => -pot (Wt Z ν c) u u) u + k ^ 2 * errW Z ν r * ip u u
  have w := weight_Wt Z ν c
  --> w : Weight (Wt Z ν c)
  have v := h.test hu
  --> v : Test fun x => χ x * u x
  have I : ∀ u : Space → ℝ, Test u → Integrable fun x => Wt Z ν c x * (u x * u x) := fun u hu => by have := hu.rapid; /-> hu✝ : Test u✝;  v : Test fun x => χ x * u✝ x;  this : Rapid u  ⊢ Integrable (fun x => Wt Z ν c x * (u x * u x)) volume -/ fun_prop
  suffices pot (Wt Z ν c) u u - pot (Wt Z ν c) (fun x => χ x * u x) (fun x => χ x * u x) ≤ k ^ 2 * errW Z ν r * ip u u by simp only []; /-> this : (pot (Wt Z ν c) u u - pot (Wt Z ν c) (fun x => χ x * u x) fun x => χ x * u x) ≤ k ^ 2 * errW Z ν r * ip u u  ⊢ (-pot (Wt Z ν c) (fun x => χ x * u x) fun x => χ x * u x) ≤ -pot (Wt Z ν c) u u + k ^ 2 * errW Z ν r * ip u u -/ linarith
  rw [pot, pot, ip, ← integral_sub (I _ hu) (I _ v), ← integral_const_mul]
  --> ⊢ ∫ (a : Space), Wt Z ν c a * (u a * u a) - Wt Z ν c a * (χ a * u a * (χ a * u a)) ∂volume ≤ ∫ (a : Space), k ^ 2 * errW Z ν r * (u a * u a)
  refine integral_mono ((I _ hu).sub (I _ v)) (by have := hu.rapid; fun_prop) fun x => ?_
  --> x : Space
  --> ⊢ Wt Z ν c x * (u x * u x) - Wt Z ν c x * (χ x * u x * (χ x * u x)) ≤ k ^ 2 * errW Z ν r * (u x * u x)
  suffices Wt Z ν c x * ψ x ^ 2 ≤ k ^ 2 * errW Z ν r by
    --> this : Wt Z ν c x * ψ x ^ 2 ≤ k ^ 2 * errW Z ν r
    have := mul_le_mul_of_nonneg_right this (mul_self_nonneg (u x))
    --> this : Wt Z ν c x * ψ x ^ 2 * (u x * u x) ≤ k ^ 2 * errW Z ν r * (u x * u x)
    rw [show ψ x ^ 2 = 1 - χ x ^ 2 by linarith [h.one x]] at this
    --> this : Wt Z ν c x * (1 - χ x ^ 2) * (u x * u x) ≤ k ^ 2 * errW Z ν r * (u x * u x)
    simp only []; linarith
  rcases h.tail hr (fun x hx => z x (hU hx)) x with a | ⟨t, t0, a, b⟩
  --> a : ψ x = 0
  · have := errW_nonneg ν hZ hr
    --> this : 0 ≤ errW Z ν r
    rw [a]; simp; /-> ⊢ 0 ≤ k ^ 2 * errW Z ν r -/ positivity
  --> t : ℝ;  t0 : 0 ≤ t;  a : ‖x - c‖ = r + t;  b : ψ x ^ 2 ≤ k ^ 2 * t ^ 2
  have e0 := erfc_nonneg (ν * r)
  --> e0 : 0 ≤ erfc (ν * r)
  have d : erfc (ν * (r + t)) ≤ erfc (ν * r) * exp (ν ^ 2 - 2 * (ν ^ 2 * (r + 1)) * t) := (erfc_decay (x := ν * r) (by nlinarith)).trans (mul_le_mul_of_nonneg_left (exp_le_exp.2 (by nlinarith [sq_nonneg (ν * (t - 1))])) e0)
  rw [Wt, a, short_eq ν (by positivity), errW]
  --> ⊢ Z * (erfc (ν * (r + t)) / (r + t)) * ψ x ^ 2 ≤ k ^ 2 * (Z * erfc (ν * r) / r * (rexp (ν ^ 2 - 2) / (ν ^ 2 * (r + 1)) ^ 2))
  calc _ ≤ Z * (erfc (ν * r) * exp (ν ^ 2 - 2 * (ν ^ 2 * (r + 1)) * t) / r) * (k ^ 2 * t ^ 2) := by gcongr; /-> ⊢ r ≤ r + t -/ linarith
    _ = k ^ 2 * (Z * erfc (ν * r) / r * (t ^ 2 * exp (ν ^ 2 - 2 * (ν ^ 2 * (r + 1)) * t))) := by ring
    _ ≤ _ := by gcongr; /-> ⊢ t ^ 2 * rexp (ν ^ 2 - 2 * (ν ^ 2 * (r + 1)) * t) ≤ rexp (ν ^ 2 - 2) / (ν ^ 2 * (r + 1)) ^ 2 -/ exact tsq t0 (by positivity) _
lemma cs_dom {F g : Space → ℝ} {K : ℝ} (hg : Rapid g) (hu : Rapid u) (hK : 0 ≤ K) (h : ∀ x, |F x| ≤ K * |g x * u x|) : |∫ x, F x| ≤ K * √(ip g g) * √(ip u u) := by
  have I : Integrable fun x => |g x * u x| := Integrable.abs (by fun_prop)
  have Ig : Integrable fun x => g x * g x := by fun_prop
  have Iu : Integrable fun x => u x * u x := by fun_prop
  refine (norm_integral_le_of_norm_le (f := F) (I.const_mul K) (.of_forall h)).trans ?_
  --> ⊢ ∫ (x : Space), K * |g x * u x| ≤ K * √(ip g g) * √(ip u u)
  rw [integral_const_mul, mul_assoc, ← sqrt_mul (ip_nonneg g)]
  --> ⊢ K * ∫ (a : Space), |g a * u a| ≤ K * √(ip g g * ip u u)
  refine mul_le_mul_of_nonneg_left (le_sqrt_of_sq_le ?_) hK
  --> ⊢ (∫ (a : Space), |g a * u a|) ^ 2 ≤ ip g g * ip u u
  have := discrim_le_zero (a := ip g g) (b := 2 * ∫ x, |g x * u x|) (c := ip u u) fun t => by
    --> t : ℝ  ⊢ 0 ≤ ip g g * (t * t) + (2 * ∫ (x : Space), |g x * u x|) * t + ip u u
    rw [ip, ip, ← integral_const_mul, ← integral_mul_const, ← integral_mul_const, ← integral_add (Ig.mul_const _) ((I.const_mul _).mul_const _), ← integral_add ((Ig.mul_const _).fun_add ((I.const_mul _).mul_const _)) Iu]
    --> ⊢ 0 ≤ ∫ (a : Space), g a * g a * (t * t) + 2 * |g a * u a| * t + u a * u a
    refine integral_nonneg fun x => ?_
    --> x : Space  ⊢ 0 x ≤ g x * g x * (t * t) + 2 * |g x * u x| * t + u x * u x
    simp only [Pi.zero_apply]
    --> ⊢ 0 ≤ g x * g x * (t * t) + 2 * |g x * u x| * t + u x * u x
    rw [abs_mul, ← abs_mul_abs_self (g x), ← abs_mul_abs_self (u x)]
    --> ⊢ 0 ≤ |g x| * |g x| * (t * t) + 2 * (|g x| * |u x|) * t + |u x| * |u x|
    nlinarith [sq_nonneg (|g x| * t + |u x|)]
  --> this : discrim (ip g g) (2 * ∫ (x : Space), |g x * u x|) (ip u u) ≤ 0
  rw [discrim] at this; /-> this : (2 * ∫ (x : Space), |g x * u x|) ^ 2 - 4 * ip g g * ip u u ≤ 0 -/ linarith
lemma ynorm_eq (t : ℕ) {e : ℝ} (he : 0 < e) (c : Space) : ynorm t e = √(ip (YG t e c) (YG t e c)) := by
  rw [ynorm, ← YG_ip (by positivity) t t c 0 0 0, zp_zero]
lemma ynorm_nonneg (t e) : 0 ≤ ynorm t e := sqrt_nonneg _
lemma ytail_nonneg (t e r) : 0 ≤ ytail t e r := by have := ynorm_nonneg t (e / 10); unfold ytail; /-> this : 0 ≤ ynorm t (e / 10)  ⊢ 0 ≤ rexp (-(0.9 * e) * r ^ 2 - 2) / (0.9 * e * r) ^ 2 * ynorm t (e / 10) -/ positivity
lemma loc_O {c : ℕ} {P : Space} {r : ℝ} (hr : 0 < r) (he : ∀ p < En c, 0 < Ee c p) (hU : ∀ p < En c, Metric.closedBall (zp P (Ez c p)) r ⊆ U) : Loc (oform c P) U (errO c r) := by
  intro χ ψ k h z u hu
  --> χ ψ : Space → ℝ;  k : ℝ;  h : Cut χ ψ k;  z : ∀ x ∈ U, ψ x = 0;  u : Space → ℝ;  hu : Test u
  --> ⊢ (oform c P fun x => χ x * u x) ≤ oform c P u + k ^ 2 * errO c r * ip u u
  have ur := hu.rapid
  --> ur : Rapid u
  have A : ∀ p < En c, |ip (Eorb c P p) u| ≤ ynorm (Et c p) (Ee c p) * √(ip u u) := fun p hp => by
    --> p : ℕ;  hp : p < En c  ⊢ |ip (Eorb c P p) u| ≤ ynorm (Et c p) (Ee c p) * √(ip u u)
    rw [ynorm_eq _ (he p hp) (zp P (Ez c p)), ← one_mul (√_)]
    --> ⊢ |ip (Eorb c P p) u| ≤ 1 * √(ip (YG (Et c p) (Ee c p) (zp P (Ez c p))) (YG (Et c p) (Ee c p) (zp P (Ez c p)))) * √(ip u u)
    exact cs_dom (YG_trial _ (he p hp) _).rapid ur zero_le_one fun x => by simp [Eorb]
  have B : ∀ p < En c, |ip (Eorb c P p) fun x => χ x * u x| ≤ ynorm (Et c p) (Ee c p) * √(ip u u) := fun p hp => by
    --> p : ℕ;  hp : p < En c  ⊢ |ip (Eorb c P p) fun x => χ x * u x| ≤ ynorm (Et c p) (Ee c p) * √(ip u u)
    rw [ynorm_eq _ (he p hp) (zp P (Ez c p)), ← one_mul (√_)]
    --> ⊢ … ≤ 1 * √(ip (YG (Et c p) (Ee c p) (zp P (Ez c p))) (YG (Et c p) (Ee c p) (zp P (Ez c p)))) * √(ip u u)
    refine cs_dom (YG_trial _ (he p hp) _).rapid ur zero_le_one fun x => ?_
    --> x : Space
    --> ⊢ |Eorb c P p x * (fun x => χ x * u x) x| ≤ 1 * |YG (Et c p) (Ee c p) (zp P (Ez c p)) x * u x|
    rw [mul_left_comm, abs_mul, abs_of_nonneg (h.pos x)]
    --> ⊢ χ x * |Eorb c P p x * u x| ≤ 1 * |YG (Et c p) (Ee c p) (zp P (Ez c p)) x * u x|
    exact mul_le_mul_of_nonneg_right (h.le x) (abs_nonneg _)
  have C : ∀ p < En c, |ip (Eorb c P p) (fun x => χ x * u x) - ip (Eorb c P p) u| ≤ k ^ 2 * ytail (Et c p) (Ee c p) r * √(ip u u) := fun p hp => by
    --> p : ℕ;  hp : p < En c
    --> ⊢ |(ip (Eorb c P p) fun x => χ x * u x) - ip (Eorb c P p) u| ≤ k ^ 2 * ytail (Et c p) (Ee c p) r * √(ip u u)
    have e0 := he p hp
    --> e0 : 0 < Ee c p
    have e1 : 0 < Ee c p / 10 := by positivity
    have o : Rapid (Eorb c P p) := (YG_trial _ e0 _).rapid
    have I : ∀ u : Space → ℝ, Rapid u → Integrable fun x => Eorb c P p x * u x := fun u hu => by fun_prop
    rw [ytail, ynorm_eq _ e1 (zp P (Ez c p)), ← mul_assoc (k ^ 2), ip, ip, ← integral_sub (I _ (h.rapid ur)) (I _ ur)]
    --> ⊢ |∫ (a : Space), Eorb c P p a * (χ a * u a) - Eorb c P p a * u a ∂volume| ≤ k ^ 2 * (rexp (-(0.9 * Ee c p) * r ^ 2 - 2) / (0.9 * Ee c p * r) ^ 2) * √(ip (YG (Et c p) (Ee c p / 10) (zp P (Ez c p))) (YG (Et c p) (Ee c p / 10) (zp P (Ez c p)))) * √(ip u u)
    refine cs_dom (YG_trial _ e1 _).rapid ur (by positivity) fun x => ?_
    --> x : Space
    --> ⊢ |Eorb c P p x * (χ x * u x) - Eorb c P p x * u x| ≤ … * |YG (Et c p) (Ee c p / 10) (zp P (Ez c p)) x * u x|
    have : Eorb c P p x * (χ x * u x) - Eorb c P p x * u x = -((1 - χ x) * exp (-(9 / 10 * Ee c p) * ‖x - zp P (Ez c p)‖ ^ 2) * (YG (Et c p) (Ee c p / 10) (zp P (Ez c p)) x * u x)) := by
      rw [Eorb, YG_eq, YG_eq, show -Ee c p * ‖x - zp P (Ez c p)‖ ^ 2 = -(9 / 10 * Ee c p) * ‖x - zp P (Ez c p)‖ ^ 2 + -(Ee c p / 10) * ‖x - zp P (Ez c p)‖ ^ 2 by ring, exp_add]; /-> ⊢ YP (Et c p) (x - zp P (Ez c p)) * (… * rexp (-(Ee c p / 10) * ‖x - zp P (Ez c p)‖ ^ 2)) * (χ x * u x) - YP (Et c p) (x - zp P (Ez c p)) * (rexp (-(9 / 10 * Ee c p) * ‖x - zp P (Ez c p)‖ ^ 2) * rexp (-(Ee c p / 10) * ‖x - zp P (Ez c p)‖ ^ 2)) * u x = -((1 - χ x) * rexp (-(9 / 10 * Ee c p) * ‖x - zp P (Ez c p)‖ ^ 2) * (YP (Et c p) (x - zp P (Ez c p)) * rexp (-(Ee c p / 10) * ‖x - zp P (Ez c p)‖ ^ 2) * u x)) -/ ring
    rw [this, abs_neg, abs_mul, abs_of_nonneg (mul_nonneg (sub_nonneg.2 (h.le x)) (exp_pos _).le)]
    --> ⊢ (1 - χ x) * rexp (-(9 / 10 * Ee c p) * ‖x - zp P (Ez c p)‖ ^ 2) * … ≤ k ^ 2 * (rexp (-(0.9 * Ee c p) * r ^ 2 - 2) / (0.9 * Ee c p * r) ^ 2) * |YG (Et c p) (Ee c p / 10) (zp P (Ez c p)) x * u x|
    refine mul_le_mul_of_nonneg_right ?_ (abs_nonneg _)
    --> ⊢ (1 - χ x) * rexp (-(9 / 10 * Ee c p) * ‖x - zp P (Ez c p)‖ ^ 2) ≤ k ^ 2 * (rexp (-(0.9 * Ee c p) * r ^ 2 - 2) / (0.9 * Ee c p * r) ^ 2)
    have l : 1 - χ x ≤ ψ x ^ 2 := by nlinarith [h.one x, h.le x, h.pos x]
    refine (mul_le_mul_of_nonneg_right l (exp_pos _).le).trans ?_
    --> ⊢ ψ x ^ 2 * … ≤ …
    rcases h.tail hr (fun x hx => z x (hU p hp hx)) x with a | ⟨t, t0, a, b⟩
    --> a : ψ x = 0
    · rw [a, zero_pow two_ne_zero, zero_mul]; /-> ⊢ 0 ≤ k ^ 2 * (rexp (-(0.9 * Ee c p) * r ^ 2 - 2) / (0.9 * Ee c p * r) ^ 2) -/ positivity
    --> t : ℝ;  t0 : 0 ≤ t;  a : ‖x - zp P (Ez c p)‖ = r + t;  b : ψ x ^ 2 ≤ k ^ 2 * t ^ 2
    calc _ ≤ k ^ 2 * t ^ 2 * exp (-(9 / 10 * Ee c p) * r ^ 2 - 2 * (9 / 10 * Ee c p * r) * t) := mul_le_mul b (exp_le_exp.2 (by rw [a]; nlinarith [mul_nonneg e0.le (sq_nonneg t)])) (exp_pos _).le (by positivity)
      _ ≤ _ := by rw [mul_assoc]; /-> ⊢ k ^ 2 * (t ^ 2 * …) ≤ … -/ refine mul_le_mul_of_nonneg_left ((tsq t0 (by positivity) _).trans (by norm_num)) (sq_nonneg k)
  rw [← sub_le_iff_le_add', errO, oform, oform, quad, quad]
  --> ⊢ (∑ i ∈ range (En c), ∑ j ∈ range (En c), (ip (Eorb c P i) fun x => χ x * u x) * Eo c i j * ip (Eorb c P j) fun x => χ x * u x) - ∑ i ∈ range (En c), ∑ j ∈ range (En c), ip (Eorb c P i) u * Eo c i j * ip (Eorb c P j) u ≤ (k ^ 2 * ∑ p ∈ range (En c), ∑ q ∈ range (En c), |Eo c p q| * (ytail (Et c p) (Ee c p) r * ynorm (Et c q) (Ee c q) + ynorm (Et c p) (Ee c p) * ytail (Et c q) (Ee c q) r)) * ip u u
  simp only [← sum_sub_distrib, mul_sum, sum_mul]
  --> ⊢ ∑ x ∈ range (En c), ∑ x_1 ∈ range (En c), (((ip (Eorb c P x) fun x => χ x * u x) * Eo c x x_1 * ip (Eorb c P x_1) fun x => χ x * u x) - ip (Eorb c P x) u * Eo c x x_1 * ip (Eorb c P x_1) u) ≤ ∑ x ∈ range (En c), ∑ i ∈ range (En c), k ^ 2 * (|Eo c x i| * (ytail (Et c x) (Ee c x) r * ynorm (Et c i) (Ee c i) + ynorm (Et c x) (Ee c x) * ytail (Et c i) (Ee c i) r)) * ip u u
  refine sum_le_sum fun p hp => sum_le_sum fun q hq => ?_
  --> p : ℕ;  hp : p ∈ range (En c);  q : ℕ;  hq : q ∈ range (En c)
  --> ⊢ ((ip (Eorb c P p) fun x => χ x * u x) * Eo c p q * ip (Eorb c P q) fun x => χ x * u x) - ip (Eorb c P p) u * Eo c p q * ip (Eorb c P q) u ≤ k ^ 2 * (|Eo c p q| * (ytail (Et c p) (Ee c p) r * ynorm (Et c q) (Ee c q) + ynorm (Et c p) (Ee c p) * ytail (Et c q) (Ee c q) r)) * ip u u
  rw [mem_range] at hp hq
  --> hp : p < En c;  hq : q < En c
  have a := A p hp; have b := B q hq; have c1 := C p hp; have c2 := C q hq
  --> a : |ip (Eorb c P p) u| ≤ ynorm (Et c p) (Ee c p) * √(ip u u)
  --> b : |ip (Eorb c P q) fun x => χ x * u x| ≤ ynorm (Et c q) (Ee c q) * √(ip u u)
  --> c1 : |(ip (Eorb c P p) fun x => χ x * u x) - ip (Eorb c P p) u| ≤ k ^ 2 * ytail (Et c p) (Ee c p) r * √(ip u u)
  --> c2 : |(ip (Eorb c P q) fun x => χ x * u x) - ip (Eorb c P q) u| ≤ k ^ 2 * ytail (Et c q) (Ee c q) r * √(ip u u)
  rw [← mul_self_sqrt (ip_nonneg u)]
  --> ⊢ … ≤ … * (√(ip u u) * √(ip u u))
  generalize ip (Eorb c P p) u = x, ip (Eorb c P q) u = y, ip (Eorb c P p) (fun x => χ x * u x) = x', ip (Eorb c P q) (fun x => χ x * u x) = y' at *
  --> x y x' y' : ℝ;  a : |x| ≤ ynorm (Et c p) (Ee c p) * √(ip u u)
  --> b : |y'| ≤ ynorm (Et c q) (Ee c q) * √(ip u u)
  --> c1 : |x' - x| ≤ k ^ 2 * ytail (Et c p) (Ee c p) r * √(ip u u)
  --> c2 : |y' - y| ≤ k ^ 2 * ytail (Et c q) (Ee c q) r * √(ip u u)
  --> ⊢ x' * Eo c p q * y' - x * Eo c p q * y ≤ …
  have m1 := mul_le_mul c1 b (abs_nonneg _) ((abs_nonneg _).trans c1)
  --> m1 : |x' - x| * |y'| ≤ k ^ 2 * ytail (Et c p) (Ee c p) r * √(ip u u) * (ynorm (Et c q) (Ee c q) * √(ip u u))
  have m2 := mul_le_mul a c2 (abs_nonneg _) ((abs_nonneg _).trans a)
  --> m2 : |x| * |y' - y| ≤ ynorm (Et c p) (Ee c p) * √(ip u u) * (k ^ 2 * ytail (Et c q) (Ee c q) r * √(ip u u))
  rw [← abs_mul] at m1 m2
  --> m1 : |(x' - x) * y'| ≤ k ^ 2 * ytail (Et c p) (Ee c p) r * √(ip u u) * (ynorm (Et c q) (Ee c q) * √(ip u u))
  --> m2 : |x * (y' - y)| ≤ ynorm (Et c p) (Ee c p) * √(ip u u) * (k ^ 2 * ytail (Et c q) (Ee c q) r * √(ip u u))
  have := mul_le_mul_of_nonneg_left ((abs_add_le _ _).trans (add_le_add m1 m2)) (abs_nonneg (Eo c p q))
  --> this : |Eo c p q| * |(x' - x) * y' + x * (y' - y)| ≤ |Eo c p q| * (k ^ 2 * ytail (Et c p) (Ee c p) r * √(ip u u) * (ynorm (Et c q) (Ee c q) * √(ip u u)) + ynorm (Et c p) (Ee c p) * √(ip u u) * (k ^ 2 * ytail (Et c q) (Ee c q) r * √(ip u u)))
  rw [← abs_mul] at this
  --> this : |Eo c p q * ((x' - x) * y' + x * (y' - y))| ≤ …
  linarith [(le_abs_self _).trans this]
lemma Tr.cut {M : (Space → ℝ) → ℝ} {c : ℝ} (a : Tr M c) (h : Cut χ ψ k) : Tr (fun u => M fun x => χ x * u x) c := by
  obtain ⟨ι, _, m, r, s, H⟩ := a
  --> ι : Type;  w✝ : Fintype ι;  m : ι → Space → ℝ;  r : ∀ (i : ι), Rapid (m i)
  --> s : ∑ i, ip (m i) (m i) ≤ c;  H : ∀ (u : Space → ℝ), Test u → 0 ≤ M u + ∑ i, ip (m i) u ^ 2
  refine ⟨ι, ‹_›, fun i x => χ x * m i x, fun i => h.rapid (r i), le_trans (sum_le_sum fun i _ => ?_) s, fun u hu => (H _ (h.test hu)).trans (le_of_eq ?_)⟩
  --> i : ι;  x✝ : i ∈ univ
  --> ⊢ ip ((fun i x => χ x * m i x) i) ((fun i x => χ x * m i x) i) ≤ ip (m i) (m i)
  · have := r i
    --> this : Rapid (m i)
    refine integral_mono_of_nonneg (.of_forall fun x => mul_self_nonneg _) (by fun_prop) (.of_forall fun x => ?_)
    --> x : Space
    --> ⊢ (fun x => (fun i x => χ x * m i x) i x * (fun i x => χ x * m i x) i x) x ≤ (fun x => m i x * m i x) x
    have := congrArg (· * m i x ^ 2) (h.one x)
    --> this : (χ x ^ 2 + ψ x ^ 2) * m i x ^ 2 = 1 * m i x ^ 2
    simp only [] at this ⊢; /-> ⊢ χ x * m i x * (χ x * m i x) ≤ m i x * m i x -/ nlinarith [sq_nonneg (ψ x * m i x)]
  --> u : Space → ℝ;  hu : Test u
  --> ⊢ (M fun x => χ x * u x) + ∑ i, (ip (m i) fun x => χ x * u x) ^ 2 = (fun u => M fun x => χ x * u x) u + ∑ i, ip ((fun i x => χ x * m i x) i) u ^ 2
  · simp only [ip, mul_assoc, mul_left_comm]
lemma OB.glue {κ c d g : ℝ} (a : OB q κ c) (b : OB p κ d) (la : Loc q U e) (lb : Loc p V f) (hU : U.Nonempty) (hk : 0 < k) (hg : π / 2 < k * g) (h : ∀ x ∈ U, ∀ y ∈ V, g ≤ dist y x) :
    OB (fun u => q u + p u) (κ + k ^ 2 * (1 / 2 + e + f)) (c + d) := by
  obtain ⟨θ, sm, lip, rg, z0, z1⟩ := exists_angle hU hk hg h
  --> θ : Space → ℝ;  sm : ContDiff ℝ (↑⊤) θ;  lip : ∀ (x y : Space), |θ x - θ y| ≤ k * ‖x - y‖
  --> rg : ∀ (x : Space), 0 ≤ θ x ∧ θ x ≤ π / 2;  z0 : ∀ x ∈ U, θ x = 0;  z1 : ∀ x ∈ V, θ x = π / 2
  have c1 : Cut (fun x => cos (θ x)) (fun x => sin (θ x)) k := ⟨sm.cos, fun x => cos_nonneg_of_mem_Icc ⟨by linarith [(rg x).1, pi_pos], (rg x).2⟩, fun x => cos_sq_add_sin_sq _, fun x y => (abs_sin_sub_sin_le _ _).trans (lip x y)⟩
  have c2 : Cut (fun x => sin (θ x)) (fun x => cos (θ x)) k := ⟨sm.sin, fun x => sin_nonneg_of_nonneg_of_le_pi (rg x).1 (by linarith [(rg x).2, pi_pos]), fun x => sin_sq_add_cos_sq _, fun x y => (abs_cos_sub_cos_le _ _).trans (lip x y)⟩
  refine ((Tr.cut a c1).add (Tr.cut b c2)).mono (fun u hu => ?_) le_rfl
  --> u : Space → ℝ;  hu : Test u
  --> ⊢ (((TT fun x => cos (θ x) * u x) + κ * ip (fun x => cos (θ x) * u x) fun x => cos (θ x) * u x) + q fun x => cos (θ x) * u x) + (((TT fun x => sin (θ x) * u x) + κ * ip (fun x => sin (θ x) * u x) fun x => sin (θ x) * u x) + p fun x => sin (θ x) * u x) ≤ TT u + (κ + k ^ 2 * (1 / 2 + e + f)) * ip u u + (fun u => q u + p u) u
  have l1 := la _ _ _ c1 (fun x hx => by simp [z0 x hx]) u hu
  --> l1 : (q fun x => cos (θ x) * u x) ≤ q u + k ^ 2 * e * ip u u
  have l2 := lb _ _ _ c2 (fun x hx => by simp [z1 x hx]) u hu
  --> l2 : (p fun x => sin (θ x) * u x) ≤ p u + k ^ 2 * f * ip u u
  have I : ∀ u : Space → ℝ, Test u → Integrable fun x => u x * u x := fun u hu => by have := hu.rapid; /-> hu✝ : Test u✝;  l1 : (q fun x => cos (θ x) * u✝ x) ≤ q u✝ + k ^ 2 * e * ip u✝ u✝;  l2 : (p fun x => sin (θ x) * u✝ x) ≤ p u✝ + k ^ 2 * f * ip u✝ u✝;  this : Rapid u  ⊢ Integrable (fun x => u x * u x) volume -/ fun_prop
  have J : ∀ u : Space → ℝ, Test u → Integrable (gradSq u) := fun u hu => by have := hu.trial; unfold gradSq; /-> hu✝ : Test u✝;  l1 : (q fun x => cos (θ x) * u✝ x) ≤ q u✝ + k ^ 2 * e * ip u✝ u✝;  l2 : (p fun x => sin (θ x) * u✝ x) ≤ p u✝ + k ^ 2 * f * ip u✝ u✝;  this : Trial u  ⊢ Integrable (fun x => ∑ k, pd (unit k) u x ^ 2) volume -/ fun_prop
  have n : ip (fun x => cos (θ x) * u x) (fun x => cos (θ x) * u x) + ip (fun x => sin (θ x) * u x) (fun x => sin (θ x) * u x) = ip u u := by
    rw [ip, ip, ip, ← integral_add (I _ (c1.test hu)) (I _ (c2.test hu))]
    --> ⊢ ∫ (a : Space), cos (θ a) * u a * (cos (θ a) * u a) + sin (θ a) * u a * (sin (θ a) * u a) ∂volume = ∫ (x : Space), u x * u x
    congr 1; ext x; /-> x : Space  ⊢ cos (θ x) * u x * (cos (θ x) * u x) + sin (θ x) * u x * (sin (θ x) * u x) = u x * u x -/ linear_combination u x ^ 2 * cos_sq_add_sin_sq (θ x)
  have t : (∫ x, gradSq (fun x => cos (θ x) * u x) x) + ∫ x, gradSq (fun x => sin (θ x) * u x) x ≤ (∫ x, gradSq u x) + k ^ 2 * ip u u := by
    rw [ip, ← integral_const_mul, ← integral_add (J _ (c1.test hu)) (J _ (c2.test hu)), ← integral_add (J _ hu) ((I _ hu).const_mul _)]
    --> ⊢ ∫ (a : Space), gradSq (fun x => cos (θ x) * u x) a + gradSq (fun x => sin (θ x) * u x) a ∂volume ≤ ∫ (a : Space), gradSq u a + k ^ 2 * (u a * u a) ∂volume
    refine integral_mono ((J _ (c1.test hu)).add (J _ (c2.test hu))) ((J _ hu).add ((I _ hu).const_mul _)) fun x => ?_
    --> x : Space
    --> ⊢ gradSq (fun x => cos (θ x) * u x) x + gradSq (fun x => sin (θ x) * u x) x ≤ gradSq u x + k ^ 2 * (u x * u x)
    have dθ := (sm.differentiable (by simp) x).hasFDerivAt
    --> dθ : HasFDerivAt θ (fderiv ℝ θ x) x
    have du := (hu.1.differentiable (by simp) x).hasFDerivAt
    --> du : HasFDerivAt u (fderiv ℝ u x) x
    have N : ‖fderiv ℝ θ x‖ ≤ k := norm_fderiv_le_of_lip' ℝ hk.le (.of_forall fun y => lip y x)
    have G : ∑ i, fderiv ℝ θ x (unit i) ^ 2 ≤ k ^ 2 := by
      refine le_trans (le_of_eq ?_) (pow_le_pow_left₀ (norm_nonneg _) N 2)
      --> ⊢ ∑ i, (fderiv ℝ θ x) (unit i) ^ 2 = ‖fderiv ℝ θ x‖ ^ 2
      rw [(EuclideanSpace.basisFun (Fin 3) ℝ).norm_dual]; /-> ⊢ ∑ i, (fderiv ℝ θ x) (unit i) ^ 2 = ∑ i, (fderiv ℝ θ x) ((EuclideanSpace.basisFun (Fin 3) ℝ) i) ^ 2 -/ simp [unit]
    have := mul_le_mul_of_nonneg_right G (mul_self_nonneg (u x))
    --> this : (∑ i, (fderiv ℝ θ x) (unit i) ^ 2) * (u x * u x) ≤ k ^ 2 * (u x * u x)
    refine le_trans (le_of_eq ?_) (add_le_add le_rfl this)
    --> ⊢ … = gradSq u x + (∑ i, (fderiv ℝ θ x) (unit i) ^ 2) * (u x * u x)
    simp only [gradSq, pd, (dθ.cos.fun_mul du).fderiv, (dθ.sin.fun_mul du).fderiv, sum_mul, ← sum_add_distrib]
    --> ⊢ ∑ x_1, ((cos (θ x) • fderiv ℝ u x + u x • -sin (θ x) • fderiv ℝ θ x) (unit x_1) ^ 2 + (sin (θ x) • fderiv ℝ u x + u x • cos (θ x) • fderiv ℝ θ x) (unit x_1) ^ 2) = ∑ x_1, ((fderiv ℝ u x) (unit x_1) ^ 2 + (fderiv ℝ θ x) (unit x_1) ^ 2 * (u x * u x))
    refine sum_congr rfl fun i _ => ?_
    --> i : Fin 3;  x✝ : i ∈ univ
    --> ⊢ … (unit i) ^ 2 + … (unit i) ^ 2 = (fderiv ℝ u x) (unit i) ^ 2 + (fderiv ℝ θ x) (unit i) ^ 2 * (u x * u x)
    simp
    --> ⊢ (cos (θ x) * (fderiv ℝ u x) (unit i) + -(u x * (sin (θ x) * (fderiv ℝ θ x) (unit i)))) ^ 2 + (sin (θ x) * (fderiv ℝ u x) (unit i) + u x * (cos (θ x) * (fderiv ℝ θ x) (unit i))) ^ 2 = …
    linear_combination (fderiv ℝ u x (unit i) ^ 2 + fderiv ℝ θ x (unit i) ^ 2 * u x ^ 2) * cos_sq_add_sin_sq (θ x)
  simp only [TT] at l1 l2 ⊢
  --> ⊢ (((∫ (x : Space), gradSq (fun x => cos (θ x) * u x) x) / 2 + …) + q fun x => cos (θ x) * u x) + (((∫ (x : Space), gradSq (fun x => sin (θ x) * u x) x) / 2 + …) + p fun x => sin (θ x) * u x) ≤ (∫ (x : Space), gradSq u x) / 2 + … + (q u + p u)
  have := congrArg (κ * ·) n
  --> this : κ * ((ip (fun x => cos (θ x) * u x) fun x => cos (θ x) * u x) + ip (fun x => sin (θ x) * u x) fun x => sin (θ x) * u x) = κ * ip u u
  linarith
end LB
end
end

-- Module LCover
section
noncomputable section
namespace LB
open QM Numerics Real Finset MeasureTheory
structure AllF : Prop where
  A : AtomFact0
  G : GroupFact0
  T : TileFact0
  K : EEFact0
  E : EEFact1
  C0 : CoverFact0
  C1 : CoverFact1
  C2 : CoverFact2
  C3 : CoverFact3
lemma OB.mono {q p : (Space → ℝ) → ℝ} {κ κ' c : ℝ} (h : OB q κ c) (e : ∀ u, Test u → q u ≤ p u) (k : κ ≤ κ') : OB p κ' c :=
  Tr.mono h (fun u hu => by linarith [e u hu, mul_le_mul_of_nonneg_right k (ip_nonneg u)]) le_rfl
lemma Wq_zero (ν c u) : Wq 0 ν c u = 0 := by simp [Wq, pot, Wt]
lemma Wq_nonneg {Z : ℝ} (h : 0 ≤ Z) (ν c u) : 0 ≤ Wq Z ν c u := integral_nonneg_of_ae <| by
  --> ⊢ 0 ≤ᵐ[volume] fun x => Wt Z ν c x * (u x * u x)
  filter_upwards [(Set.countable_singleton c).ae_notMem volume] with x hx
  --> x : Space;  hx : x ∉ {c}  ⊢ 0 x ≤ Wt Z ν c x * (u x * u x)
  refine mul_nonneg ?_ (mul_self_nonneg _)
  --> ⊢ 0 ≤ Wt Z ν c x
  rw [Wt, short_eq _ (norm_ne_zero_iff.2 (sub_ne_zero.2 hx))]
  --> ⊢ 0 ≤ Z * (erfc (ν * ‖x - c‖) / ‖x - c‖)
  exact mul_nonneg h (div_nonneg (erfc_nonneg _) (norm_nonneg _))
lemma dist_xz (P : Space) (x z w : ℝ) : dist (P + xz x z) (zp P w) = √(x ^ 2 + (z - w) ^ 2) := by
  rw [dist_eq_norm, ← sqrt_sq (norm_nonneg _), nsq3]; /-> ⊢ √((P + xz x z - zp P w).ofLp 0 ^ 2 + (P + xz x z - zp P w).ofLp 1 ^ 2 + (P + xz x z - zp P w).ofLp 2 ^ 2) = √(x ^ 2 + (z - w) ^ 2) -/ simp [zp_apply, xz, onz]
lemma dist_zp (P : Space) (z w : ℝ) : dist (zp P z) (zp P w) = |z - w| := by
  rw [dist_eq_norm, ← sqrt_sq (norm_nonneg _), nsq3]; /-> ⊢ √((zp P z - zp P w).ofLp 0 ^ 2 + (zp P z - zp P w).ofLp 1 ^ 2 + (zp P z - zp P w).ofLp 2 ^ 2) = |z - w| -/ simp [zp_apply, onz, sqrt_sq_eq_abs]
lemma zp_xz (P : Space) (x z w : ℝ) : zp P w + xz x (z - w) = P + xz x z := by
  ext i; /-> i : Fin 3  ⊢ (zp P w + xz x (z - w)).ofLp i = (P + xz x z).ofLp i -/ fin_cases i <;> simp [zp_apply, xz, onz]
lemma ball_sep {a b x y : Space} {r s : ℝ} (hx : x ∈ Metric.closedBall a r) (hy : y ∈ Metric.closedBall b s) : dist b a - r - s ≤ dist y x := by
  have := dist_triangle4 b y x a
  --> this : dist b a ≤ dist b y + dist y x + dist x a
  rw [Metric.mem_closedBall] at hx hy
  --> hx : dist x a ≤ r;  hy : dist y b ≤ s
  linarith [dist_comm b y]
variable (F : AllF)
include F
lemma AllF.ab {g a : ℕ} (hg : g < nG) (ha : a < 2) : AB (Ga g a) := atom_b (g_atom F.A (F.G g hg) ha)
lemma grep_nonneg {g : ℕ} (hg : g < nG) (μ ν x z) : 0 ≤ grep μ g 1 ν x z := sum_nonneg fun a ha => mul_nonneg (by simpa using (F.ab hg (mem_range.1 ha)).Z) (div_nonneg (erfc_nonneg _) (sqrt_nonneg _))
lemma iso_ob {t : ℕ} (h : tileiso t) (P : Space) : ∃ c, OB (tq (TD t) P) (tkap t) c ∧ Tv t + 2 * c ≤ 0 := by
  obtain ⟨ht, Z, x0, x1, z1, a⟩ := h
  --> ht : t < nT;  Z : AZ (tH t) = 0;  x0 : 0 < Tx t 0;  x1 : Tx t 0 ≤ Tx t 1;  z1 : Tz t 0 ≤ Tz t 1
  --> a : Tact t 0 0 = 1
  obtain ⟨-, -, -, -, -, nx, nz, -⟩ := (F.T t ht).1
  --> nx : 0 < Tnx t;  nz : 0 < Tnz t
  obtain ⟨c, o, v⟩ := tile_ob F.A F.G F.T ht nx nz a le_rfl x1 le_rfl z1 (fun _ _ => by positivity) P
  --> c : ℝ
  --> o : OB (fun u => tq (TD t) P u - Wq (AZ (tH t)) (Anu (tH t)) (P + xz (Tx t 0) (Tz t 0)) u) (tkap t) c
  --> v : Tv t + 2 * c ≤ grep (Tmu t) (TD t) (AZ (tH t)) (Anu (tH t)) (Tx t 0) (Tz t 0)
  exact ⟨c, o.mono (fun u _ => by simp [Z, Wq_zero]) le_rfl, by simpa [grep, Z] using v⟩
lemma loc_G {g : ℕ} (hg : g < nG) (s : gseg g) {r : ℝ} (hr : 0 < r) {P : Space} {U : Set Space} (hU : ∀ w, 0 ≤ w → w ≤ GR g → Metric.closedBall (zp P w) r ⊆ U) : Loc (tq g P) U (errG g r) := by
  intro χ ψ k h z u hu
  --> χ ψ : Space → ℝ;  k : ℝ;  h : Cut χ ψ k;  z : ∀ x ∈ U, ψ x = 0;  u : Space → ℝ;  hu : Test u
  --> ⊢ (tq g P fun x => χ x * u x) ≤ tq g P u + k ^ 2 * errG g r * ip u u
  simp only [tq, errG, mul_sum, sum_mul, ← sum_add_distrib]
  --> ⊢ ∑ a ∈ range 2, ((oform (Gc g a) (zp P (gz g a)) fun x => χ x * u x) - Wq (AZ (Ga g a)) (Anu (Ga g a)) (zp P (gz g a)) fun x => χ x * u x) ≤ ∑ x ∈ range 2, (oform (Gc g x) (zp P (gz g x)) u - Wq (AZ (Ga g x)) (Anu (Ga g x)) (zp P (gz g x)) u + k ^ 2 * (errW (AZ (Ga g x)) (Anu (Ga g x)) r + errO (Gc g x) r) * ip u u)
  refine sum_le_sum fun a ha => ?_
  --> a : ℕ;  ha : a ∈ range 2
  --> ⊢ … ≤ oform (Gc g a) (zp P (gz g a)) u - Wq (AZ (Ga g a)) (Anu (Ga g a)) (zp P (gz g a)) u + k ^ 2 * (errW (AZ (Ga g a)) (Anu (Ga g a)) r + errO (Gc g a) r) * ip u u
  rw [mem_range] at ha
  --> ha : a < 2
  have A := F.ab hg ha
  --> A : AB (Ga g a)
  obtain ⟨-, -, b, -, -, m, e⟩ := (F.E _ ((F.G g hg).1 a ha).2.1).1
  --> b : 0 ≤ Ebe (Gc g a);  m : Ebe (Gc g a) / 4 < Emin (Gc g a)
  --> e : ∀ p < En (Gc g a), Et (Gc g a) p < 4 ∧ Emin (Gc g a) ≤ Ee (Gc g a) p ∧ ∀ d < 3, EUe (Gc g a) (Eu (Gc g a) p d) = Ee (Gc g a) p ∧ EUz (Gc g a) (Eu (Gc g a) p d) = Ez (Gc g a) p ∧ EUp (Gc g a) (Eu (Gc g a) p d) = yp (Et (Gc g a) p) 0 d
  have w := loc_W A.Z A.nu hr (hU (gz g a) (by unfold gz; split_ifs <;> simp [s.1]) (by unfold gz; split_ifs <;> simp [s.1])) χ ψ k h z u hu
  --> w : ((fun u => -pot (Wt (AZ (Ga g a)) (Anu (Ga g a)) (zp P (gz g a))) u u) fun x => χ x * u x) ≤ (fun u => -pot (Wt (AZ (Ga g a)) (Anu (Ga g a)) (zp P (gz g a))) u u) u + k ^ 2 * errW (AZ (Ga g a)) (Anu (Ga g a)) r * ip u u
  have o := loc_O (c := Gc g a) (P := zp P (gz g a)) hr (fun p hp => by linarith [(e p hp).2.1]) (fun p hp => by rw [zp_zp]; exact hU _ (s.2 a ha p hp).1 (s.2 a ha p hp).2) χ ψ k h z u hu
  --> o : (oform (Gc g a) (zp P (gz g a)) fun x => χ x * u x) ≤ oform (Gc g a) (zp P (gz g a)) u + k ^ 2 * errO (Gc g a) r * ip u u
  simp only [Wq] at w ⊢; /-> w : (-pot … (fun x => χ x * u x) fun x => χ x * u x) ≤ … + …  ⊢ (… - pot (Wt (AZ (Ga g a)) (Anu (Ga g a)) (zp P (gz g a))) (fun x => χ x * u x) fun x => χ x * u x) ≤ oform (Gc g a) (zp P (gz g a)) u - pot (Wt (AZ (Ga g a)) (Anu (Ga g a)) (zp P (gz g a))) u u + … -/ linarith
lemma sg_lt {s : ℕ} (hs : s < nS + 2) : sg s < nG := (F.T _ (F.C0 s hs).2.1.1.1).1.1
lemma snu_pos {s : ℕ} (hs : s < nS + 2) : 0 < snu s := (F.ab (F.T _ (F.C0 s hs).2.1.2.1.1).1.1 two_pos).nu
omit F in
lemma find_cell {f : ℕ → ℝ} {x : ℝ} {n : ℕ} (hn : 0 < n) (a : f 0 ≤ x) (b : x ≤ f n) : ∃ i < n, f i ≤ x ∧ x ≤ f (i + 1) := by
  induction n, hn using Nat.le_induction with
  | base => exact ⟨0, by omega, a, b⟩
  | succ n _ ih =>
    rcases le_total x (f n) with h | h
    · obtain ⟨i, hi, h⟩ := ih h; exact ⟨i, by omega, h⟩
    · exact ⟨n, by omega, h, b⟩
lemma slice_ob {s : ℕ} (hs : s < nS + 2) (P : Space) {x z : ℝ} (hx : 0 ≤ x) (hn : ∀ a < 2, 0 < x ^ 2 + (z - gz (sg s) a) ^ 2) :
    ∃ κ c, skap s ≤ κ ∧ OB (fun u => tq (sg s) P u - Wq 1 (snu s) (P + xz x z) u) κ c ∧ Sv s + 10 * κ + 2 * c ≤ grep (Smu s) (sg s) 1 (snu s) x z := by
  obtain ⟨⟨nx, nz, x0, x1, z0, z1, cells⟩, ⟨iD, iH, gp, Z, kk, seg, k0, rD, rH, gap, val⟩, -⟩ := F.C0 s hs
  --> nx : 0 < Snx s;  nz : 0 < Snz s;  x0 : Sx s 0 ≤ 0;  x1 : Sd s ≤ Sx s (Snx s);  z0 : Sz s 0 ≤ -Sd s
  --> z1 : GR (sg s) + Sd s ≤ Sz s (Snz s)
  --> cells : ∀ i < Snx s, ∀ j < Snz s, Scell s i j < nT ∧ celltile s i j (Scell s i j) (Sp s i j) (Sq s i j) ∨ cellfar s i j
  --> iD : tileiso (StD s);  iH : tileiso (StH s);  gp : gpure (TD (StH s));  Z : AZ (Ga (TD (StH s)) 0) = 1
  --> kk : tkap (StH s) = skap s;  seg : gseg (sg s);  k0 : 0 < Sk s;  rD : 0 < SrD s;  rH : 0 < SrH s
  --> gap : π / 2 < Sk s * (Sd s - SrD s - SrH s)
  --> val : Sv s ≤ Tv (StD s) + Tv (StH s) - 10 * (skap s + Sk s ^ 2 * (1 / 2 + errG (sg s) (SrD s) + errW 1 (snu s) (SrH s)))
  have hg := sg_lt F hs
  --> hg : sg s < nG
  by_cases far : ∀ w, 0 ≤ w → w ≤ GR (sg s) → Sd s ≤ √(x ^ 2 + (z - w) ^ 2)
  --> far : ∀ (w : ℝ), 0 ≤ w → w ≤ GR (sg s) → Sd s ≤ √(x ^ 2 + (z - w) ^ 2)
  · obtain ⟨c, o, v⟩ := iso_ob F iD P
    --> c : ℝ;  o : OB (tq (TD (StD s)) P) (tkap (StD s)) c;  v : Tv (StD s) + 2 * c ≤ 0
    obtain ⟨d, p, w⟩ := iso_ob F iH (P + xz x z)
    --> d : ℝ;  p : OB (tq (TD (StH s)) (P + xz x z)) (tkap (StH s)) d;  w : Tv (StH s) + 2 * d ≤ 0
    have p' : OB (fun u => -pot (Wt 1 (snu s) (P + xz x z)) u u) (skap s) d := p.mono (fun u _ => by
      --> u : Space → ℝ;  x✝ : Test u  ⊢ tq (TD (StH s)) (P + xz x z) u ≤ -pot (Wt 1 (snu s) (P + xz x z)) u u
      have := Wq_nonneg (F.ab (F.T _ iH.1).1.1 one_lt_two).Z (Anu (Ga (TD (StH s)) 1)) (zp (P + xz x z) (gz (TD (StH s)) 1)) u
      --> this : 0 ≤ Wq (AZ (Ga (TD (StH s)) 1)) (Anu (Ga (TD (StH s)) 1)) (zp (P + xz x z) (gz (TD (StH s)) 1)) u
      simp only [tq, sum_range_succ, sum_range_zero, oform_zero gp.1, oform_zero gp.2, Z, show gz (TD (StH s)) 0 = 0 from rfl, zp_zero, snu, Wq] at this ⊢
      --> this : 0 ≤ pot (Wt (AZ (Ga (TD (StH s)) 1)) (Anu (Ga (TD (StH s)) 1)) (zp (P + xz x z) (gz (TD (StH s)) 1))) u u
      --> ⊢ 0 + (0 - pot (Wt 1 (Anu (Ga (TD (StH s)) 0)) (P + xz x z)) u u) + (0 - pot (Wt (AZ (Ga (TD (StH s)) 1)) (Anu (Ga (TD (StH s)) 1)) (zp (P + xz x z) (gz (TD (StH s)) 1))) u u) ≤ -pot (Wt 1 (Anu (Ga (TD (StH s)) 0)) (P + xz x z)) u u
      linarith) kk.le
    have := OB.glue (U := {y | ∃ w, 0 ≤ w ∧ w ≤ GR (sg s) ∧ y ∈ Metric.closedBall (zp P w) (SrD s)}) o p' (loc_G F hg seg rD fun w a b y hy => ⟨w, a, b, hy⟩) (loc_W zero_le_one (snu_pos F hs) rH subset_rfl) ⟨zp P 0, 0, le_rfl, seg.1, Metric.mem_closedBall_self rD.le⟩ k0 gap (by
      --> ⊢ ∀ x_1 ∈ {y | ∃ w, 0 ≤ w ∧ w ≤ GR (sg s) ∧ y ∈ Metric.closedBall (zp P w) (SrD s)}, ∀ y ∈ Metric.closedBall (P + xz x z) (SrH s), Sd s - SrD s - SrH s ≤ dist y x_1
      rintro a ⟨w, w0, w1, ha⟩ b hb
      --> a : Space;  w : ℝ;  w0 : 0 ≤ w;  w1 : w ≤ GR (sg s);  ha : a ∈ Metric.closedBall (zp P w) (SrD s)
      --> b : Space;  hb : b ∈ Metric.closedBall (P + xz x z) (SrH s)  ⊢ Sd s - SrD s - SrH s ≤ dist b a
      have := ball_sep ha hb
      --> this : dist (P + xz x z) (zp P w) - SrD s - SrH s ≤ dist b a
      rw [dist_xz] at this
      --> this : √(x ^ 2 + (z - w) ^ 2) - SrD s - SrH s ≤ dist b a
      linarith [far w w0 w1])
    --> this : OB (fun u => tq (TD (StD s)) P u + -pot (Wt 1 (snu s) (P + xz x z)) u u) (tkap (StD s) + Sk s ^ 2 * (1 / 2 + errG (sg s) (SrD s) + errW 1 (snu s) (SrH s))) (c + d)
    refine ⟨_, _, le_add_of_nonneg_right ?_, this, ?_⟩
    --> ⊢ 0 ≤ Sk s ^ 2 * (1 / 2 + errG (sg s) (SrD s) + errW 1 (snu s) (SrH s))
    · have := errW_nonneg (snu s) zero_le_one rH
      --> this : 0 ≤ errW 1 (snu s) (SrH s)
      have : 0 ≤ errG (sg s) (SrD s) := sum_nonneg fun a ha => add_nonneg (errW_nonneg _ (F.ab hg (mem_range.1 ha)).Z rD) (sum_nonneg fun p _ => sum_nonneg fun q _ => mul_nonneg (abs_nonneg _) (add_nonneg (mul_nonneg (ytail_nonneg ..) (ynorm_nonneg ..)) (mul_nonneg (ynorm_nonneg ..) (ytail_nonneg ..))))
      positivity
    --> ⊢ Sv s + 10 * (skap s + Sk s ^ 2 * (1 / 2 + errG (sg s) (SrD s) + errW 1 (snu s) (SrH s))) + 2 * (c + d) ≤ grep (Smu s) (sg s) 1 (snu s) x z
    · have := grep_nonneg F hg (Smu s) (snu s) x z
      --> this : 0 ≤ grep (Smu s) (sg s) 1 (snu s) x z
      simp only [skap] at val ⊢
      --> val : Sv s ≤ Tv (StD s) + Tv (StH s) - 10 * (tkap (StD s) + …)
      --> ⊢ Sv s + 10 * (tkap (StD s) + …) + 2 * (c + d) ≤ grep (Smu s) (sg s) 1 (snu s) x z
      linarith
  --> far : ¬∀ (w : ℝ), 0 ≤ w → w ≤ GR (sg s) → Sd s ≤ √(x ^ 2 + (z - w) ^ 2)
  push Not at far
  --> far : ∃ w, 0 ≤ w ∧ w ≤ GR (sg s) ∧ √(x ^ 2 + (z - w) ^ 2) < Sd s
  obtain ⟨w, w0, w1, hw⟩ := far
  --> w : ℝ;  w0 : 0 ≤ w;  w1 : w ≤ GR (sg s);  hw : √(x ^ 2 + (z - w) ^ 2) < Sd s
  have ax := (abs_le_sqrt (x := x) (y := x ^ 2 + (z - w) ^ 2) (by nlinarith [sq_nonneg (z - w)])).trans hw.le
  --> ax : |x| ≤ Sd s
  have az := (abs_le_sqrt (x := z - w) (y := x ^ 2 + (z - w) ^ 2) (by nlinarith [sq_nonneg x])).trans hw.le
  --> az : |z - w| ≤ Sd s
  rw [abs_le] at ax az
  --> ax : -Sd s ≤ x ∧ x ≤ Sd s;  az : -Sd s ≤ z - w ∧ z - w ≤ Sd s
  obtain ⟨i, hi, i0, i1⟩ := find_cell (f := Sx s) (x := x) nx (by linarith) (by linarith)
  --> i : ℕ;  hi : i < Snx s;  i0 : Sx s i ≤ x;  i1 : x ≤ Sx s (i + 1)
  obtain ⟨j, hj, j0, j1⟩ := find_cell (f := Sz s) (x := z) nz (by linarith) (by linarith)
  --> j : ℕ;  hj : j < Snz s;  j0 : Sz s j ≤ z;  j1 : z ≤ Sz s (j + 1)
  rcases cells i hi j hj with ⟨ht, ⟨gR, gs⟩, Z, nu, mu, kap, v, hp, hq, act, a0, a1, b0, b1⟩ | ⟨p, f⟩
  --> ht : Scell s i j < nT;  gR : GR (TD (Scell s i j)) = GR (sg s)
  --> gs : ∀ a < 2, AZ (Ga (TD (Scell s i j)) a) = AZ (Ga (sg s) a) ∧ Anu (Ga (TD (Scell s i j)) a) = Anu (Ga (sg s) a) ∧ Gc (TD (Scell s i j)) a = Gc (sg s) a
  --> Z : AZ (tH (Scell s i j)) = 1;  nu : Anu (tH (Scell s i j)) = snu s;  mu : Tmu (Scell s i j) = Smu s
  --> kap : skap s ≤ tkap (Scell s i j);  v : Sv s ≤ Tv (Scell s i j) - 10 * tkap (Scell s i j)
  --> hp : Sp s i j < Tnx (Scell s i j);  hq : Sq s i j < Tnz (Scell s i j)
  --> act : Tact (Scell s i j) (Sp s i j) (Sq s i j) = 1;  a0 : Tx (Scell s i j) (Sp s i j) ≤ Sx s i
  --> a1 : Sx s (i + 1) ≤ Tx (Scell s i j) (Sp s i j + 1);  b0 : Tz (Scell s i j) (Sq s i j) ≤ Sz s j
  --> b1 : Sz s (j + 1) ≤ Tz (Scell s i j) (Sq s i j + 1)
  · have gze : ∀ a, gz (TD (Scell s i j)) a = gz (sg s) a := fun a => by simp [gz, gR]
    obtain ⟨c, o, r⟩ := tile_ob F.A F.G F.T ht hp hq act (a0.trans i0) (i1.trans a1) (b0.trans j0) (j1.trans b1) (by simpa only [gze] using hn) P
    --> c : ℝ
    --> o : OB (fun u => tq (TD (Scell s i j)) P u - Wq (AZ (tH (Scell s i j))) (Anu (tH (Scell s i j))) (P + xz x z) u) (tkap (Scell s i j)) c
    --> r : Tv (Scell s i j) + 2 * c ≤ grep (Tmu (Scell s i j)) (TD (Scell s i j)) (AZ (tH (Scell s i j))) (Anu (tH (Scell s i j))) x z
    refine ⟨_, c, kap, o.mono (fun u _ => le_of_eq ?_) le_rfl, ?_⟩
    --> u : Space → ℝ;  x✝ : Test u
    --> ⊢ tq (TD (Scell s i j)) P u - Wq (AZ (tH (Scell s i j))) (Anu (tH (Scell s i j))) (P + xz x z) u = …
    · simp only [tq, sum_range_succ, sum_range_zero, gze, gs 0 two_pos, gs 1 one_lt_two, Z, nu]
    --> ⊢ Sv s + 10 * tkap (Scell s i j) + 2 * c ≤ grep (Smu s) (sg s) 1 (snu s) x z
    · simp only [grep, sum_range_succ, sum_range_zero, gze, gs 0 two_pos, gs 1 one_lt_two, Z, nu, mu] at r ⊢
      --> r : Tv (Scell s i j) + 2 * c ≤ 0 + AZ (Ga (sg s) 0) * 1 * (erfc (lam (Smu s) (Anu (Ga (sg s) 0)) (snu s) * √(x ^ 2 + (z - gz (sg s) 0) ^ 2)) / √(x ^ 2 + (z - gz (sg s) 0) ^ 2)) + AZ (Ga (sg s) 1) * 1 * (erfc (lam (Smu s) (Anu (Ga (sg s) 1)) (snu s) * √(x ^ 2 + (z - gz (sg s) 1) ^ 2)) / √(x ^ 2 + (z - gz (sg s) 1) ^ 2))
      --> ⊢ … ≤ 0 + AZ (Ga (sg s) 0) * 1 * (erfc (lam (Smu s) (Anu (Ga (sg s) 0)) (snu s) * √(x ^ 2 + (z - gz (sg s) 0) ^ 2)) / √(x ^ 2 + (z - gz (sg s) 0) ^ 2)) + AZ (Ga (sg s) 1) * 1 * (erfc (lam (Smu s) (Anu (Ga (sg s) 1)) (snu s) * √(x ^ 2 + (z - gz (sg s) 1) ^ 2)) / √(x ^ 2 + (z - gz (sg s) 1) ^ 2))
      linarith
  --> p : 0 ≤ Sx s i;  f : Sd s ^ 2 ≤ Sx s i ^ 2 + max 0 (max (-Sz s (j + 1)) (Sz s j - GR (sg s))) ^ 2
  · refine absurd (le_sqrt_of_sq_le (f.trans ?_)) hw.not_ge
    --> ⊢ Sx s i ^ 2 + max 0 (max (-Sz s (j + 1)) (Sz s j - GR (sg s))) ^ 2 ≤ x ^ 2 + (z - w) ^ 2
    rw [← sq_abs (z - w)]
    --> ⊢ Sx s i ^ 2 + max 0 (max (-Sz s (j + 1)) (Sz s j - GR (sg s))) ^ 2 ≤ x ^ 2 + |z - w| ^ 2
    refine add_le_add (pow_le_pow_left₀ p i0 2) (pow_le_pow_left₀ (le_max_left _ _) (max_le (abs_nonneg _) (max_le ?_ ?_)) 2) <;> linarith [le_abs_self (z - w), neg_abs_le (z - w)]
omit F in
def rpl (μ a b d : ℝ) : ℝ := erfc (lam μ a b * d) / d
omit F in
lemma rpl_nonneg (μ a b) {d : ℝ} (h : 0 ≤ d) : 0 ≤ rpl μ a b d := div_nonneg (erfc_nonneg _) h
omit F in
def Cert (B L H : Space) (E : ℝ) : Prop := ∃ (μ a b h κ t : ℝ) (c e : ℕ), (0 < a ∧ a ≤ μ ∧ c < nE ∧ Kmu (EK c) = μ) ∧ (0 < b ∧ b ≤ μ ∧ e < nE ∧ Kmu (EK e) = μ) ∧ (0 < h ∧ h ≤ μ) ∧ omegaok c e (dist L B) ∧
  OB (fun u => oform c B u + oform e L u - Wq 5 a B u - Wq 3 b L u - Wq 1 h H u) κ t ∧
  E + 10 * κ + 2 * t + constE μ a b h ≤ Ec c + Ec e + 15 * rpl μ a b (dist L B) + 5 * rpl μ a h (dist H B) + 3 * rpl μ b h (dist H L)
lemma side_ok {s a : ℕ} (hs : s < nS + 2) (ha : a < 2) : 0 < sN s a ∧ sN s a ≤ Smu s ∧ Gc (sg s) a < nE ∧ Kmu (EK (Gc (sg s) a)) = Smu s :=
  ⟨(F.ab (sg_lt F hs) ha).nu, ((F.C0 s hs).2.2.2 a ha).1, ((F.G _ (sg_lt F hs)).1 a ha).2.1, ((F.C0 s hs).2.2.2 a ha).2⟩
lemma slice_cert {s : ℕ} (hs : s < nS) {x z : ℝ} (hx : 0 ≤ x) (h0 : 0 < x ^ 2 + (z - 0) ^ 2) (h1 : 0 < x ^ 2 + (z - sR s) ^ 2) : Cert (zp 0 0) (zp 0 (sR s)) (0 + xz x z) (sE s) := by
  have hs' : s < nS + 2 := by omega
  obtain ⟨κ, c, -, o, v⟩ := slice_ob F hs' 0 (z := z) hx (fun a ha => by interval_cases a; /-> a : ℕ;  ha : 0 < 2  ⊢ 0 < x ^ 2 + (z - gz (sg s) 0) ^ 2 -/ exacts [h0, h1])
  --> κ c : ℝ;  o : OB (fun u => tq (sg s) 0 u - Wq 1 (snu s) (0 + xz x z) u) κ c
  --> v : Sv s + 10 * κ + 2 * c ≤ grep (Smu s) (sg s) 1 (snu s) x z
  obtain ⟨R0, Z0, Z1, om⟩ := F.C1 s hs
  --> R0 : 0 < sR s;  Z0 : AZ (Ga (sg s) 0) = 5;  Z1 : AZ (Ga (sg s) 1) = 3
  --> om : omegaok (Gc (sg s) 0) (Gc (sg s) 1) (sR s)
  have g0 : gz (sg s) 0 = 0 := rfl
  have g1 : gz (sg s) 1 = sR s := rfl
  have d : dist (zp 0 (sR s)) (zp 0 0) = sR s := by rw [dist_zp, sub_zero, abs_of_pos R0]
  refine ⟨_, _, _, _, κ, c, _, _, side_ok F hs' two_pos, side_ok F hs' one_lt_two, ⟨snu_pos F hs', (F.C0 s hs').2.2.1⟩, by rwa [d], o.mono (fun u _ => ?_) le_rfl, ?_⟩
  --> u : Space → ℝ;  x✝ : Test u
  --> ⊢ tq (sg s) 0 u - Wq 1 (snu s) (0 + xz x z) u ≤ oform (Gc (sg s) 0) (zp 0 0) u + oform (Gc (sg s) 1) (zp 0 (sR s)) u - Wq 5 (sN s 0) (zp 0 0) u - Wq 3 (sN s 1) (zp 0 (sR s)) u - Wq 1 (snu s) (0 + xz x z) u
  · simp only [tq, sum_range_succ, sum_range_zero, g0, g1, Z0, Z1, sN]; /-> ⊢ 0 + (oform (Gc (sg s) 0) (zp 0 0) u - Wq 5 (Anu (Ga (sg s) 0)) (zp 0 0) u) + (oform (Gc (sg s) 1) (zp 0 (sR s)) u - Wq 3 (Anu (Ga (sg s) 1)) (zp 0 (sR s)) u) - Wq 1 (snu s) (0 + xz x z) u ≤ … - Wq 5 (Anu (Ga (sg s) 0)) (zp 0 0) u - Wq 3 (Anu (Ga (sg s) 1)) (zp 0 (sR s)) u - Wq 1 (snu s) (0 + xz x z) u -/ linarith
  --> ⊢ sE s + 10 * κ + 2 * c + constE (Smu s) (sN s 0) (sN s 1) (snu s) ≤ Ec (Gc (sg s) 0) + Ec (Gc (sg s) 1) + 15 * rpl (Smu s) (sN s 0) (sN s 1) (dist (zp 0 (sR s)) (zp 0 0)) + 5 * rpl (Smu s) (sN s 0) (snu s) (dist (0 + xz x z) (zp 0 0)) + 3 * rpl (Smu s) (sN s 1) (snu s) (dist (0 + xz x z) (zp 0 (sR s)))
  · simp only [grep, sum_range_succ, sum_range_zero, g0, g1, Z0, Z1, sN, sE, d, dist_xz, rpl] at v ⊢; /-> v : Sv s + 10 * κ + 2 * c ≤ 0 + 5 * 1 * (erfc (lam (Smu s) (Anu (Ga (sg s) 0)) (snu s) * √(x ^ 2 + (z - 0) ^ 2)) / √(x ^ 2 + (z - 0) ^ 2)) + 3 * 1 * (erfc (lam (Smu s) (Anu (Ga (sg s) 1)) (snu s) * √(x ^ 2 + (z - sR s) ^ 2)) / √(x ^ 2 + (z - sR s) ^ 2))  ⊢ (long) -/ linarith
lemma end_ob {s e : ℕ} (hs : s < nS + 2) (he : e < nS + 2) {Z Y R x z v w : ℝ} (S : Numerics.single s Z) (E : Numerics.single e Y) (kk : skap e = skap s) (k0 : 0 < Xk) (rD : 0 < XrD) (rH : 0 < XrH) (r2 : XrD ≤ R / 2) (gap : π / 2 < Xk * (R / 2 - XrD - XrH))
    (hx : 0 ≤ x) (h0 : 0 < x ^ 2 + (z - v) ^ 2) (d1 : R ≤ |w - v|) (d2 : R / 2 ≤ |z - w|) :
    ∃ κ t, OB (fun u => oform (Gc (sg s) 0) (zp 0 v) u + oform (Gc (sg e) 0) (zp 0 w) u - Wq Z (sN s 0) (zp 0 v) u - Wq Y (sN e 0) (zp 0 w) u - Wq 1 (snu s) (0 + xz x z) u) κ t ∧
      endval s e + 10 * κ + 2 * t ≤ Z * rpl (Smu s) (sN s 0) (snu s) (dist (0 + xz x z) (zp 0 v)) := by
  have g : ∀ {s Z}, Numerics.single s Z → ∀ a, gz (sg s) a = 0 := fun h a => by unfold gz; split_ifs; /-> h : single s✝ Z✝;  a : ℕ;  h✝ : a = 0  ⊢ 0 = 0 -/ exacts [rfl, h.1]
  obtain ⟨κ, c, k, o, val⟩ := slice_ob F hs (zp 0 v) (z := z - v) hx (fun a _ => by rwa [g S, sub_zero])
  --> κ c : ℝ;  k : skap s ≤ κ
  --> o : OB (fun u => tq (sg s) (zp 0 v) u - Wq 1 (snu s) (zp 0 v + xz x (z - v)) u) κ c
  --> val : Sv s + 10 * κ + 2 * c ≤ grep (Smu s) (sg s) 1 (snu s) x (z - v)
  rw [zp_xz] at o
  --> o : OB (fun u => tq (sg s) (zp 0 v) u - Wq 1 (snu s) (0 + xz x z) u) κ c
  obtain ⟨d, p, val'⟩ := iso_ob F (F.C0 e he).2.1.1 (zp 0 w)
  --> d : ℝ;  p : OB (tq (TD (StD e)) (zp 0 w)) (tkap (StD e)) d;  val' : Tv (StD e) + 2 * d ≤ 0
  have L : ∀ {s Z P U}, s < nS + 2 → Numerics.single s Z → Metric.closedBall P XrD ⊆ U → Loc (tq (sg s) P) U (errG (sg s) XrD) := fun {s Z P U} hs S h =>
    loc_G F (sg_lt F hs) (F.C0 s hs).2.1.2.2.2.2.2.1 rD fun w a b => by rwa [le_antisymm (b.trans_eq S.1) a, zp_zero]
  have := OB.glue (U := Metric.closedBall (zp 0 v) XrD ∪ Metric.closedBall (0 + xz x z) XrH) o (p.mono (fun _ _ => le_rfl) (kk.trans_le k)) ((L hs S Set.subset_union_left).add (loc_W zero_le_one (snu_pos F hs) rH Set.subset_union_right)) (L he E subset_rfl) ⟨_, .inl (Metric.mem_closedBall_self rD.le)⟩ k0 gap (by
    --> ⊢ ∀ x_1 ∈ Metric.closedBall (zp 0 v) XrD ∪ Metric.closedBall (0 + xz x z) XrH, ∀ y ∈ Metric.closedBall (zp 0 w) XrD, R / 2 - XrD - XrH ≤ dist y x_1
    rintro a (ha | ha) b hb <;> have := ball_sep ha hb
    --> a : Space;  ha : a ∈ Metric.closedBall (zp 0 v) XrD;  b : Space
    --> hb : b ∈ Metric.closedBall (zp 0 w) XrD;  this : dist (zp 0 w) (zp 0 v) - XrD - XrD ≤ dist b a
    --> ⊢ R / 2 - XrD - XrH ≤ dist b a
    · rw [dist_zp] at this; /-> this : |w - v| - XrD - XrD ≤ dist b a -/ linarith
    --> a : Space;  ha : a ∈ Metric.closedBall (0 + xz x z) XrH;  b : Space
    --> hb : b ∈ Metric.closedBall (zp 0 w) XrD;  this : dist (zp 0 w) (0 + xz x z) - XrH - XrD ≤ dist b a
    --> ⊢ R / 2 - XrD - XrH ≤ dist b a
    · rw [dist_comm, dist_xz] at this
      --> this : √(x ^ 2 + (z - w) ^ 2) - XrH - XrD ≤ dist b a
      linarith [abs_le_sqrt (x := z - w) (y := x ^ 2 + (z - w) ^ 2) (by nlinarith [sq_nonneg x])])
  --> this : OB (fun u => tq (sg s) (zp 0 v) u - Wq 1 (snu s) (0 + xz x z) u + tq (TD (StD e)) (zp 0 w) u) (κ + Xk ^ 2 * (1 / 2 + (errG (sg s) XrD + errW 1 (snu s) XrH) + errG (sg e) XrD)) (c + d)
  refine ⟨_, _, this.mono (fun u _ => ?_) le_rfl, ?_⟩
  --> u : Space → ℝ;  x✝ : Test u
  --> ⊢ tq (sg s) (zp 0 v) u - Wq 1 (snu s) (0 + xz x z) u + tq (TD (StD e)) (zp 0 w) u ≤ …
  · simp only [tq, show TD (StD e) = sg e from rfl, sum_range_succ, sum_range_zero, g S, g E, zp_zp, add_zero, S.2.1, S.2.2.1, E.2.1, E.2.2.1, oform_zero S.2.2.2, oform_zero E.2.2.2, Wq_zero, sN]; /-> ⊢ 0 + (oform (Gc (sg s) 0) (zp 0 v) u - Wq Z (Anu (Ga (sg s) 0)) (zp 0 v) u) + (0 - 0) - Wq 1 (snu s) (0 + xz x z) u + (0 + (oform (Gc (sg e) 0) (zp 0 w) u - Wq Y (Anu (Ga (sg e) 0)) (zp 0 w) u) + (0 - 0)) ≤ … - Wq Z (Anu (Ga (sg s) 0)) (zp 0 v) u - Wq Y (Anu (Ga (sg e) 0)) (zp 0 w) u - Wq 1 (snu s) (0 + xz x z) u -/ linarith
  --> ⊢ endval s e + 10 * (κ + Xk ^ 2 * (1 / 2 + (errG (sg s) XrD + errW 1 (snu s) XrH) + errG (sg e) XrD)) + 2 * (c + d) ≤ …
  · simp only [grep, sum_range_succ, sum_range_zero, g S, S.2.1, S.2.2.1, sub_zero, endval, rpl, dist_xz, sN] at val ⊢; linarith
lemma end_cert {R x z : ℝ} (hR : sR (nS - 1) ≤ R) (hx : 0 ≤ x) (h0 : 0 < x ^ 2 + (z - 0) ^ 2) (h1 : 0 < x ^ 2 + (z - R) ^ 2) : Cert (zp 0 0) (zp 0 R) (0 + xz x z) target := by
  obtain ⟨S, E, mu, nu, kk, om, k0, rD, rH, r2, gap, val⟩ := F.C3
  --> S : single nS 5;  E : single (nS + 1) 3;  mu : Smu (nS + 1) = Smu nS;  nu : snu (nS + 1) = snu nS
  --> kk : skap (nS + 1) = skap nS;  om : omegaok (Gc (sg nS) 0) (Gc (sg (nS + 1)) 0) (sR (nS - 1))
  --> k0 : 0 < Xk;  rD : 0 < XrD;  rH : 0 < XrH;  r2 : XrD ≤ sR (nS - 1) / 2
  --> gap : π / 2 < Xk * (sR (nS - 1) / 2 - XrD - XrH)
  --> val : target ≤ min (endval nS (nS + 1)) (endval (nS + 1) nS) + Ec (Gc (sg nS) 0) + Ec (Gc (sg (nS + 1)) 0) - constE (Smu nS) (sN nS 0) (sN (nS + 1) 0) (snu nS)
  have hs : nS < nS + 2 := by omega
  have he : nS + 1 < nS + 2 := by omega
  have R0 : 0 ≤ sR (nS - 1) := by linarith
  have A := side_ok F hs two_pos
  --> A : 0 < sN nS 0 ∧ sN nS 0 ≤ Smu nS ∧ Gc (sg nS) 0 < nE ∧ Kmu (EK (Gc (sg nS) 0)) = Smu nS
  have B := side_ok F he two_pos
  --> B : 0 < sN (nS + 1) 0 ∧ sN (nS + 1) 0 ≤ Smu (nS + 1) ∧ Gc (sg (nS + 1)) 0 < nE ∧ Kmu (EK (Gc (sg (nS + 1)) 0)) = Smu (nS + 1)
  rw [mu] at B
  --> B : 0 < sN (nS + 1) 0 ∧ sN (nS + 1) 0 ≤ Smu nS ∧ Gc (sg (nS + 1)) 0 < nE ∧ Kmu (EK (Gc (sg (nS + 1)) 0)) = Smu nS
  have om' : omegaok (Gc (sg nS) 0) (Gc (sg (nS + 1)) 0) (dist (zp 0 R) (zp 0 0)) := by
    obtain ⟨-, a, b, -⟩ := (F.E _ A.2.2.1).1
    --> a : 0 ≤ Eb (Gc (sg nS) 0);  b : 0 ≤ Ebe (Gc (sg nS) 0)
    obtain ⟨-, c, d, -⟩ := (F.E _ B.2.2.1).1
    --> c : 0 ≤ Eb (Gc (sg (nS + 1)) 0);  d : 0 ≤ Ebe (Gc (sg (nS + 1)) 0)
    rw [dist_zp, sub_zero, abs_of_nonneg (R0.trans hR)]
    --> ⊢ omegaok (Gc (sg nS) 0) (Gc (sg (nS + 1)) 0) R
    exact ⟨om.1, om.2.trans (by gcongr)⟩
  have n := fun a b (x y : Space) => rpl_nonneg (Smu nS) a b (dist_nonneg (x := x) (y := y))
  --> n : ∀ (a b : ℝ) (x y : Space), 0 ≤ rpl (Smu nS) a b (dist x y)
  have n0 := n (sN nS 0) (sN (nS + 1) 0) (zp 0 R) (zp 0 0)
  --> n0 : 0 ≤ rpl (Smu nS) (sN nS 0) (sN (nS + 1) 0) (dist (zp 0 R) (zp 0 0))
  rcases le_total z (R / 2) with h | h
  --> h : z ≤ R / 2
  · obtain ⟨κ, t, o, v⟩ := end_ob F (w := R) hs he S E kk k0 rD rH r2 gap hx h0 (by linarith [le_abs_self (R - 0)]) (by linarith [neg_abs_le (z - R)])
    --> κ t : ℝ
    --> o : OB (fun u => oform (Gc (sg nS) 0) (zp 0 0) u + oform (Gc (sg (nS + 1)) 0) (zp 0 R) u - Wq 5 (sN nS 0) (zp 0 0) u - Wq 3 (sN (nS + 1) 0) (zp 0 R) u - Wq 1 (snu nS) (0 + xz x z) u) κ t
    --> v : endval nS (nS + 1) + 10 * κ + 2 * t ≤ 5 * rpl (Smu nS) (sN nS 0) (snu nS) (dist (0 + xz x z) (zp 0 0))
    refine ⟨_, _, _, _, κ, t, _, _, A, B, ⟨snu_pos F hs, (F.C0 _ hs).2.2.1⟩, om', o, ?_⟩
    --> ⊢ target + 10 * κ + 2 * t + constE (Smu nS) (sN nS 0) (sN (nS + 1) 0) (snu nS) ≤ Ec (Gc (sg nS) 0) + Ec (Gc (sg (nS + 1)) 0) + 15 * rpl (Smu nS) (sN nS 0) (sN (nS + 1) 0) (dist (zp 0 R) (zp 0 0)) + 5 * rpl (Smu nS) (sN nS 0) (snu nS) (dist (0 + xz x z) (zp 0 0)) + 3 * rpl (Smu nS) (sN (nS + 1) 0) (snu nS) (dist (0 + xz x z) (zp 0 R))
    linarith [min_le_left (endval nS (nS + 1)) (endval (nS + 1) nS), n (sN (nS + 1) 0) (snu nS) (0 + xz x z) (zp 0 R)]
  --> h : R / 2 ≤ z
  · obtain ⟨κ, t, o, v⟩ := end_ob F (w := 0) he hs E S kk.symm k0 rD rH r2 gap hx h1 (by linarith [neg_abs_le (0 - R)]) (by linarith [le_abs_self (z - 0)])
    --> κ t : ℝ
    --> o : OB (fun u => oform (Gc (sg (nS + 1)) 0) (zp 0 R) u + oform (Gc (sg nS) 0) (zp 0 0) u - Wq 3 (sN (nS + 1) 0) (zp 0 R) u - Wq 5 (sN nS 0) (zp 0 0) u - Wq 1 (snu (nS + 1)) (0 + xz x z) u) κ t
    --> v : endval (nS + 1) nS + 10 * κ + 2 * t ≤ 3 * rpl (Smu (nS + 1)) (sN (nS + 1) 0) (snu (nS + 1)) (dist (0 + xz x z) (zp 0 R))
    rw [nu] at o; rw [nu, mu] at v
    --> o : OB (fun u => … - Wq 1 (snu nS) (0 + xz x z) u) κ t
    --> v : endval (nS + 1) nS + 10 * κ + 2 * t ≤ 3 * rpl (Smu nS) (sN (nS + 1) 0) (snu nS) (dist (0 + xz x z) (zp 0 R))
    refine ⟨_, _, _, _, κ, t, _, _, A, B, ⟨snu_pos F hs, (F.C0 _ hs).2.2.1⟩, om', o.mono (fun u _ => by linarith) le_rfl, ?_⟩
    --> ⊢ target + 10 * κ + 2 * t + constE (Smu nS) (sN nS 0) (sN (nS + 1) 0) (snu nS) ≤ Ec (Gc (sg nS) 0) + Ec (Gc (sg (nS + 1)) 0) + 15 * rpl (Smu nS) (sN nS 0) (sN (nS + 1) 0) (dist (zp 0 R) (zp 0 0)) + 5 * rpl (Smu nS) (sN nS 0) (snu nS) (dist (0 + xz x z) (zp 0 0)) + 3 * rpl (Smu nS) (sN (nS + 1) 0) (snu nS) (dist (0 + xz x z) (zp 0 R))
    linarith [min_le_right (endval nS (nS + 1)) (endval (nS + 1) nS), n (sN nS 0) (snu nS) (0 + xz x z) (zp 0 0)]
end LB
end
end

-- Module LMany
section
noncomputable section
namespace LB
open QM Numerics Real Finset MeasureTheory
def Mol (B L H : Space) : Particles 10 := molecule 10 5 [(5, B), (3, L), (1, H)]
lemma mol_energy (B L H : Space) {ψ : Config 10 → ℝ} (h : Test ψ) : (Mol B L H).energy ψ = ∑ i, (∫ x, gradSqOf i ψ x) / 2 + ∫ x, (Mol B L H).potential x * ψ x ^ 2 := by
  rw [energy_eq (by simp only [Mol, molecule]; fun_prop) (by fun_prop)]; /-> ⊢ ∑ i, (∫ (x : Config 10), gradSqOf i ψ x) / (2 * (Mol B L H).mass i) + … = ∑ i, (∫ (x : Config 10), gradSqOf i ψ x) / 2 + ∫ (x : Fin 10 → Space), (Mol B L H).potential x * ψ x ^ 2 -/ simp only [Mol, molecule, mul_one]
lemma ons {μ a b h : ℝ} (a0 : 0 < a) (a1 : a ≤ μ) (b0 : 0 < b) (b1 : b ≤ μ) (h0 : 0 < h) (h1 : h ≤ μ) {B L H : Space} (n1 : L ≠ B) (n2 : H ≠ B) (n3 : H ≠ L) (x : Config 10) :
    ∑ i, ∑ j ∈ Iio i, UU μ (x i) (x j) + ∑ i, -(Wt 5 a B (x i) + Wt 3 b L (x i) + Wt 1 h H (x i)) + (15 * rpl μ a b (dist L B) + 5 * rpl μ a h (dist H B) + 3 * rpl μ b h (dist H L) - constE μ a b h) ≤ (Mol B L H).potential x := by
  have m0 : 0 < μ := a0.trans_le a1
  have K := posKernel_cloud_coulomb (X := Space × {ν : ℝ // 0 < ν ∧ ν ≤ μ}) Prod.fst (s := fun p => 1 / p.2.1 ^ 2 - 1 / μ ^ 2 / 2) fun p => by
    --> p : Space × { ν // 0 < ν ∧ ν ≤ μ }  ⊢ 0 < 1 / ↑p.2 ^ 2 - 1 / μ ^ 2 / 2
    have : 1 / μ ^ 2 ≤ 1 / p.2.1 ^ 2 := one_div_le_one_div_of_le (pow_pos p.2.2.1 2) (pow_le_pow_left₀ p.2.2.1.le p.2.2.2 2)
    have : 0 < 1 / μ ^ 2 := by positivity
    linarith
  --> K : PosKernel fun x y => softCoulomb (1 / √(1 / ↑x.2 ^ 2 - 1 / μ ^ 2 / 2 + (1 / ↑y.2 ^ 2 - 1 / μ ^ 2 / 2))) ‖x.1 - y.1‖
  have O := K.onsager (fun i => (x i, ⟨μ, m0, le_rfl⟩)) univ ![5, 3, 1] ![(B, ⟨a, a0, a1⟩), (L, ⟨b, b0, b1⟩), (H, ⟨h, h0, h1⟩)]
  have l1 : ∀ u v : ℝ, 1 / √(1 / u ^ 2 - 1 / μ ^ 2 / 2 + (1 / v ^ 2 - 1 / μ ^ 2 / 2)) = lam μ u v := fun u v => by unfold lam; congr 2; /-> u v : ℝ  ⊢ 1 / u ^ 2 - 1 / μ ^ 2 / 2 + (1 / v ^ 2 - 1 / μ ^ 2 / 2) = 1 / u ^ 2 + 1 / v ^ 2 - 1 / μ ^ 2 -/ ring
  have l2 : ∀ v, 0 < v → lam μ μ v = v := fun v hv => by rw [lam, add_sub_cancel_left, one_div, one_div, sqrt_inv, sqrt_sq hv.le, inv_inv]
  have l3 : ∀ u v, lam μ u v = lam μ v u := fun u v => by rw [lam, lam, add_comm]
  have r : ∀ u v, ∀ {X Y : Space}, X ≠ Y → rpl μ u v (dist X Y) = 1 / ‖Y - X‖ - softCoulomb (lam μ u v) ‖Y - X‖ := fun u v X Y n => by
    --> u v : ℝ;  X Y : Space;  n : X ≠ Y
    --> ⊢ rpl μ u v (dist X Y) = 1 / ‖Y - X‖ - softCoulomb (lam μ u v) ‖Y - X‖
    rw [short_eq _ (norm_sub_pos_iff.2 n.symm).ne', rpl, dist_comm, dist_eq_norm]
  simp only [l1] at O
  simp only [Fin.sum_univ_three, Matrix.cons_val, l2 _ m0, l2 _ a0, l2 _ b0, l2 _ h0, sub_self, norm_zero, softCoulomb_zero, l3 b a, l3 h a, l3 h b, norm_sub_rev L B, norm_sub_rev H B, norm_sub_rev H L, sum_sub_distrib, sum_add_distrib, ← mul_sum, sum_const, card_univ, Fintype.card_fin, nsmul_eq_mul, Nat.cast_ofNat] at O
  rw [r _ _ n1, r _ _ n2, r _ _ n3]
  --> ⊢ … + (15 * (1 / ‖B - L‖ - softCoulomb (lam μ a b) ‖B - L‖) + 5 * (1 / ‖B - H‖ - softCoulomb (lam μ a h) ‖B - H‖) + 3 * (1 / ‖L - H‖ - softCoulomb (lam μ b h) ‖L - H‖) - constE μ a b h) ≤ (Mol B L H).potential x
  simp only [Mol, molecule, coulomb, nuclearRepulsion, List.map_cons, List.map_nil, List.sum_cons, List.sum_nil, UU, Wt, constE, selfE, div_eq_mul_inv, one_mul, sum_sub_distrib, sum_add_distrib, sum_neg_distrib, ← mul_sum] at O ⊢
  linarith only [O]
lemma om_add {c e : ℕ} (C : eebasic c) (E : eebasic e) {B L : Space} (h : omegaok c e (dist L B)) (x y : Space) : om c B x y + om e L x y ≤ 1 := by
  obtain ⟨-, c1, c2, -⟩ := C; obtain ⟨-, e1, e2, -⟩ := E
  --> c1 : 0 ≤ Eb c;  c2 : 0 ≤ Ebe c;  e1 : 0 ≤ Eb e;  e2 : 0 ≤ Ebe e
  have t : 2 * dist L B ≤ ‖(x - B) + (y - B)‖ + ‖(x - L) + (y - L)‖ := by
    refine le_trans (le_of_eq ?_) (norm_sub_le _ _)
    --> ⊢ 2 * dist L B = ‖x - B + (y - B) - (x - L + (y - L))‖
    rw [show (x - B) + (y - B) - ((x - L) + (y - L)) = (2 : ℝ) • (L - B) by module, norm_smul, dist_eq_norm]; /-> ⊢ 2 * ‖L - B‖ = ‖2‖ * ‖L - B‖ -/ simp
  unfold om
  --> ⊢ 1 / (1 + Eb c * rexp (Ebe c / 4 * ‖x - B + (y - B)‖ ^ 2)) + 1 / (1 + Eb e * rexp (Ebe e / 4 * ‖x - L + (y - L)‖ ^ 2)) ≤ 1
  generalize ‖(x - B) + (y - B)‖ = u at *; generalize ‖(x - L) + (y - L)‖ = v at *
  --> u v : ℝ;  t : 2 * dist L B ≤ u + v
  --> ⊢ 1 / (1 + Eb c * rexp (Ebe c / 4 * u ^ 2)) + 1 / (1 + Eb e * rexp (Ebe e / 4 * v ^ 2)) ≤ 1
  have t2 := pow_le_pow_left₀ (by positivity) t 2
  --> t2 : (2 * dist L B) ^ 2 ≤ (u + v) ^ 2
  have k : 1 ≤ Eb c * Eb e * exp (Ebe c / 4 * u ^ 2 + Ebe e / 4 * v ^ 2) := h.2.trans (mul_le_mul_of_nonneg_left (exp_le_exp.2 (by
    --> ⊢ Ebe c * Ebe e / (Ebe c + Ebe e) * dist L B ^ 2 ≤ Ebe c / 4 * u ^ 2 + Ebe e / 4 * v ^ 2
    rw [div_mul_eq_mul_div, div_le_iff₀ h.1]
    --> ⊢ Ebe c * Ebe e * dist L B ^ 2 ≤ (Ebe c / 4 * u ^ 2 + Ebe e / 4 * v ^ 2) * (Ebe c + Ebe e)
    linarith [sq_nonneg (Ebe c * u - Ebe e * v), mul_le_mul_of_nonneg_left t2 (mul_nonneg c2 e2)])) (by positivity))
  rw [exp_add] at k
  --> k : 1 ≤ Eb c * Eb e * (rexp (Ebe c / 4 * u ^ 2) * rexp (Ebe e / 4 * v ^ 2))
  rw [div_add_div _ _ (by positivity) (by positivity), div_le_one (by positivity)]; /-> ⊢ 1 * … + (1 + Eb c * rexp (Ebe c / 4 * u ^ 2)) * 1 ≤ (1 + Eb c * rexp (Ebe c / 4 * u ^ 2)) * (1 + Eb e * rexp (Ebe e / 4 * v ^ 2)) -/ linarith
lemma one_body {c e : ℕ} (C : eebasic c) (E : eebasic e) {B L H : Space} {a b h κ t : ℝ} (O : OB (fun u => oform c B u + oform e L u - Wq 5 a B u - Wq 3 b L u - Wq 1 h H u) κ t) {ψ : Config 10 → ℝ} (hψ : Test ψ) (hP : Pauli 5 ψ) (h1 : ∫ x, ψ x ^ 2 = 1) :
    -10 * κ - 2 * t - ∑ p ∈ range (En c), ∑ q ∈ range (En c), Eo c p q * gam ψ (Eorb c B p) (Eorb c B q) - ∑ p ∈ range (En e), ∑ q ∈ range (En e), Eo e p q * gam ψ (Eorb e L p) (Eorb e L q) ≤ ∑ i, ((∫ x, gradSqOf i ψ x) / 2 + ∫ x, -(Wt 5 a B (x i) + Wt 3 b L (x i) + Wt 1 h H (x i)) * ψ x ^ 2) := by
  classical
  obtain ⟨ι, _, m, R, tr, O⟩ := O
  --> ι : Type;  w✝ : Fintype ι;  m : ι → Space → ℝ;  R : ∀ (i : ι), Rapid (m i)
  --> tr : ∑ i, ip (m i) (m i) ≤ t
  --> O : ∀ (u : Space → ℝ), Test u → 0 ≤ (fun u => TT u + κ * ip u u + … u) u + ∑ i, ip (m i) u ^ 2
  have w1 := weight_Wt 5 a B; have w2 := weight_Wt 3 b L; have w3 := weight_Wt 1 h H
  --> w1 : Weight (Wt 5 a B);  w2 : Weight (Wt 3 b L);  w3 : Weight (Wt 1 h H)
  let M : Fin (En c) ⊕ Fin (En e) ⊕ ι → Fin (En c) ⊕ Fin (En e) ⊕ ι → ℝ := Matrix.fromBlocks (Matrix.of fun p q => Eo c p q) 0 0 (Matrix.fromBlocks (Matrix.of fun p q => Eo e p q) 0 0 1)
  let f : Fin (En c) ⊕ Fin (En e) ⊕ ι → Space → ℝ := Sum.elim (fun p => Eorb c B p) (Sum.elim (fun p => Eorb e L p) m)
  have ex : ∀ F : (Space → ℝ) → (Space → ℝ) → ℝ, ∑ i, ∑ j, M i j * F (f i) (f j) = ∑ p ∈ range (En c), ∑ q ∈ range (En c), Eo c p q * F (Eorb c B p) (Eorb c B q) + (∑ p ∈ range (En e), ∑ q ∈ range (En e), Eo e p q * F (Eorb e L p) (Eorb e L q) + ∑ i, F (m i) (m i)) := fun F => by
    --> F : (Space → ℝ) → (Space → ℝ) → ℝ
    --> ⊢ ∑ i, ∑ j, M i j * F (f i) (f j) = ∑ p ∈ range (En c), ∑ q ∈ range (En c), Eo c p q * F (Eorb c B p) (Eorb c B q) + (∑ p ∈ range (En e), ∑ q ∈ range (En e), Eo e p q * F (Eorb e L p) (Eorb e L q) + ∑ i, F (m i) (m i))
    simp [M, f, Fintype.sum_sum_type, Matrix.one_apply, sum_range]
  have S := fun s => lift_spin (t := univ) (M := M) (f := f) (e := -κ) (up := 5) (v := fun x => -(Wt 5 a B x + Wt 3 b L x + Wt 1 h H x)) s (by norm_num) hψ (by fun_prop)
    (by rintro (p | p | p) -; exacts [eorb_rapid C B p.2, eorb_rapid E L p.2, R p]) fun u hu => by
      --> s : ℕ;  u : Space → ℝ;  hu : Test u
      --> ⊢ -κ * ∫ (y : Space), u y ^ 2 ≤ form₁ (fun x => -(Wt 5 a B x + Wt 3 b L x + Wt 1 h H x)) u u + ∑ a, ∑ b, M a b * ((∫ (y : Space), f a y * u y) * ∫ (y : Space), f b y * u y)
      have r2 : Rapid fun x => u x * u x := by fun_prop
      have I : ∀ Z ν c, HI (fun x => Wt Z ν c x * (u x * u x)) (Wq Z ν c u) := fun Z ν c => ⟨((weight_Wt Z ν c).mul_rapid r2).integrable, rfl⟩
      have J : HI (fun x => -(Wt 5 a B x + Wt 3 b L x + Wt 1 h H x) * u x ^ 2) _ := ((((I 5 a B).add (I 3 b L)).add (I 1 h H)).mul (-1)).cg (fun x => by ring) rfl
      --> J : HI (fun x => -(Wt 5 a B x + Wt 3 b L x + Wt 1 h H x) * u x ^ 2) (-1 * (Wq 5 a B u + Wq 3 b L u + Wq 1 h H u))
      have o : ∀ c P, ∑ p ∈ range (En c), ∑ q ∈ range (En c), Eo c p q * ((∫ y, Eorb c P p y * u y) * ∫ y, Eorb c P q y * u y) = oform c P u := fun c P => sum_congr rfl fun _ _ => sum_congr rfl fun _ _ => by simp only [ip]; ring
      rw [ex fun f g => (∫ y, f y * u y) * ∫ y, g y * u y, o, o, form₁_self (by fun_prop) (by fun_prop), J.2]
      --> ⊢ -κ * ∫ (y : Space), u y ^ 2 ≤ (∫ (x : Space), gradSq u x) / 2 + -1 * (Wq 5 a B u + Wq 3 b L u + Wq 1 h H u) + (oform c B u + (oform e L u + ∑ i, (∫ (y : Space), m i y * u y) * ∫ (y : Space), m i y * u y))
      have := O u hu
      --> this : 0 ≤ (fun u => TT u + κ * ip u u + (fun u => oform c B u + oform e L u - Wq 5 a B u - Wq 3 b L u - Wq 1 h H u) u) u + ∑ i, ip (m i) u ^ 2
      simp only [TT, ip, ← sq] at this ⊢; /-> this : 0 ≤ ((∫ (x : Space), gradSq u x) / 2 + κ * ∫ (x : Space), u x ^ 2) + (… - Wq 1 h H u) + ∑ i, (∫ (x : Space), m i x * u x) ^ 2  ⊢ -κ * ∫ (y : Space), u y ^ 2 ≤ … + (oform c B u + (oform e L u + ∑ x, (∫ (y : Space), m x y * u y) ^ 2)) -/ linarith only [this]
  --> S : ∀ (s : ℕ), (↑(spinCount 10 5 s) * -κ * ∫ (x : Config 10), ψ x ^ 2) - ∑ a, ∑ b, M a b * spinRdm₁ 5 ψ s (f a) (f b) ≤ ∑ i with spin 5 i = s, ((∫ (x : Config 10), gradSqOf i ψ x) / 2 + ∫ (x : Config 10), -(Wt 5 a B (x i) + Wt 3 b L (x i) + Wt 1 h H (x i)) * ψ x ^ 2)
  have P : ∀ s, ∑ i, spinRdm₁ 5 ψ s (m i) (m i) ≤ t := fun s => le_trans (sum_le_sum fun i _ => by
    --> s : ℕ;  i : ι;  x✝ : i ∈ univ  ⊢ spinRdm₁ 5 ψ s (m i) (m i) ≤ ip (m i) (m i)
    have := spinRdm₁_le s hP (by fun_prop) (R i)
    --> this : spinRdm₁ 5 ψ s (m i) (m i) ≤ (∫ (y : Space), m i y ^ 2) * ∫ (x : Config 10), ψ x ^ 2
    rw [h1] at this; simpa only [ip, sq, mul_one, one_mul] using this) tr
  refine le_trans ?_ (add_spins (S 0) (S 1))
  --> ⊢ … ≤ (↑(spinCount 10 5 0) * -κ * ∫ (x : Config 10), ψ x ^ 2) - ∑ a, ∑ b, M a b * spinRdm₁ 5 ψ 0 (f a) (f b) + ((↑(spinCount 10 5 1) * -κ * ∫ (x : Config 10), ψ x ^ 2) - ∑ a, ∑ b, M a b * spinRdm₁ 5 ψ 1 (f a) (f b))
  rw [ex (spinRdm₁ 5 ψ 0), ex (spinRdm₁ 5 ψ 1), h1, show spinCount 10 5 0 = 5 from rfl, show spinCount 10 5 1 = 5 from rfl]
  simp only [gam, sum_range_succ, sum_range_zero, zero_add, mul_add, sum_add_distrib, Nat.cast_ofNat]
  linarith only [P 0, P 1]
lemma cert_energy (F : AllF) {B L H : Space} {E : ℝ} (h : Cert B L H E) (n1 : L ≠ B) (n2 : H ≠ B) (n3 : H ≠ L) : E ≤ (Mol B L H).groundEnergy := by
  obtain ⟨μ, a, b, h, κ, t, c, e, ⟨a0, a1, c0, c1⟩, ⟨b0, b1, e0, e1⟩, ⟨h0, h1⟩, w, O, v⟩ := h
  --> μ a b h κ t : ℝ;  c e : ℕ;  a0 : 0 < a;  a1 : a ≤ μ;  c0 : c < nE;  c1 : Kmu (EK c) = μ;  b0 : 0 < b
  --> b1 : b ≤ μ;  e0 : e < nE;  e1 : Kmu (EK e) = μ;  h0 : 0 < h;  h1 : h ≤ μ;  w : omegaok c e (dist L B)
  --> O : OB (fun u => oform c B u + oform e L u - Wq 5 a B u - Wq 3 b L u - Wq 1 h H u) κ t
  --> v : E + 10 * κ + 2 * t + constE μ a b h ≤ Ec c + Ec e + 15 * rpl μ a b (dist L B) + 5 * rpl μ a h (dist H B) + 3 * rpl μ b h (dist H L)
  refine (regular_molecule _ _ _).le_groundEnergy_iff_states.2 fun ψ ⟨s1, s2, hP, n⟩ => ?_
  --> ψ : (Fin 10 → Space) → ℝ;  x✝ : (molecule 10 5 [(5, B), (3, L), (1, H)]).IsState ψ
  --> s1 : ContDiff ℝ (↑⊤) ψ;  s2 : HasCompactSupport ψ
  --> hP : (molecule 10 5 [(5, B), (3, L), (1, H)]).Allowed ψ;  n : ∫ (x : Fin 10 → Space), ψ x ^ 2 = 1
  --> ⊢ E ≤ (molecule 10 5 [(5, B), (3, L), (1, H)]).energy ψ
  have hψ : Test ψ := ⟨s1, s2⟩
  obtain ⟨C1, C2, C3⟩ := F.E c c0; obtain ⟨E1, E2, E3⟩ := F.E e e0
  --> C1 : eebasic c;  C2 : eepair c;  C3 : eemain c;  E1 : eebasic e;  E2 : eepair e;  E3 : eemain e
  have x1 := ee_main C1 C2 C3 (F.K _ C1.1) B hψ hP n
  --> x1 : Ec c + ∑ p ∈ range (En c), ∑ q ∈ range (En c), Eo c p q * gam ψ (Eorb c B p) (Eorb c B q) ≤ ∑ i, ∑ j < i, ∫ (x : Config 10), UU (Kmu (EK c)) (x i) (x j) * om c B (x i) (x j) * ψ x ^ 2
  have x2 := ee_main E1 E2 E3 (F.K _ E1.1) L hψ hP n
  --> x2 : Ec e + ∑ p ∈ range (En e), ∑ q ∈ range (En e), Eo e p q * gam ψ (Eorb e L p) (Eorb e L q) ≤ ∑ i, ∑ j < i, ∫ (x : Config 10), UU (Kmu (EK e)) (x i) (x j) * om e L (x i) (x j) * ψ x ^ 2
  rw [c1] at x1; rw [e1] at x2
  --> x1 : … ≤ ∑ i, ∑ j < i, ∫ (x : Config 10), UU μ (x i) (x j) * om c B (x i) (x j) * ψ x ^ 2
  --> x2 : … ≤ ∑ i, ∑ j < i, ∫ (x : Config 10), UU μ (x i) (x j) * om e L (x i) (x j) * ψ x ^ 2
  have x3 := one_body C1 E1 O hψ hP n
  --> x3 : -10 * κ - 2 * t - ∑ p ∈ range (En c), ∑ q ∈ range (En c), Eo c p q * gam ψ (Eorb c B p) (Eorb c B q) - ∑ p ∈ range (En e), ∑ q ∈ range (En e), Eo e p q * gam ψ (Eorb e L p) (Eorb e L q) ≤ ∑ i, ((∫ (x : Config 10), gradSqOf i ψ x) / 2 + ∫ (x : Config 10), -(Wt 5 a B (x i) + Wt 3 b L (x i) + Wt 1 h H (x i)) * ψ x ^ 2)
  have r2 : Rapid fun x => ψ x ^ 2 := by fun_prop
  have I : ∀ {w : Config 10 → ℝ}, Weight w → HI (fun x => w x * ψ x ^ 2) (∫ x, w x * ψ x ^ 2) := fun w => ⟨(w.mul_rapid r2).integrable, rfl⟩
  have S : ∀ (s : Finset (Fin 10)) {f : Fin 10 → Config 10 → ℝ} {v : Fin 10 → ℝ}, (∀ i ∈ s, HI (f i) (v i)) → HI (fun x => ∑ i ∈ s, f i x) (∑ i ∈ s, v i) := fun s f v h =>
    ⟨integrable_finset_sum _ fun i hi => (h i hi).1, (integral_finset_sum _ fun i hi => (h i hi).1).trans (sum_congr rfl fun i hi => (h i hi).2)⟩
  have I1 : HI (fun x => ψ x ^ 2) 1 := ⟨Decays.integrable (by fun_prop), n⟩
  have J := (((S univ fun i _ => S (Iio i) fun j hj => I (om_weight C1 B μ (mem_Iio.1 hj).ne')).add (S univ fun i _ => S (Iio i) fun j hj => I (om_weight E1 L μ (mem_Iio.1 hj).ne'))).add (S univ fun i _ => I (w := fun x => -(Wt 5 a B (x i) + Wt 3 b L (x i) + Wt 1 h H (x i))) (by unfold Wt; fun_prop))).add (I1.mul (15 * rpl μ a b (dist L B) + 5 * rpl μ a h (dist H B) + 3 * rpl μ b h (dist H L) - constE μ a b h))
  have x4 := integral_mono_ae J.1 (I (w := (Mol B L H).potential) (by simp only [Mol, molecule]; fun_prop)).1 (by
    --> ⊢ (fun x => ∑ i, ∑ i_1 < i, UU μ (x i) (x i_1) * om c B (x i) (x i_1) * ψ x ^ 2 + ∑ i, ∑ i_1 < i, UU μ (x i) (x i_1) * om e L (x i) (x i_1) * ψ x ^ 2 + ∑ i, -(Wt 5 a B (x i) + Wt 3 b L (x i) + Wt 1 h H (x i)) * ψ x ^ 2 + (15 * rpl μ a b (dist L B) + 5 * rpl μ a h (dist H B) + 3 * rpl μ b h (dist H L) - constE μ a b h) * ψ x ^ 2) ≤ᵐ[volume] fun x => (Mol B L H).potential x * ψ x ^ 2
    filter_upwards [ae_distinct] with x hx
    --> x : Config 10;  hx : ∀ (i j : Fin 10), i ≠ j → x i ≠ x j  ⊢ … ≤ (Mol B L H).potential x * ψ x ^ 2
    simp only [← sum_mul, ← add_mul]
    --> ⊢ (∑ i, ∑ i_1 < i, … + ∑ i, ∑ i_1 < i, … + ∑ i, … + …) * ψ x ^ 2 ≤ (Mol B L H).potential x * ψ x ^ 2
    refine mul_le_mul_of_nonneg_right (le_trans (add_le_add (add_le_add ?_ le_rfl) le_rfl) (ons a0 a1 b0 b1 h0 h1 n1 n2 n3 x)) (sq_nonneg _)
    --> ⊢ … ≤ ∑ i, ∑ j < i, UU μ (x i) (x j)
    simp only [← sum_add_distrib, ← mul_add]
    --> ⊢ ∑ x_1, ∑ x_2 < x_1, UU μ (x x_1) (x x_2) * (om c B (x x_1) (x x_2) + om e L (x x_1) (x x_2)) ≤ ∑ i, ∑ j < i, UU μ (x i) (x j)
    refine sum_le_sum fun i _ => sum_le_sum fun j hj => mul_le_of_le_one_right ?_ (om_add C1 E1 w _ _)
    --> i : Fin 10;  x✝ : i ∈ univ;  j : Fin 10;  hj : j ∈ Iio i  ⊢ 0 ≤ UU μ (x i) (x j)
    have r0 := norm_sub_pos_iff.2 (hx i j (mem_Iio.1 hj).ne')
    --> r0 : 0 < ‖x i - x j‖
    rw [UU, short_eq _ r0.ne']; /-> ⊢ 0 ≤ erfc (μ * ‖x i - x j‖) / ‖x i - x j‖ -/ exact div_nonneg (erfc_nonneg _) r0.le)
  --> x4 : ∫ (x : Config 10), ∑ i, ∑ i_1 < i, UU μ (x i) (x i_1) * om c B (x i) (x i_1) * ψ x ^ 2 + ∑ i, ∑ i_1 < i, UU μ (x i) (x i_1) * om e L (x i) (x i_1) * ψ x ^ 2 + ∑ i, -(Wt 5 a B (x i) + Wt 3 b L (x i) + Wt 1 h H (x i)) * ψ x ^ 2 + (15 * rpl μ a b (dist L B) + 5 * rpl μ a h (dist H B) + 3 * rpl μ b h (dist H L) - constE μ a b h) * ψ x ^ 2 ≤ ∫ (x : Config 10), (Mol B L H).potential x * ψ x ^ 2
  rw [J.2] at x4; rw [sum_add_distrib] at x3
  --> x3 : … ≤ ∑ x, (∫ (x_1 : Config 10), gradSqOf x ψ x_1) / 2 + ∑ x, ∫ (x_1 : Config 10), -(Wt 5 a B (x_1 x) + Wt 3 b L (x_1 x) + Wt 1 h H (x_1 x)) * ψ x_1 ^ 2
  --> x4 : (((∑ i, ∑ i_1 < i, ∫ (x : Config 10), …) + ∑ i, ∑ i_1 < i, ∫ (x : Config 10), …) + ∑ i, ∫ (x : Config 10), …) + … * 1 ≤ …
  refine le_of_le_of_eq ?_ (mol_energy B L H hψ).symm
  --> ⊢ E ≤ ∑ i, (∫ (x : Config 10), gradSqOf i ψ x) / 2 + ∫ (x : Fin 10 → Space), (Mol B L H).potential x * ψ x ^ 2
  linarith only [x1, x2, x3, x4, v]
lemma mol_scale {B L H : Space} {E s : ℝ} (hs : 0 < s) (h : E ≤ (Mol (s • B) (s • L) (s • H)).groundEnergy) {ψ : Config 10 → ℝ} (hψ : Test ψ) (hP : Pauli 5 ψ) (n : ∫ x, ψ x ^ 2 = 1) :
    s ^ 2 * E ≤ ∑ i, (∫ x, gradSqOf i ψ x) / 2 + s * ∫ x, (Mol B L H).potential x * ψ x ^ 2 := by
  have ht := inv_pos.2 hs
  --> ht : 0 < s⁻¹
  have S := fun f => similarity (N := 10) (Q := LinearIsometryEquiv.refl ℝ Space) (a := 0) ht f
  simp only [LinearIsometryEquiv.coe_refl, id, add_zero] at S
  --> S : ∀ (f : Config 10 → ℝ), (∫ (x : Config 10), f fun i => s⁻¹ • x i) = (∫ (x : Config 10), f x) / s⁻¹ ^ (10 * 3) ∧ (Test f → Test fun x => f fun i => s⁻¹ • x i) ∧ ∀ (j : Fin 10) (x : Config 10), gradSqOf j (fun x => f fun i => s⁻¹ • x i) x = s⁻¹ ^ 2 * gradSqOf j f fun i => s⁻¹ • x i
  have T := (S ψ).2.1 hψ
  --> T : Test fun x => ψ fun i => s⁻¹ • x i
  have A := (regular_molecule _ _ _).le_groundEnergy_iff.1 h _ T fun i j a b x => hP i j a b fun i => s⁻¹ • x i
  --> A : E * ∫ (x : Fin 10 → Space), (ψ fun i => s⁻¹ • x i) ^ 2 ≤ (molecule 10 5 [(5, s • B), (3, s • L), (1, s • H)]).energy fun x => ψ fun i => s⁻¹ • x i
  have V : ∀ x, (Mol (s • B) (s • L) (s • H)).potential x = s⁻¹ * (Mol B L H).potential fun i => s⁻¹ • x i := fun x => by
    --> x : Fin 10 → Space
    --> ⊢ (Mol (s • B) (s • L) (s • H)).potential x = s⁻¹ * (Mol B L H).potential fun i => s⁻¹ • x i
    obtain ⟨y, rfl⟩ : ∃ y : Config 10, x = fun i => s • y i := ⟨fun i => s⁻¹ • x i, by simp [smul_inv_smul₀ hs.ne']⟩
    --> ⊢ (… fun i => s • y i) = s⁻¹ * (Mol B L H).potential fun i => s⁻¹ • (fun i => s • y i) i
    have d : ∀ z r : ℝ, z / (s * r) = s⁻¹ * (z / r) := fun z r => by ring
    simp only [Mol, molecule, coulomb, nuclearRepulsion, List.map_cons, List.map_nil, List.sum_cons, List.sum_nil, inv_smul_smul₀ hs.ne', ← smul_sub, norm_smul, norm_of_nonneg hs.le, d, add_zero, ← mul_add, ← mul_sum, ← mul_sub]
  have A := A.trans_eq (mol_energy _ _ _ T)
  --> A : … ≤ ∑ i, (∫ (x : Config 10), gradSqOf i (fun x => ψ fun i => s⁻¹ • x i) x) / 2 + ∫ (x : Fin 10 → Space), (Mol (s • B) (s • L) (s • H)).potential x * (ψ fun i => s⁻¹ • x i) ^ 2
  simp only [V, (S ψ).2.2, mul_assoc s⁻¹, integral_const_mul] at A
  --> A : … ≤ ∑ x, (s⁻¹ ^ 2 * ∫ (a : Config 10), gradSqOf x ψ fun i => s⁻¹ • a i) / 2 + s⁻¹ * ∫ (a : Fin 10 → Space), ((Mol B L H).potential fun i => s⁻¹ • a i) * (ψ fun i => s⁻¹ • a i) ^ 2
  rw [(S fun x => ψ x ^ 2).1, (S fun x => (Mol B L H).potential x * ψ x ^ 2).1, n] at A
  --> A : E * (1 / s⁻¹ ^ (10 * 3)) ≤ … + s⁻¹ * ((∫ (x : Config 10), (Mol B L H).potential x * ψ x ^ 2) / s⁻¹ ^ (10 * 3))
  simp only [fun i => (S (gradSqOf i ψ)).1, ← sum_div, ← mul_sum] at A ⊢
  --> A : E * (1 / s⁻¹ ^ (10 * 3)) ≤ s⁻¹ ^ 2 * ((∑ i, ∫ (x : Config 10), gradSqOf i ψ x) / s⁻¹ ^ (10 * 3)) / 2 + …
  --> ⊢ s ^ 2 * E ≤ (∑ i, ∫ (x : Config 10), gradSqOf i ψ x) / 2 + …
  have p := pow_pos ht (10 * 3)
  --> p : 0 < s⁻¹ ^ (10 * 3)
  generalize s⁻¹ ^ (10 * 3) = k at A p
  --> k : ℝ;  A : E * (1 / k) ≤ s⁻¹ ^ 2 * (… / k) / 2 + s⁻¹ * (… / k);  p : 0 < k
  convert mul_le_mul_of_nonneg_left A (show 0 ≤ s ^ 2 * k by positivity) using 1 <;> first | rfl | (field_simp; try ring)
lemma can_cert (F : AllF) {R x z E : ℝ} (hR : 0 < R) (h0 : 0 < x ^ 2 + (z - 0) ^ 2) (h1 : 0 < x ^ 2 + (z - R) ^ 2) (h : Cert (zp 0 0) (zp 0 R) (0 + xz x z) E) : E ≤ (Mol (zp 0 0) (zp 0 R) (0 + xz x z)).groundEnergy :=
  cert_energy F h (dist_pos.1 (by rw [dist_zp, sub_zero]; positivity)) (dist_pos.1 (by rw [dist_xz]; positivity)) (dist_pos.1 (by rw [dist_xz]; /-> ⊢ 0 < √(x ^ 2 + (z - R) ^ 2) -/ positivity))
lemma can_low (F : AllF) {R x z : ℝ} (hR : 0 < R) (hx : 0 ≤ x) (h0 : 0 < x ^ 2 + (z - 0) ^ 2) (h1 : 0 < x ^ 2 + (z - R) ^ 2) : target ≤ (Mol (zp 0 0) (zp 0 R) (0 + xz x z)).groundEnergy := by
  rcases le_or_gt (sR (nS - 1)) R with h | h
  --> h : sR (nS - 1) ≤ R
  · exact can_cert F hR h0 h1 (end_cert F h hx h0 h1)
  --> h : R < sR (nS - 1)
  refine (regular_molecule _ _ _).le_groundEnergy_iff_states.2 fun ψ ⟨s1, s2, hP, n⟩ => le_of_le_of_eq ?_ (mol_energy _ _ _ ⟨s1, s2⟩).symm
  --> ψ : (Fin 10 → Space) → ℝ;  x✝ : (molecule 10 5 [(5, zp 0 0), (3, zp 0 R), (1, 0 + xz x z)]).IsState ψ
  --> s1 : ContDiff ℝ (↑⊤) ψ;  s2 : HasCompactSupport ψ
  --> hP : (molecule 10 5 [(5, zp 0 0), (3, zp 0 R), (1, 0 + xz x z)]).Allowed ψ
  --> n : ∫ (x : Fin 10 → Space), ψ x ^ 2 = 1
  --> ⊢ target ≤ ∑ i, (∫ (x : Config 10), gradSqOf i ψ x) / 2 + ∫ (x_1 : Fin 10 → Space), ….potential x_1 * ψ x_1 ^ 2
  have K := fun s (hs : s < nS) => mol_scale (B := zp 0 0) (L := zp 0 R) (H := 0 + xz x z) (E := sE s) (div_pos (F.C1 s hs).1 hR) (by
    --> s : ℕ;  hs : s < nS
    --> ⊢ sE s ≤ (Mol ((sR s / R) • zp 0 0) ((sR s / R) • zp 0 R) ((sR s / R) • (0 + xz x z))).groundEnergy
    have p := div_pos (F.C1 s hs).1 hR
    --> p : 0 < sR s / R
    have e : sR s = sR s / R * R := by field_simp
    generalize sR s / R = k at p e
    --> k : ℝ;  p : 0 < k;  e : sR s = k * R
    --> ⊢ sE s ≤ (Mol (k • zp 0 0) (k • zp 0 R) (k • (0 + xz x z))).groundEnergy
    have a : 0 < (k * x) ^ 2 + (k * z - 0) ^ 2 := (mul_pos (pow_pos p 2) h0).trans_eq (by ring)
    have b : 0 < (k * x) ^ 2 + (k * z - sR s) ^ 2 := (mul_pos (pow_pos p 2) h1).trans_eq (by rw [e]; /-> ⊢ k ^ 2 * (x ^ 2 + (z - R) ^ 2) = (k * x) ^ 2 + (k * z - k * R) ^ 2 -/ ring)
    have e1 : ∀ r, k • zp 0 r = zp 0 (k * r) := fun r => by simp only [zp]; /-> r : ℝ  ⊢ k • (0 + r • unit 2) = 0 + (k * r) • unit 2 -/ module
    have e2 : k • (0 + xz x z) = 0 + xz (k * x) (k * z) := by ext i; /-> i : Fin 3  ⊢ (k • (0 + xz x z)).ofLp i = (0 + xz (k * x) (k * z)).ofLp i -/ fin_cases i <;> simp [xz]
    rw [e1, e1, e2, mul_zero, ← e]
    --> ⊢ sE s ≤ (Mol (zp 0 0) (zp 0 (sR s)) (0 + xz (k * x) (k * z))).groundEnergy
    exact can_cert F (F.C1 s hs).1 a b (slice_cert F hs (by positivity) a b)) ⟨s1, s2⟩ hP n
  --> K : ∀ s < nS, (sR s / R) ^ 2 * sE s ≤ ∑ i, (∫ (x : Config 10), gradSqOf i ψ x) / 2 + sR s / R * ∫ (x_1 : Fin 10 → Space), (Mol (zp 0 0) (zp 0 R) (0 + xz x z)).potential x_1 * ψ x_1 ^ 2
  have T0 : 0 ≤ ∑ i, (∫ x, gradSqOf i ψ x) / 2 := sum_nonneg fun i _ => div_nonneg (integral_nonneg fun x => by unfold gradSqOf; positivity) two_pos.le
  generalize ∑ i, (∫ x, gradSqOf i ψ x) / 2 = T at K T0 ⊢
  --> T : ℝ;  K : ∀ s < nS, (sR s / R) ^ 2 * sE s ≤ T + …;  T0 : 0 ≤ T
  --> ⊢ target ≤ T + ∫ (x_1 : Fin 10 → Space), (Mol (zp 0 0) (zp 0 R) (0 + xz x z)).potential x_1 * ψ x_1 ^ 2
  generalize ∫ y, (Mol (zp 0 0) (zp 0 R) (0 + xz x z)).potential y * ψ y ^ 2 = V at K ⊢
  --> V : ℝ;  K : ∀ s < nS, (sR s / R) ^ 2 * sE s ≤ T + sR s / R * V  ⊢ target ≤ T + V
  have K' : ∀ s < nS, sR s ^ 2 * sE s ≤ R ^ 2 * T + R * V * sR s := fun s hs => by
    --> s : ℕ;  hs : s < nS  ⊢ sR s ^ 2 * sE s ≤ R ^ 2 * T + R * V * sR s
    convert mul_le_mul_of_nonneg_left (K s hs) (sq_nonneg R) using 1 <;> first | rfl | (field_simp; try ring)
  obtain ⟨c1, c2, c3, c4⟩ := F.C2
  --> c1 : 1 < nS;  c2 : target ≤ 0;  c3 : 0 ≤ sE 0
  --> c4 : ∀ s < nS - 1, chord s (Sm s) ∧ chord (s + 1) (Sm s)
  have lin : ∀ {a b u v : ℝ}, u ≤ R → R ≤ v → 0 ≤ a + b * u → 0 ≤ a + b * v → 0 ≤ a + b * R := by
    clear * -; intro a b u v _ _ _ _; /-> a b u v : ℝ;  a✝³ : u ≤ R;  a✝² : R ≤ v;  a✝¹ : 0 ≤ a + b * u;  a✝ : 0 ≤ a + b * v -/ rcases le_total 0 b with h | h <;> nlinarith
  refine le_of_mul_le_mul_left ?_ (pow_pos hR 2)
  --> ⊢ R ^ 2 * target ≤ R ^ 2 * (T + V)
  have : ∀ s < nS, R < sR s → R ^ 2 * target ≤ R ^ 2 * (T + V) := by
    intro s; induction s with
    | zero =>
      --> ⊢ 0 < nS → R < sR 0 → R ^ 2 * target ≤ R ^ 2 * (T + V)
      intro hs l
      --> hs : 0 < nS;  l : R < sR 0
      have := lin (a := R ^ 2 * T) (b := R * V) hR.le l.le (by rw [mul_zero]; positivity) (le_trans (by positivity) (K' 0 hs))
      --> this : 0 ≤ R ^ 2 * T + R * V * R
      linarith only [this, mul_nonpos_of_nonneg_of_nonpos (sq_nonneg R) c2]
    | succ s ih =>
      --> s : ℕ;  ih : s < nS → R < sR s → R ^ 2 * target ≤ R ^ 2 * (T + V)
      --> ⊢ s + 1 < nS → R < sR (s + 1) → R ^ 2 * target ≤ R ^ 2 * (T + V)
      intro hs l
      --> hs : s + 1 < nS;  l : R < sR (s + 1)
      rcases lt_or_ge R (sR s) with g | g
      --> g : R < sR s
      · exact ih (by omega) g
      --> g : sR s ≤ R
      obtain ⟨d1, d2⟩ := c4 s (by omega)
      --> d1 : chord s (Sm s);  d2 : chord (s + 1) (Sm s)
      have := lin (a := R ^ 2 * T + target * Sm s ^ 2) (b := R * V - 2 * Sm s * target) g l.le (by linarith only [le_trans d1 (K' s (by omega))]) (by linarith only [le_trans d2 (K' _ hs)])
      --> this : 0 ≤ R ^ 2 * T + target * Sm s ^ 2 + (R * V - 2 * Sm s * target) * R
      linarith only [this, mul_nonpos_of_nonneg_of_nonpos (sq_nonneg (R - Sm s)) c2]
  exact this _ (by omega) h
lemma mol_low (F : AllF) {B L H : Space} (n1 : L ≠ B) (n2 : H ≠ B) (n3 : H ≠ L) : target ≤ (Mol B L H).groundEnergy := by
  obtain ⟨Q1, q1⟩ : ∃ Q : Space ≃ₗᵢ[ℝ] Space, Q (zp 0 (dist L B)) = L - B := ⟨_, Submodule.reflection_sub (by
    --> ⊢ ‖zp 0 (dist L B)‖ = ‖L - B‖
    rw [← dist_eq_norm, ← dist_zero_right]; /-> ⊢ dist (zp 0 (dist L B)) 0 = dist L B -/ simpa [zp_zero] using dist_zp 0 (dist L B) 0)⟩
  obtain ⟨y, hy⟩ := Q1.surjective (H - B)
  --> y : Space;  hy : Q1 y = H - B
  set x := √(y 0 ^ 2 + y 1 ^ 2)
  obtain ⟨Q2, q2, q3⟩ : ∃ Q : Space ≃ₗᵢ[ℝ] Space, Q (xz x (y 2)) = y ∧ Q (zp 0 (dist L B)) = zp 0 (dist L B) := ⟨_, Submodule.reflection_sub (by
    --> ⊢ ‖xz x (y.ofLp 2)‖ = ‖y‖
    rw [← sq_eq_sq₀ (norm_nonneg _) (norm_nonneg _), nsq3, nsq3]; simp [xz]; exact sq_sqrt (by positivity)), Submodule.reflection_mem_subspace_eq_self (by
    --> ⊢ zp 0 (dist L B) ∈ (ℝ ∙ (xz x (y.ofLp 2) - y))ᗮ
    rw [Submodule.mem_orthogonal_singleton_iff_inner_right, PiLp.inner_apply]; /-> ⊢ ∑ i, inner ℝ ((xz x (y.ofLp 2) - y).ofLp i) ((zp 0 (dist L B)).ofLp i) = 0 -/ simp [Fin.sum_univ_three, zp_apply, onz, xz])⟩
  let f := fun v => (Q2.trans Q1) v + B
  have fB : f (zp 0 0) = B := by simp [f, zp_zero]
  have fL : f (zp 0 (dist L B)) = L := by simp [f, q3, q1]
  have fH : f (0 + xz x (y 2)) = H := by simp [f, q2, hy]
  have p : ∀ w, H ≠ f (zp 0 w) → 0 < x ^ 2 + (y 2 - w) ^ 2 := fun w h => by
    --> w : ℝ;  h : H ≠ f (zp 0 w)  ⊢ 0 < x ^ 2 + (y.ofLp 2 - w) ^ 2
    rw [← sqrt_pos, ← dist_xz 0, dist_pos]; intro e; /-> e : 0 + xz x (y.ofLp 2) = zp 0 w  ⊢ False -/ exact h (by rw [← e, fH])
  refine (can_low F (dist_pos.2 n1) (sqrt_nonneg _) (p 0 (by rwa [fB])) (p _ (by rwa [fL]))).trans_eq ?_
  --> ⊢ (Mol (zp 0 0) (zp 0 (dist L B)) (0 + xz (√(y.ofLp 0 ^ 2 + y.ofLp 1 ^ 2)) (y.ofLp 2))).groundEnergy = (Mol B L H).groundEnergy
  refine (groundEnergy_rigid (Q := Q2.trans Q1) (a := B) 10 5 _).symm.trans ?_
  --> ⊢ (molecule 10 5 (List.map (fun n => (n.1, (Q2.trans Q1) n.2 + B)) [(5, zp 0 0), (3, zp 0 (dist L B)), (1, 0 + …)])).groundEnergy = (Mol B L H).groundEnergy
  change (Mol (f _) (f _) (f _)).groundEnergy = _
  --> ⊢ (Mol (f (5, zp 0 0).2) (f (3, zp 0 (dist L B)).2) (f ….2)).groundEnergy = (Mol B L H).groundEnergy
  rw [fB, fL, fH]
lemma all_low (F : AllF) {R : Fin 3 → Space} (h : Function.Injective R) : target ≤ energyAt R :=
  (mol_low F (B := R 0) (L := R 1) (H := R 2) (h.ne (by decide)) (h.ne (by decide)) (h.ne (by decide))).trans_eq (by simp [energyAt, surface, Mol, List.ofFn_succ])
end LB
end
end

-- Module NUp
def NUp.Facts : Prop :=
  (((0 : ℝ) < (Numerics.«u_zL»)) ∧ (((Numerics.«u_zH») < (0 : ℝ)) ∧ ((0 : ℕ) < (Numerics.«u_nD»)))) ∧
  (∀ «p» : ℕ, «p» < (Numerics.«u_n») → ((0 : ℝ) < (Numerics.«u_e» (Numerics.«u_sh» «p»)))) ∧
  (∀ «p» : ℕ, «p» < (Numerics.«u_n») → (∀ «q» : ℕ, «q» < (Numerics.«u_n») → … (the rest restates the numerics in Lean)
section

end

-- Module Up
section
noncomputable section
namespace UB
open QM Numerics Real Finset MeasureTheory
def Z (z : ℝ) : Space := .toLp 2 ![0, 0, z]
@[simp] theorem Z0 (z) : Z z 0 = 0 := rfl
@[simp] theorem Z1 (z) : Z z 1 = 0 := rfl
@[simp] theorem Z2 (z) : Z z 2 = z := rfl
theorem Zd (a b) : ‖Z a - Z b‖ = |a - b| := by
  simp [EuclideanSpace.norm_eq, Fin.sum_univ_three, sqrt_sq_eq_abs]
def bb (p : ℕ) : Orbital := gto (u_e (u_sh p)) (Z (u_z (u_sh p))) fun k => u_l p k
def nuc : List (ℝ × Space) := [(5, Z 0), (3, Z u_zL), (1, Z u_zH)]
def hh : Orbital → Orbital → ℝ := form₁ fun y => -(nuc.map fun n => n.1 / ‖y - n.2‖).sum
def gg (ρ σ : Orbital) : ℝ := ∫ y, ∫ z, ρ y * σ z / ‖y - z‖
theorem EL : Elements (form (molecule 10 5 nuc)) (nuclearRepulsion nuc) hh gg := elements_molecule 10 5 nuc
theorem hs_eq (p q F) : hermiteSum (u_e (u_sh p)) (Z (u_z (u_sh p))) (fun k => u_l p k) (u_e (u_sh q)) (Z (u_z (u_sh q))) (fun k => u_l q k) F =
    ∑ t ∈ range (u_l p 0 + u_l q 0 + 1), u_E p q 0 t * ∑ u ∈ range (u_l p 1 + u_l q 1 + 1), u_E p q 1 u * ∑ v ∈ range (u_l p 2 + u_l q 2 + 1), u_E p q 2 v * F ![t, u, v] := rfl
theorem R_eq (S T v n) : hermiteCoulomb n (u_al S T) ![0, 0, v] (Z (u_P S - u_P T)) = u_R v S T n := by
  induction v using Nat.strong_induction_on generalizing n with | _ v ih =>
  --> ih : ∀ m < v, ∀ (n : ℕ), hermiteCoulomb n (u_al S T) ![0, 0, m] (Z (u_P S - u_P T)) = u_R m S T n
  rw [u_R]
  --> ⊢ … = if v = 0 then u_F S T n else (u_P S - u_P T) * u_R (v - 1) S T (n + 1) + if v = 1 then 0 else ↑(v - 1) * u_R (v - 2) S T (n + 1)
  rcases v with _ | v
  --> ih : ∀ m < 0, ∀ (n : ℕ), hermiteCoulomb n (u_al S T) ![0, 0, m] (Z (u_P S - u_P T)) = u_R m S T n
  --> ⊢ hermiteCoulomb n (u_al S T) ![0, 0, 0] (Z (u_P S - u_P T)) = if 0 = 0 then u_F S T n else (u_P S - u_P T) * u_R (0 - 1) S T (n + 1) + if 0 = 1 then 0 else ↑(0 - 1) * u_R (0 - 2) S T (n + 1)
  · rw [hermiteCoulomb_zero]
    --> ⊢ (-2 * u_al S T) ^ n * boys n (u_al S T * ((Z (u_P S - u_P T)).ofLp 0 ^ 2 + (Z (u_P S - u_P T)).ofLp 1 ^ 2 + (Z (u_P S - u_P T)).ofLp 2 ^ 2)) = …
    by_cases h : n ≤ 8
    --> h : n ≤ 8
    · simp [u_F, u_ex, u_top, boys_down h, u_x]
    --> h : ¬n ≤ 8
    · simp [u_F, h, u_x]
  --> ih : ∀ m < v + 1, ∀ (n : ℕ), hermiteCoulomb n (u_al S T) ![0, 0, m] (Z (u_P S - u_P T)) = u_R m S T n
  --> ⊢ hermiteCoulomb n (u_al S T) ![0, 0, v + 1] (Z (u_P S - u_P T)) = if v + 1 = 0 then u_F S T n else (u_P S - u_P T) * u_R (v + 1 - 1) S T (n + 1) + if v + 1 = 1 then 0 else ↑(v + 1 - 1) * u_R (v + 1 - 2) S T (n + 1)
  · rw [hermiteCoulomb_succ_z, ih v (by omega), ih (v - 1) (by omega)]
    --> ⊢ (Z (u_P S - u_P T)).ofLp 2 * u_R v S T (n + 1) + ↑v * u_R (v - 1) S T (n + 1) = …
    by_cases h : v = 0 <;> simp [h]
theorem cz_eq (f : ℕ → ℕ → ℝ) (h : ∀ n t, f n (t + 1) = t * f (n + 1) (t - 1)) (t n) : f n t = u_cz t * f (n + t / 2) 0 := by
  induction t using Nat.strong_induction_on generalizing n with | _ t ih =>
  --> ih : ∀ m < t, ∀ (n : ℕ), f n m = ↑(u_cz m) * f (n + m / 2) 0
  rw [u_cz]
  --> ⊢ f n t = ↑(if t = 0 then 1 else if t = 1 then 0 else (t - 1) * u_cz (t - 2)) * f (n + t / 2) 0
  rcases t with _ | _ | t
  --> ih : ∀ m < 0, ∀ (n : ℕ), f n m = ↑(u_cz m) * f (n + m / 2) 0
  --> ⊢ f n 0 = ↑(if 0 = 0 then 1 else if 0 = 1 then 0 else (0 - 1) * u_cz (0 - 2)) * f (n + 0 / 2) 0
  · simp
  --> ih : ∀ m < 0 + 1, ∀ (n : ℕ), f n m = ↑(u_cz m) * f (n + m / 2) 0
  --> ⊢ f n (0 + 1) = ↑(if 0 + 1 = 0 then 1 else if 0 + 1 = 1 then 0 else (0 + 1 - 1) * u_cz (0 + 1 - 2)) * f (n + (0 + 1) / 2) 0
  · rw [h]; /-> ⊢ ↑0 * f (n + 1) (0 - 1) = … -/ simp
  --> ih : ∀ m < t + 1 + 1, ∀ (n : ℕ), f n m = ↑(u_cz m) * f (n + m / 2) 0
  --> ⊢ f n (t + 1 + 1) = ↑(if t + 1 + 1 = 0 then 1 else if t + 1 + 1 = 1 then 0 else (t + 1 + 1 - 1) * u_cz (t + 1 + 1 - 2)) * f (n + (t + 1 + 1) / 2) 0
  · rw [h, Nat.add_sub_cancel, ih t (by omega), show n + (t + 1 + 1) / 2 = n + 1 + t / 2 by omega]; /-> ⊢ ↑(t + 1) * (↑(u_cz t) * f (n + 1 + t / 2) 0) = … * f (n + 1 + t / 2) 0 -/ simp [mul_assoc]
theorem hc_eq (S T t u v s) : (-1) ^ s * hermiteCoulomb 0 (u_al S T) ![t, u, v] (Z (u_P S - u_P T)) = u_hc S T t u v s := by
  rw [cz_eq (fun n t => hermiteCoulomb n (u_al S T) ![t, u, v] (Z (u_P S - u_P T))) (fun n t => by simp [hermiteCoulomb_succ_x]),
    cz_eq (fun n u => hermiteCoulomb n (u_al S T) ![0, u, v] (Z (u_P S - u_P T))) (fun n t => by simp [hermiteCoulomb_succ_y]), R_eq, u_hc, zero_add, ← mul_assoc (u_cz t : ℝ), ← Nat.cast_mul, neg_one_pow_eq_pow_mod_two]
  --> ⊢ (-1) ^ (s % 2) * (↑(u_cz t * u_cz u) * u_R v S T (t / 2 + u / 2)) = if u_cz t * u_cz u = 0 then 0 else ↑(u_cz t * u_cz u) * if s % 2 = 0 then u_R v S T (t / 2 + u / 2) else -u_R v S T (t / 2 + u / 2)
  split_ifs with a b
  --> a : u_cz t * u_cz u = 0  ⊢ (-1) ^ (s % 2) * (↑(u_cz t * u_cz u) * u_R v S T (t / 2 + u / 2)) = 0
  · simp only [a]; /-> ⊢ (-1) ^ (s % 2) * (↑0 * u_R v S T (t / 2 + u / 2)) = 0 -/ simp
  --> a : ¬u_cz t * u_cz u = 0;  b : s % 2 = 0  ⊢ … = ↑(u_cz t * u_cz u) * u_R v S T (t / 2 + u / 2)
  · simp [b]
  --> a : ¬u_cz t * u_cz u = 0;  b : ¬s % 2 = 0  ⊢ … = ↑(u_cz t * u_cz u) * -u_R v S T (t / 2 + u / 2)
  · simp [show s % 2 = 1 by omega]
theorem gg_comm {ρ σ : Orbital} (a : Rapid ρ) (b : Rapid σ) : gg ρ σ = gg σ ρ := by
  have I := HermiteGaussian.integrable_pair (K := fun x : Space => 1 / ‖x - 0‖) (by fun_prop) a b
  unfold gg
  rw [integral_integral_swap (I.congr (.of_forall fun z => by simp only [Function.uncurry, sub_zero]; ring))]
  congr 1; ext y; congr 1; ext z; rw [mul_comm, norm_sub_rev]
theorem rp {f g : Space → ℝ} (a : Trial f) (b : Trial g) : Rapid (f * g) := by
  show Rapid fun x => f x * g x; fun_prop
theorem ci {f g : Space → ℝ} (a : Trial f) (b : Trial g) (c : Space) : Integrable fun y => 1 / ‖y - c‖ * (f y * g y) := by fun_prop
variable (F : NUp.Facts) {p q r s : ℕ}
include F
theorem ep (h : p < u_n) : 0 < u_e (u_sh p) := by simpa using F.2.1 p (by simpa using h)
theorem bt (p) (h : p < u_n) : Trial (bb p) := trial_gto (ep F h)
theorem S_eq (hp : p < u_n) (hq : q < u_n) : ∫ y, bb p y * bb q y = u_S p q := by
  unfold bb; rw [gto_overlap (add_pos (ep F hp) (ep F hq)), Fin.prod_univ_three]; /-> ⊢ qm_overlap (u_e (u_sh p)) ((Z (u_z (u_sh p))).ofLp 0) (u_l p ↑0) (u_e (u_sh q)) ((Z (u_z (u_sh q))).ofLp 0) (u_l q ↑0) * qm_overlap (u_e (u_sh p)) ((Z (u_z (u_sh p))).ofLp 1) (u_l p ↑1) (u_e (u_sh q)) ((Z (u_z (u_sh q))).ofLp 1) (u_l q ↑1) * qm_overlap (u_e (u_sh p)) ((Z (u_z (u_sh p))).ofLp 2) (u_l p ↑2) (u_e (u_sh q)) ((Z (u_z (u_sh q))).ofLp 2) (u_l q ↑2) = u_S p q -/ rfl
theorem V_eq (hp : p < u_n) (hq : q < u_n) (z) : ∫ y, 1 / ‖y - Z z‖ * (bb p y * bb q y) = u_V p q z := by
  unfold bb; rw [gto_coulomb (add_pos (ep F hp) (ep F hq)), hs_eq]
  --> ⊢ 2 * π / (u_e (u_sh p) + u_e (u_sh q)) * ∑ t ∈ range (u_l p 0 + u_l q 0 + 1), u_E p q 0 t * ∑ u ∈ range (u_l p 1 + u_l q 1 + 1), u_E p q 1 u * ∑ v ∈ range (u_l p 2 + u_l q 2 + 1), u_E p q 2 v * hermiteCoulomb 0 (u_e (u_sh p) + u_e (u_sh q)) ![t, u, v] (productCentre (u_e (u_sh p)) (Z (u_z (u_sh p))) (u_e (u_sh q)) (Z (u_z (u_sh q))) - Z z) = u_V p q z
  simp [hermiteCoulomb_eq, u_V, productCentre]
theorem H_eq (hp : p < u_n) (hq : q < u_n) : hh (bb p) (bb q) = u_H p q := by
  have a := bt F p hp
  --> a : Trial (bb p)
  have b := bt F q hq
  --> b : Trial (bb q)
  have e : (fun y => -(nuc.map fun n => n.1 / ‖y - n.2‖).sum) = fun y => -(5 * (1 / ‖y - Z 0‖) + 3 * (1 / ‖y - Z u_zL‖) + 1 / ‖y - Z u_zH‖) := by
    ext y; simp [nuc]; /-> y : Space  ⊢ -‖y - Z u_zH‖⁻¹ + -(3 / ‖y - Z u_zL‖) + -(5 / ‖y - Z 0‖) = -‖y - Z u_zH‖⁻¹ + (-(3 * ‖y - Z u_zL‖⁻¹) + -(5 * ‖y - Z 0‖⁻¹)) -/ ring
  have I (z) : Integrable fun y => 1 / ‖y - Z z‖ * (bb p y * bb q y) := ci a b _
  rw [hh, e, form₁_eq (by fun_prop) a b]
  --> ⊢ ∑ k, (∫ (x : Space), pd (unit k) (bb p) x * pd (unit k) (bb q) x) / 2 + ∫ (x : Space), -(5 * (1 / ‖x - Z 0‖) + 3 * (1 / ‖x - Z u_zL‖) + 1 / ‖x - Z u_zH‖) * (bb p x * bb q x) = u_H p q
  simp only [neg_mul, add_mul, mul_assoc, integral_neg]
  --> ⊢ … + -∫ (a : Space), 5 * (1 / ‖a - Z 0‖ * (bb p a * bb q a)) + 3 * (1 / ‖a - Z u_zL‖ * (bb p a * bb q a)) + 1 / ‖a - Z u_zH‖ * (bb p a * bb q a) = u_H p q
  rw [integral_add (by exact ((I _).const_mul _).add ((I _).const_mul _)) (I _), integral_add ((I _).const_mul _) ((I _).const_mul _)]
  --> ⊢ … + -(((∫ (a : Space), …) + ∫ (a : Space), …) + ∫ (a : Space), …) = u_H p q
  simp only [integral_const_mul, V_eq F hp hq]
  --> ⊢ … + -(5 * u_V p q 0 + 3 * u_V p q u_zL + u_V p q u_zH) = u_H p q
  simp only [bb, gto_slopes (add_pos (ep F hp) (ep F hq)), Fin.sum_univ_three, Fin.prod_univ_three]
  simp [u_H, u_k, u_o, u_X]; ring
theorem r0_eq {P Q} (hP : P < u_nP) (hQ : Q < u_nP) : u_r0 P Q = gg (bb (u_pa P) * bb (u_pb P)) (bb (u_pa Q) * bb (u_pb Q)) := by
  obtain ⟨a, b, c, d⟩ := F.2.2.2.1 P (by simpa using hP)
  --> a : u_pa P < u_n;  b : u_pb P < u_n;  c : u_sa (u_sp P) = u_sh (u_pa P)
  --> d : u_sb (u_sp P) = u_sh (u_pb P)
  obtain ⟨a', b', c', d'⟩ := F.2.2.2.1 Q (by simpa using hQ)
  --> a' : u_pa Q < u_n;  b' : u_pb Q < u_n;  c' : u_sa (u_sp Q) = u_sh (u_pa Q)
  --> d' : u_sb (u_sp Q) = u_sh (u_pb Q)
  simp only [gg, bb, Pi.mul_apply]
  --> ⊢ u_r0 P Q = ∫ (y : Space) (z : Space), gto (u_e (u_sh (u_pa P))) (Z (u_z (u_sh (u_pa P)))) (fun k => u_l (u_pa P) ↑k) y * gto (u_e (u_sh (u_pb P))) (Z (u_z (u_sh (u_pb P)))) (fun k => u_l (u_pb P) ↑k) y * (gto (u_e (u_sh (u_pa Q))) (Z (u_z (u_sh (u_pa Q)))) (fun k => u_l (u_pa Q) ↑k) z * gto (u_e (u_sh (u_pb Q))) (Z (u_z (u_sh (u_pb Q)))) (fun k => u_l (u_pb Q) ↑k) z) / ‖y - z‖
  rw [gto_repulsion (add_pos (ep F a) (ep F b)) (add_pos (ep F a') (ep F b'))]
  simp only [hs_eq]
  rw [← c, ← d, ← c', ← d']
  have e (S T) : productCentre (u_e (u_sa S)) (Z (u_z (u_sa S))) (u_e (u_sb S)) (Z (u_z (u_sb S))) - productCentre (u_e (u_sa T)) (Z (u_z (u_sa T))) (u_e (u_sb T)) (Z (u_z (u_sb T))) = Z (u_P S - u_P T) := by
    ext k; /-> k : Fin 3  ⊢ (… - …).ofLp k = (Z (u_P S - u_P T)).ofLp k -/ fin_cases k <;> simp [productCentre, u_P, u_p]
  simp only [e, u_r0, u_eri, u_in, ← hc_eq, Matrix.cons_add_cons, Matrix.empty_add_empty]
  rfl
theorem a0_eq (hp : p < u_n) (hq : q < u_n) (hr : r < u_n) (hs : s < u_n) : u_a0 (u_px p q) (u_px r s) = gg (bb p * bb q) (bb r * bb s) := by
  have k {p q} (hp : p < u_n) (hq : q < u_n) : u_px p q < u_nP ∧ bb (u_pa (u_px p q)) * bb (u_pb (u_px p q)) = bb p * bb q := by
    obtain ⟨a, b | b⟩ := F.2.2.1 p (by simpa using hp) q (by simpa using hq)
    --> a : u_px p q < u_nP;  b : u_pa (u_px p q) = p ∧ u_pb (u_px p q) = q
    · exact ⟨a, by rw [b.1, b.2]⟩
    --> a : u_px p q < u_nP;  b : u_pa (u_px p q) = q ∧ u_pb (u_px p q) = p
    · exact ⟨a, by rw [b.1, b.2, mul_comm]⟩
  have a := k hp hq
  --> a : u_px p q < u_nP ∧ bb (u_pa (u_px p q)) * bb (u_pb (u_px p q)) = bb p * bb q
  have b := k hr hs
  --> b : u_px r s < u_nP ∧ bb (u_pa (u_px r s)) * bb (u_pb (u_px r s)) = bb r * bb s
  have x := r0_eq F a.1 b.1
  --> x : u_r0 (u_px p q) (u_px r s) = gg (bb (u_pa (u_px p q)) * bb (u_pb (u_px p q))) (bb (u_pa (u_px r s)) * bb (u_pb (u_px r s)))
  have y := r0_eq F b.1 a.1
  --> y : u_r0 (u_px r s) (u_px p q) = gg (bb (u_pa (u_px r s)) * bb (u_pb (u_px r s))) (bb (u_pa (u_px p q)) * bb (u_pb (u_px p q)))
  rw [a.2, b.2] at x y
  --> x : u_r0 (u_px p q) (u_px r s) = gg (bb p * bb q) (bb r * bb s)
  --> y : u_r0 (u_px r s) (u_px p q) = gg (bb r * bb s) (bb p * bb q)
  have R {p q} (hp : p < u_n) (hq : q < u_n) : Rapid (bb p * bb q) := by
    exact rp (bt F p hp) (bt F q hq)
  rw [gg_comm (R hr hs) (R hp hq)] at y
  --> y : u_r0 (u_px r s) (u_px p q) = gg (bb p * bb q) (bb r * bb s)
  unfold u_a0 u_T0
  split_ifs <;> assumption
omit F in
def ph := combine u_n bb u_U
theorem orb : Orbitals 32 ph := by
  refine orbitals_of_gramSchmidt (bt F) u_S u_C u_W (fun p a q b => S_eq F a b) (fun j _ i h => ?_) (fun i p => ?_) fun i h => by simpa using F.2.2.2.2.1 i (by simpa using h)
  --> j : ℕ;  x✝ : j < 32;  i : ℕ;  h : i ≤ j
  --> ⊢ u_W i j = ∑ p ∈ range u_n, u_C j p * ∑ q ∈ range u_n, u_S p q * u_C i q - ∑ k ∈ range i, u_W k j * u_W k i / u_W k k
  · rw [u_W]; /-> ⊢ (if j < i then 0 else …) = ∑ p ∈ range u_n, u_C j p * ∑ q ∈ range u_n, u_S p q * u_C i q - ∑ k ∈ range i, u_W k j * u_W k i / u_W k k -/ simp [h.not_gt]
  --> i p : ℕ  ⊢ u_U i p = (u_C i p - ∑ k ∈ range i, u_W k i / √(u_W k k) * u_U k p) / √(u_W i i)
  · rw [u_U]
theorem h_eq (i j) : hh (ph i) (ph j) = u_h i j := by
  rw [ph, EL.one_combine (bt F)]
  --> ⊢ ∑ p ∈ range u_n, ∑ q ∈ range u_n, u_U i p * hh (bb p) (bb q) * u_U j q = u_h i j
  exact sum_congr rfl fun p a => sum_congr rfl fun q b => by rw [H_eq F (mem_range.1 a) (mem_range.1 b)]
theorem g_eq (i j k l) : gg (ph i * ph j) (ph k * ph l) = u_a4 i j k l := by
  have z (a b : ℝ) [Decidable (a = 0)] : (if a = 0 then 0 else a * b) = a * b := by split_ifs with h <;> simp [h]
  have a1 (a b c) : u_a1 a b c = u_r1 a b c := by unfold u_a1 u_T1; /-> ⊢ (if u_odd (u_cP a + u_cp b + u_co c) = 0 then if u_odd (u_cP a + u_cp b + u_co c) = 0 then u_r1 a b c else 0 else u_r1 a b c) = u_r1 a b c -/ split_ifs <;> rfl
  have a2 (a b c) : u_a2 a b c = u_r2 a b c := by unfold u_a2 u_T2; /-> ⊢ (if u_odd (u_cP a + u_co b + u_co c) = 0 then if u_odd (u_cP a + u_co b + u_co c) = 0 then u_r2 a b c else 0 else u_r2 a b c) = u_r2 a b c -/ split_ifs <;> rfl
  have a3 (a b c d) : u_a3 a b c d = u_r3 a b c d := by unfold u_a3 u_T3; /-> ⊢ (if u_odd (u_cp a + u_co b + u_co c + u_co d) = 0 then if u_odd (u_cp a + u_co b + u_co c + u_co d) = 0 then u_r3 a b c d else 0 else u_r3 a b c d) = u_r3 a b c d -/ split_ifs <;> rfl
  have a4 (a b c d) : u_a4 a b c d = u_r4 a b c d := by unfold u_a4 u_T4; /-> ⊢ (if u_odd (u_co a + u_co b + u_co c + u_co d) = 0 then if u_odd (u_co a + u_co b + u_co c + u_co d) = 0 then u_r4 a b c d else 0 else u_r4 a b c d) = u_r4 a b c d -/ split_ifs <;> rfl
  rw [ph, EL.two_combine (bt F)]
  --> ⊢ ∑ p ∈ range u_n, ∑ q ∈ range u_n, ∑ r ∈ range u_n, ∑ s ∈ range u_n, u_U i p * u_U j q * gg (bb p * bb q) (bb r * bb s) * (u_U k r * u_U l s) = u_a4 i j k l
  simp only [a1, a2, a3, a4, u_r1, u_r2, u_r3, u_r4, dite_eq_ite, z]
  --> ⊢ … = ∑ x ∈ range u_n, u_U i x * ∑ x_1 ∈ range u_n, u_U j x_1 * ∑ x_2 ∈ range u_n, u_U k x_2 * ∑ x_3 ∈ range u_n, u_U l x_3 * u_a0 (u_px x x_1) (u_px x_2 x_3)
  simp only [mul_sum]
  --> ⊢ … = ∑ x ∈ range u_n, ∑ x_1 ∈ range u_n, ∑ x_2 ∈ range u_n, ∑ i_1 ∈ range u_n, u_U i x * (u_U j x_1 * (u_U k x_2 * (u_U l i_1 * u_a0 (u_px x x_1) (u_px x_2 i_1))))
  refine sum_congr rfl fun p a => sum_congr rfl fun q b => sum_congr rfl fun r c => sum_congr rfl fun s d => ?_
  --> p : ℕ;  a : p ∈ range u_n;  q : ℕ;  b : q ∈ range u_n;  r : ℕ;  c : r ∈ range u_n;  s : ℕ
  --> d : s ∈ range u_n  ⊢ … = u_U i p * (u_U j q * (u_U k r * (u_U l s * u_a0 (u_px p q) (u_px r s))))
  rw [mem_range] at a b c d
  --> a : p < u_n;  b : q < u_n;  c : r < u_n;  d : s < u_n
  rw [a0_eq F a b c d]; /-> ⊢ … = u_U i p * (u_U j q * (u_U k r * (u_U l s * gg (bb p * bb q) (bb r * bb s)))) -/ ring
theorem g_symm (i j k l) (a : i < 32) (b : j < 32) (c : k < 32) (d : l < 32) : u_a4 i j k l = u_a4 k l i j := by
  have R {p q} (hp : p < 32) (hq : q < 32) : Rapid (ph p * ph q) := by
    exact rp ((orb F).trial p hp) ((orb F).trial q hq)
  rw [← g_eq F, ← g_eq F, gg_comm (R a b) (R c d)]
end UB
end
end

-- Module Up2
section
noncomputable section
namespace UB
open QM Numerics Finset QM.CI
def enc (A : Finset ℕ) : ℕ := ∑ p ∈ A, 2 ^ p
def dec (m : ℕ) : Finset ℕ := equivBitIndices m
theorem enc_dec (m) : enc (dec m) = m := equivBitIndices.left_inv m
theorem dec_enc (A) : dec (enc A) = A := equivBitIndices.right_inv A
theorem bit1 (A p) : u_bit (enc A) p = 1 ↔ p ∈ A := by
  conv_rhs => rw [← dec_enc A]
  simp [dec, u_bit, u_pw, Nat.testBit_eq_decide_div_mod_eq]
theorem bit2 (A p) : u_bit (enc A) p = if p ∈ A then 1 else 0 := by
  simp only [← bit1]; unfold u_bit; /-> ⊢ enc A / u_pw p % 2 = if enc A / u_pw p % 2 = 1 then 1 else 0 -/ split_ifs <;> omega
theorem enc_ins {A p} (h : p ∉ A) : enc A + u_pw p = enc (insert p A) := by simp [enc, u_pw, h, add_comm]
theorem enc_er {A p} (h : p ∈ A) : enc A - u_pw p = enc (A.erase p) := by
  have := enc_ins (notMem_erase p A); rw [insert_erase h] at this; omega
theorem ph_eq (A p) : u_ph p (enc A) = phase p A := by
  have : ∑ q ∈ range p, u_bit (enc A) q = #{q ∈ A | q < p} := by
    simp only [bit2]; rw [← card_filter]; congr 1; ext; /-> ⊢ a✝ ∈ {i ∈ range p | i ∈ A} ↔ a✝ ∈ {q ∈ A | q < p} -/ simp [and_comm]
  rw [u_ph, this, phase, ← prod_filter, prod_const, neg_one_pow_eq_pow_mod_two]
  --> ⊢ (if #({q ∈ A | q < p}) % 2 = 0 then 1 else -1) = (-1) ^ (#({a ∈ A | a < p}) % 2)
  rcases Nat.mod_two_eq_zero_or_one #{q ∈ A | q < p} with h | h <;> simp [h]
def vv : Vec := fun A => if u_m (u_ix (enc A)) = enc A then u_c (u_ix (enc A)) else 0
theorem half (f : ℕ → ℝ) (p n) : ∑ q ∈ range (2 * n), (if p % 2 = q % 2 then f q else 0) = ∑ j ∈ range n, f (2 * j + p % 2) := by
  induction n with
  --> ⊢ (∑ q ∈ range (2 * 0), if p % 2 = q % 2 then f q else 0) = ∑ j ∈ range 0, f (2 * j + p % 2)
  | zero => simp
  | succ n ih =>
    --> ih : (∑ q ∈ range (2 * n), if p % 2 = q % 2 then f q else 0) = ∑ j ∈ range n, f (2 * j + p % 2)
    --> ⊢ (∑ q ∈ range (2 * (n + 1)), if p % 2 = q % 2 then f q else 0) = ∑ j ∈ range (n + 1), f (2 * j + p % 2)
    rw [show 2 * (n + 1) = 2 * n + 1 + 1 by ring, sum_range_succ, sum_range_succ, sum_range_succ, ih]
    --> ⊢ ((∑ j ∈ range n, f (2 * j + p % 2) + if p % 2 = 2 * n % 2 then f (2 * n) else 0) + if p % 2 = (2 * n + 1) % 2 then f (2 * n + 1) else 0) = ∑ x ∈ range n, f (2 * x + p % 2) + f (2 * n + p % 2)
    rcases Nat.mod_two_eq_zero_or_one p with h | h <;> simp [h]
theorem half' (g f : ℕ → ℝ) (p) : ∑ q ∈ range 64, (if p % 2 = q % 2 then g (q / 2) else 0) * f q = ∑ j ∈ range 32, g j * f (2 * j + p % 2) := by
  simp only [ite_mul, zero_mul]; rw [half _ p 32]
  --> ⊢ ∑ j ∈ range 32, g ((2 * j + p % 2) / 2) * f (2 * j + p % 2) = ∑ j ∈ range 32, g j * f (2 * j + p % 2)
  exact sum_congr rfl fun j _ => by congr 2; /-> j : ℕ;  x✝ : j ∈ range 32  ⊢ (2 * j + p % 2) / 2 = j -/ omega
theorem c_eq (g : ℝ) (A q) : (if u_bit (enc A) q = 1 then 0 else if u_m (u_ix (enc A + u_pw q)) = enc A + u_pw q then g * (u_ph q (enc A) * u_c (u_ix (enc A + u_pw q))) else 0) = g * ann q vv A := by
  by_cases h : q ∈ A
  --> h : q ∈ A
  · simp [bit1, ann_apply, h]
  --> h : q ∉ A
  · simp [bit1, ann_apply, h, enc_ins h, ph_eq, vv]
theorem c1_eq (A p) : u_c1 (enc A) p = ∑ q ∈ range 64, (if p % 2 = q % 2 then u_h (p / 2) (q / 2) else 0) * ann q vv A := by
  rw [half' (u_h (p / 2))]; /-> ⊢ u_c1 (enc A) p = ∑ j ∈ range 32, u_h (p / 2) j * (ann (2 * j + p % 2)) vv A -/ exact sum_congr rfl fun j _ => c_eq _ _ _
theorem c2_eq (A p k l) : u_c2 (enc A) p k l = ∑ q ∈ range 64, (if p % 2 = q % 2 then u_a4 (p / 2) (q / 2) k l else 0) * ann q vv A := by
  rw [half' (u_a4 (p / 2) · k l)]; /-> ⊢ u_c2 (enc A) p k l = ∑ j ∈ range 32, u_a4 (p / 2) j k l * (ann (2 * j + p % 2)) vv A -/ exact sum_congr rfl fun j _ => c_eq _ _ _
def G (p q r s : ℕ) : ℝ := if p % 2 = q % 2 ∧ r % 2 = s % 2 then u_a4 (p / 2) (q / 2) (r / 2) (s / 2) else 0
theorem c3_eq (A p r) : u_c3 (enc A) p r = ∑ s ∈ range 64, ∑ q ∈ range 64, G p q r s * ann s (ann q vv) A := by
  trans ∑ s ∈ range (2 * 32), if r % 2 = s % 2 then ∑ q ∈ range 64, (if p % 2 = q % 2 then u_a4 (p / 2) (q / 2) (r / 2) (s / 2) else 0) * ann s (ann q vv) A else 0
  --> ⊢ u_c3 (enc A) p r = ∑ s ∈ range (2 * 32), if r % 2 = s % 2 then ∑ q ∈ range 64, (if p % 2 = q % 2 then u_a4 (p / 2) (q / 2) (r / 2) (s / 2) else 0) * (ann s) ((ann q) vv) A else 0
  · rw [half]; refine sum_congr rfl fun l _ => ?_
    --> l : ℕ;  x✝ : l ∈ range 32
    --> ⊢ (if u_bit (enc A) (2 * l + r % 2) = 1 then 0 else u_ph (2 * l + r % 2) (enc A) * u_c2 (enc A + u_pw (2 * l + r % 2)) p (r / 2) l) = ∑ q ∈ range 64, (if p % 2 = q % 2 then u_a4 (p / 2) (q / 2) (r / 2) ((2 * l + r % 2) / 2) else 0) * (ann (2 * l + r % 2)) ((ann q) vv) A
    rw [show (2 * l + r % 2) / 2 = l by omega]; generalize 2 * l + r % 2 = s
    --> s : ℕ
    --> ⊢ (if u_bit (enc A) s = 1 then 0 else u_ph s (enc A) * u_c2 (enc A + u_pw s) p (r / 2) l) = ∑ q ∈ range 64, (if p % 2 = q % 2 then u_a4 (p / 2) (q / 2) (r / 2) l else 0) * (ann s) ((ann q) vv) A
    simp only [bit1, ann_apply (p := s)]
    --> ⊢ (if s ∈ A then 0 else …) = ∑ x ∈ range 64, (if p % 2 = x % 2 then u_a4 (p / 2) (x / 2) (r / 2) l else 0) * if s ∈ A then 0 else phase s A * (ann x) vv (insert s A)
    by_cases h : s ∈ A
    --> h : s ∈ A
    · simp [h]
    --> h : s ∉ A
    · simp only [h, if_false, dite_false, enc_ins h, c2_eq, ph_eq, mul_sum]; /-> ⊢ ∑ i ∈ range 64, phase s A * ((if p % 2 = i % 2 then u_a4 (p / 2) (i / 2) (r / 2) l else 0) * (ann i) vv (insert s A)) = ∑ x ∈ range 64, … * (phase s A * (ann x) vv (insert s A)) -/ exact sum_congr rfl fun _ _ => by ring
  --> ⊢ (∑ s ∈ range (2 * 32), if r % 2 = s % 2 then ∑ q ∈ range 64, (if p % 2 = q % 2 then u_a4 (p / 2) (q / 2) (r / 2) (s / 2) else 0) * (ann s) ((ann q) vv) A else 0) = …
  · refine sum_congr rfl fun s _ => ?_
    --> s : ℕ;  x✝ : s ∈ range 64  ⊢ (if r % 2 = s % 2 then … else 0) = …
    by_cases h : r % 2 = s % 2 <;> simp [G, h]
theorem Hv_eq (A) : u_Hv (enc A) = ∑ p ∈ range 64, if p ∈ A then phase p A * (u_c1 (enc (A.erase p)) p + ∑ r ∈ range p, if r ∈ A.erase p then phase r (A.erase p) * u_c3 (enc ((A.erase p).erase r)) p r else 0) else 0 := by
  refine sum_congr rfl fun p _ => ?_
  --> p : ℕ;  x✝ : p ∈ range 64
  --> ⊢ (if u_bit (enc A) p = 1 then u_ph p (enc A) * (u_c1 (enc A - u_pw p) p + u_c4 (enc A - u_pw p) p) else 0) = …
  simp only [bit1]; split_ifs with h
  --> h : p ∈ A
  --> ⊢ u_ph p (enc A) * (u_c1 (enc A - u_pw p) p + u_c4 (enc A - u_pw p) p) = phase p A * (u_c1 (enc (A.erase p)) p + ∑ r ∈ range p, if r ∈ A.erase p then phase r (A.erase p) * u_c3 (enc ((A.erase p).erase r)) p r else 0)
  · rw [ph_eq, enc_er h]; congr 2
    --> ⊢ u_c4 (enc (A.erase p)) p = …
    refine sum_congr rfl fun r _ => ?_
    --> r : ℕ;  x✝ : r ∈ range p
    --> ⊢ (if u_bit (enc (A.erase p)) r = 1 then u_ph r (enc (A.erase p)) * u_c3 (enc (A.erase p) - u_pw r) p r else 0) = …
    simp only [bit1]; split_ifs with h
    --> h : r ∈ A.erase p
    --> ⊢ u_ph r (enc (A.erase p)) * u_c3 (enc (A.erase p) - u_pw r) p r = phase r (A.erase p) * u_c3 (enc ((A.erase p).erase r)) p r
    · rw [ph_eq, enc_er h]
    --> h : r ∉ A.erase p  ⊢ 0 = 0
    · rfl
  --> h : p ∉ A  ⊢ 0 = 0
  · rfl
def MM : ℕ := Classical.choose (⟨64, rfl⟩ : ∃ n : ℕ, n = 64)
theorem MM_eq : MM = 64 := Classical.choose_spec (⟨64, rfl⟩ : ∃ n : ℕ, n = 64)
theorem c1_eq' (A p) : u_c1 (enc A) p = ∑ q ∈ range MM, (if p % 2 = q % 2 then u_h (p / 2) (q / 2) else 0) * ann q vv A := by
  rw [MM_eq, c1_eq]
theorem c3_eq' (A p r) : u_c3 (enc A) p r = ∑ s ∈ range MM, ∑ q ∈ range MM, G p q r s * ann s (ann q vv) A := by
  rw [MM_eq, c3_eq]
theorem Hv_eq' (A) : u_Hv (enc A) = ∑ p ∈ range MM, if p ∈ A then phase p A * (u_c1 (enc (A.erase p)) p + ∑ r ∈ range p, if r ∈ A.erase p then phase r (A.erase p) * u_c3 (enc ((A.erase p).erase r)) p r else 0) else 0 := by
  rw [MM_eq, Hv_eq]
def T2 (u : Vec) (p r : ℕ) : ℝ := ∑ s ∈ range MM, ∑ q ∈ range MM, G p q r s * dot MM (ann r (ann p u)) (ann s (ann q vv))
def LL : Vec →ₗ[ℝ] ℝ := ∑ p ∈ range MM, (∑ q ∈ range MM, (if p % 2 = q % 2 then u_h (p / 2) (q / 2) else 0) • (LinearMap.flip (dot MM) (ann q vv) ∘ₗ ann p) + ∑ r ∈ range p, ∑ s ∈ range MM, ∑ q ∈ range MM, G p q r s • (LinearMap.flip (dot MM) (ann s (ann q vv)) ∘ₗ ann r ∘ₗ ann p))
theorem LL_eq (u) : LL u = ∑ p ∈ range MM, (∑ q ∈ range MM, (if p % 2 = q % 2 then u_h (p / 2) (q / 2) else 0) * dot MM (ann p u) (ann q vv) + ∑ r ∈ range p, T2 u p r) := by
  simp only [LL, T2, LinearMap.sum_apply, LinearMap.add_apply, LinearMap.smul_apply, LinearMap.comp_apply, LinearMap.flip_apply, smul_eq_mul]
theorem LL_basis {A} (hA : A ⊆ range MM) : LL (basis A) = u_Hv (enc A) := by
  rw [LL_eq, Hv_eq']; refine sum_congr rfl fun p _ => ?_
  --> p : ℕ;  x✝ : p ∈ range MM
  --> ⊢ ∑ q ∈ range MM, (if p % 2 = q % 2 then u_h (p / 2) (q / 2) else 0) * ((dot MM) ((ann p) (basis A))) ((ann q) vv) + ∑ r ∈ range p, T2 (basis A) p r = if p ∈ A then phase p A * (u_c1 (enc (A.erase p)) p + ∑ r ∈ range p, if r ∈ A.erase p then phase r (A.erase p) * u_c3 (enc ((A.erase p).erase r)) p r else 0) else 0
  have a := (erase_subset p A).trans hA
  --> a : A.erase p ⊆ range MM
  by_cases h : p ∈ A
  swap; /-> h : p ∉ A -/ simp [T2, ann_basis, h]
  --> h : p ∈ A
  simp only [T2, ann_basis, if_pos h, map_smul, LinearMap.smul_apply, smul_eq_mul, dot_basis a, c1_eq', mul_add, mul_sum]
  refine congrArg₂ _ (sum_congr rfl fun _ _ => by ring) (sum_congr rfl fun r _ => ?_)
  --> r : ℕ;  x✝ : r ∈ range p
  --> ⊢ ∑ x ∈ range MM, ∑ x_1 ∈ range MM, G p x_1 r x * (phase p A * ((dot MM) (if r ∈ A.erase p then phase r (A.erase p) • basis ((A.erase p).erase r) else 0)) ((ann x) ((ann x_1) vv))) = phase p A * …
  split_ifs with h
  --> h : r ∈ A.erase p
  --> ⊢ ∑ x ∈ range MM, ∑ x_1 ∈ range MM, G p x_1 r x * (phase p A * ((dot MM) (phase r (A.erase p) • basis ((A.erase p).erase r))) ((ann x) ((ann x_1) vv))) = phase p A * (phase r (A.erase p) * …)
  · simp only [map_smul, LinearMap.smul_apply, smul_eq_mul, dot_basis ((erase_subset r _).trans a), c3_eq', mul_sum]
    --> ⊢ ∑ x ∈ range MM, ∑ x_1 ∈ range MM, G p x_1 r x * (phase p A * (phase r (A.erase p) * (ann x) ((ann x_1) vv) ((A.erase p).erase r))) = ∑ x ∈ range MM, ∑ i ∈ range MM, phase p A * (phase r (A.erase p) * (G p i r x * (ann x) ((ann i) vv) ((A.erase p).erase r)))
    exact sum_congr rfl fun _ _ => sum_congr rfl fun _ _ => by ring
  --> h : r ∉ A.erase p
  --> ⊢ ∑ x ∈ range MM, ∑ x_1 ∈ range MM, G p x_1 r x * (phase p A * ((dot MM) 0) ((ann x) ((ann x_1) vv))) = phase p A * 0
  · simp
theorem tri (f : ℕ → ℕ → ℝ) (n) (h : ∀ p < n, ∀ r < n, f p r = f r p) (z : ∀ p, f p p = 0) : ∑ p ∈ range n, ∑ r ∈ range n, f p r = 2 * ∑ p ∈ range n, ∑ r ∈ range p, f p r := by
  induction n with
  | zero => simp
  | succ n ih =>
    simp only [sum_range_succ, sum_add_distrib, z]
    rw [ih fun p a r b => h p (by omega) r (by omega), sum_congr rfl fun p (a : p ∈ range n) => h p (by simp at a; omega) n (by omega)]; ring
theorem el_eq (S : ∀ i j k l, i < 32 → j < 32 → k < 32 → l < 32 → u_a4 i j k l = u_a4 k l i j) (c) :
    CI.element MM (· % 2) c (fun p q => u_h (p / 2) (q / 2)) (fun p q r s => u_a4 (p / 2) (q / 2) (r / 2) (s / 2)) vv vv = c * dot MM vv vv + LL vv := by
  have := tri (T2 vv) MM (fun p a r b => by
    --> p : ℕ;  a : p < MM;  r : ℕ;  b : r < MM  ⊢ T2 vv p r = T2 vv r p
    unfold T2; rw [sum_comm]; refine sum_congr rfl fun q c => sum_congr rfl fun s d => ?_
    --> q : ℕ;  c : q ∈ range MM;  s : ℕ;  d : s ∈ range MM
    --> ⊢ G p q r s * ((dot MM) ((ann r) ((ann p) vv))) ((ann s) ((ann q) vv)) = G r s p q * ((dot MM) ((ann p) ((ann r) vv))) ((ann q) ((ann s) vv))
    rw [mem_range] at c d
    --> c : q < MM;  d : s < MM
    have := MM_eq
    --> this : MM = 64
    rw [ann_ann r p, ann_ann s q, G, G, S _ _ _ _ (by omega) (by omega) (by omega) (by omega)]; simp [and_comm]) (fun p => by
    --> p : ℕ  ⊢ T2 vv p p = 0
    have : ann p (ann p vv) = 0 := by ext A; /-> A : Finset ℕ  ⊢ (ann p) ((ann p) vv) A = 0 A -/ simp [ann_apply]
    simp [T2, this])
  --> this : ∑ p ∈ range MM, ∑ r ∈ range MM, T2 vv p r = 2 * ∑ p ∈ range MM, ∑ r ∈ range p, T2 vv p r
  rw [LL_eq, sum_add_distrib, CI.element, add_assoc]
  refine congrArg _ (congrArg _ ?_)
  --> ⊢ (∑ p ∈ range MM, ∑ q ∈ range MM, ∑ r ∈ range MM, ∑ s ∈ range MM, (if p % 2 = q % 2 ∧ r % 2 = s % 2 then … else 0) * ((dot MM) ((ann r) ((ann p) vv))) ((ann s) ((ann q) vv))) / 2 = ∑ x ∈ range MM, ∑ r ∈ range x, T2 vv x r
  rw [div_eq_iff two_ne_zero, mul_comm _ (2 : ℝ), ← this]
  --> ⊢ ∑ p ∈ range MM, … = ∑ p ∈ range MM, ∑ r ∈ range MM, T2 vv p r
  refine sum_congr rfl fun p _ => ?_
  --> p : ℕ;  x✝ : p ∈ range MM  ⊢ … = ∑ r ∈ range MM, T2 vv p r
  rw [sum_comm]; /-> ⊢ ∑ y ∈ range MM, ∑ x ∈ range MM, ∑ s ∈ range MM, (if p % 2 = x % 2 ∧ y % 2 = s % 2 then u_a4 (p / 2) (x / 2) (y / 2) (s / 2) else 0) * ((dot MM) ((ann y) ((ann p) vv))) ((ann s) ((ann x) vv)) = ∑ r ∈ range MM, T2 vv p r -/ exact sum_congr rfl fun r _ => sum_comm
variable (F : NUp.Facts)
include F
theorem det_ok {d} (h : d ∈ range u_nD) : u_ix (u_m d) = d ∧ dec (u_m d) ⊆ range 64 ∧ basis (dec (u_m d)) ∈ sector 64 (· % 2) 5 5 := by
  obtain ⟨a, b, c, e⟩ := F.2.2.2.2.2.1 d (by simpa using h)
  --> a : u_ix (u_m d) = d;  b : u_m d / 4294967296 < 4294967296;  c : ∑ p ∈ range 64, u_bit (u_m d) p = 10
  --> e : ∀ s < 2, (∑ p ∈ range 64, if p % 2 = s then u_bit (u_m d) p else 0) = 5
  refine ⟨a, ?_⟩
  --> ⊢ dec (u_m d) ⊆ range 64 ∧ basis (dec (u_m d)) ∈ sector 64 (fun x => x % 2) 5 5
  rw [← enc_dec (u_m d)] at b c e
  --> b : enc (dec (u_m d)) / 4294967296 < 4294967296;  c : ∑ p ∈ range 64, u_bit (enc (dec (u_m d))) p = 10
  --> e : ∀ s < 2, (∑ p ∈ range 64, if p % 2 = s then u_bit (enc (dec (u_m d))) p else 0) = 5
  generalize dec (u_m d) = A at *
  --> A : Finset ℕ;  b : enc A / 4294967296 < 4294967296;  c : ∑ p ∈ range 64, u_bit (enc A) p = 10
  --> e : ∀ s < 2, (∑ p ∈ range 64, if p % 2 = s then u_bit (enc A) p else 0) = 5
  --> ⊢ A ⊆ range 64 ∧ basis A ∈ sector 64 (fun x => x % 2) 5 5
  have s : A ⊆ range 64 := fun p hp => by
    --> p : ℕ;  hp : p ∈ A  ⊢ p ∈ range 64
    have : 2 ^ p ≤ enc A := single_le_sum (f := (2 ^ ·)) (fun _ _ => Nat.zero_le _) hp
    exact mem_range.2 ((Nat.pow_lt_pow_iff_right one_lt_two).1 (by omega))
  have k (t) (h : t < 2) : #{p ∈ A | p % 2 = t} = 5 := by
    rw [← e t (by simpa using h), card_filter, ← sum_subset s fun p _ h => by simp [bit2, h]]
    --> ⊢ (∑ i ∈ A, if i % 2 = t then 1 else 0) = ∑ x ∈ A, if x % 2 = t then u_bit (enc A) x else 0
    exact sum_congr rfl fun p h => by simp [bit2, h]
  refine ⟨s, basis_mem ⟨s, Eq.trans ?_ c, k 0 (by omega), k 1 (by omega)⟩⟩
  --> ⊢ #A = ∑ p ∈ range 64, u_bit (enc A) p
  simp [bit2, inter_eq_right.2 s]
theorem vv_eq : vv = ∑ d ∈ range u_nD, u_c d • basis (dec (u_m d)) := by
  ext A
  --> A : Finset ℕ  ⊢ vv A = (∑ d ∈ range u_nD, u_c d • basis (dec (u_m d))) A
  have : u_ix (enc A) ∈ range u_nD := by have := F.1.2.2; simp only [u_ix, mem_range]; /-> this : 0 < u_nD  ⊢ min (u_h1 (enc A % 65521 + u_h2 (enc A % 16381))) (u_nD - 1) < u_nD -/ omega
  have k (m) : A = dec m ↔ m = enc A := ⟨fun h => by rw [h, enc_dec], fun h => by rw [h, dec_enc]⟩
  simp only [Finset.sum_apply, Pi.smul_apply, basis, Pi.single_apply, k]
  --> ⊢ vv A = ∑ x ∈ range u_nD, u_c x • if u_m x = enc A then 1 else 0
  rw [sum_eq_single_of_mem _ this]
  --> ⊢ vv A = u_c (u_ix (enc A)) • if u_m (u_ix (enc A)) = enc A then 1 else 0
  · simp [vv]
  --> ⊢ ∀ b ∈ range u_nD, b ≠ u_ix (enc A) → (u_c b • if u_m b = enc A then 1 else 0) = 0
  · intro d a b; rw [if_neg, smul_zero]; intro e; /-> d : ℕ;  a : d ∈ range u_nD;  b : d ≠ u_ix (enc A);  e : u_m d = enc A  ⊢ False -/ exact b (by rw [← e, (det_ok F a).1])
theorem det_sub {d} (h : d ∈ range u_nD) : dec (u_m d) ⊆ range MM := by rw [MM_eq]; /-> ⊢ dec (u_m d) ⊆ range 64 -/ exact (det_ok F h).2.1
theorem vv_mem : vv ∈ sector MM (· % 2) 5 5 := by
  rw [vv_eq F, MM_eq]; /-> ⊢ ∑ d ∈ range u_nD, u_c d • basis (dec (u_m d)) ∈ sector 64 (fun x => x % 2) 5 5 -/ exact Submodule.sum_mem _ fun d h => Submodule.smul_mem _ _ (det_ok F h).2.2
theorem vv_dot : dot MM vv vv = ∑ d ∈ range u_nD, u_c d * u_c d := by
  nth_rw 1 [vv_eq F]
  --> ⊢ ((dot MM) (∑ d ∈ range u_nD, u_c d • basis (dec (u_m d)))) vv = ∑ d ∈ range u_nD, u_c d * u_c d
  rw [map_sum, LinearMap.sum_apply]
  --> ⊢ ∑ d ∈ range u_nD, ((dot MM) (u_c d • basis (dec (u_m d)))) vv = ∑ d ∈ range u_nD, u_c d * u_c d
  exact sum_congr rfl fun d h => by simp [dot_basis (det_sub F h), vv, enc_dec, (det_ok F h).1]
theorem vv_LL : LL vv = ∑ d ∈ range u_nD, u_c d * u_Hv (u_m d) := by
  rw [vv_eq F, map_sum]
  --> ⊢ ∑ x ∈ range u_nD, LL (u_c x • basis (dec (u_m x))) = ∑ d ∈ range u_nD, u_c d * u_Hv (u_m d)
  exact sum_congr rfl fun d h => by simp [LL_basis (det_sub F h), enc_dec]
end UB
end
end

-- Module Up3
section
noncomputable section
namespace UB
open QM Numerics Finset QM.CI
theorem upper (F : NUp.Facts) : ∃ R : Fin 3 → Space, Function.Injective R ∧ energyAt R < u_up := by
  obtain ⟨a, b, -⟩ := F.1
  --> a : 0 < u_zL;  b : u_zH < 0
  refine ⟨![Z 0, Z u_zL, Z u_zH], fun i j h => ?_, ?_⟩
  --> i j : Fin 3;  h : ![Z 0, Z u_zL, Z u_zH] i = ![Z 0, Z u_zL, Z u_zH] j  ⊢ i = j
  · have h := congrArg (fun x : Space => x 2) h
    --> h : (![Z 0, Z u_zL, Z u_zH] i).ofLp 2 = (![Z 0, Z u_zL, Z u_zH] j).ofLp 2
    fin_cases i <;> fin_cases j <;> simp at h ⊢ <;> linarith
  --> ⊢ energyAt ![Z 0, Z u_zL, Z u_zH] < u_up
  have e : energyAt ![Z 0, Z u_zL, Z u_zH] = (molecule 10 5 nuc).groundEnergy := by
    simp [energyAt, surface, nuc, List.ofFn_succ]
  have hb : CI.SpinOrbitals MM (· % 2) fun p => ph (p / 2) := by
    rw [MM_eq]; /-> ⊢ CI.SpinOrbitals 64 (fun x => x % 2) fun p => ph (p / 2) -/ exact CI.SpinOrbitals.interleave (M := 32) (φ := fun _ => ph) fun _ _ => orb F
  have r : nuclearRepulsion nuc = 15 / u_zL + 5 / -u_zH + 3 / (u_zL - u_zH) := by
    simp [nuclearRepulsion, nuc, Zd, abs_of_pos a, abs_of_neg b, abs_of_pos (show 0 < u_zL - u_zH by linarith)]
    --> ⊢ 5 * 3 / u_zL = 15 / u_zL
    norm_num
  rw [e]
  --> ⊢ (molecule 10 5 nuc).groundEnergy < u_up
  refine (regular_molecule 10 5 nuc).groundEnergy_lt (φ := wave 10 5 MM (· % 2) (fun p => ph (p / 2)) vv)
    (Smoothable.admits (P := Pauli 5) (by apply smoothable_pauli) (trial_wave hb) pauli_wave) ?_
  --> ⊢ (molecule 10 5 nuc).energy (wave 10 5 MM (fun x => x % 2) (fun p => ph (p / 2)) vv) < u_up * ∫ (x : Config 10), wave 10 5 MM (fun x => x % 2) (fun p => ph (p / 2)) vv x ^ 2
  simp only [sq]
  --> ⊢ … < u_up * ∫ (x : Config 10), … * wave 10 5 MM (fun x => x % 2) (fun p => ph (p / 2)) vv x
  rw [← form_self, element_wave (down := 5) EL hb rfl (vv_mem F) (vv_mem F), overlap_wave (down := 5) hb rfl (vv_mem F) (vv_mem F)]
  --> ⊢ element MM (fun x => x % 2) (nuclearRepulsion nuc) (fun p q => hh (ph (p / 2)) (ph (q / 2))) (fun p q r s => gg (ph (p / 2) * ph (q / 2)) (ph (r / 2) * ph (s / 2))) vv vv < u_up * ((dot MM) vv) vv
  simp only [h_eq F, g_eq F]
  --> ⊢ element MM (fun x => x % 2) (nuclearRepulsion nuc) (fun p q => u_h (p / 2) (q / 2)) (fun p q r s => u_a4 (p / 2) (q / 2) (r / 2) (s / 2)) vv vv < u_up * ((dot MM) vv) vv
  rw [el_eq (g_symm F), vv_dot F, vv_LL F, r]
  --> ⊢ (15 / u_zL + 5 / -u_zH + 3 / (u_zL - u_zH)) * ∑ d ∈ range u_nD, u_c d * u_c d + ∑ d ∈ range u_nD, u_c d * u_Hv (u_m d) < u_up * ∑ d ∈ range u_nD, u_c d * u_c d
  have k : ∑ d ∈ range u_nD, u_c d * u_Hv (u_m d) + (15 / u_zL + 5 / -u_zH + 3 / (u_zL - u_zH) - u_up) * ∑ d ∈ range u_nD, u_c d * u_c d < 0 := F.2.2.2.2.2.2.1
  linarith
end UB
end
end

-- Module NFin
def NFin.Facts : Prop :=
  (((-(37.4985 : ℝ)) ≤ (Numerics.«target»)) ∧ ((Numerics.«u_up») ≤ (-(32.7784 : ℝ)))) ∧
  True
section

end

-- Module Main
theorem Facts.NAtom (h : _root_.Facts) : NAtom.Facts :=
  ⟨h.1, trivial⟩
theorem Facts.NEE (h : _root_.Facts) : NEE.Facts :=
  ⟨h.2.1, h.2.2.1, trivial⟩
theorem Facts.NGroup (h : _root_.Facts) : NGroup.Facts :=
  ⟨h.2.2.2.1, trivial⟩
theorem Facts.NTile (h : _root_.Facts) : NTile.Facts :=
  ⟨h.2.2.2.2.1, trivial⟩
theorem Facts.NCover (h : _root_.Facts) : NCover.Facts :=
  ⟨h.2.2.2.2.2.1, h.2.2.2.2.2.2.1, h.2.2.2.2.2.2.2.1, h.2.2.2.2.2.2.2.2.1, trivial⟩
theorem Facts.NUp (h : _root_.Facts) : NUp.Facts := …  -- left out, as it's much like another proof
theorem Facts.NFin (h : _root_.Facts) : NFin.Facts :=
  ⟨h.2.2.2.2.2.2.2.2.2.2.2.2.2.2.2.2.1, trivial⟩
section
theorem main : Facts → Claim (-37.4985) ∧ ¬Claim (-32.7784) := by
  intro h
  --> h : Facts
  have c := NCover.facts h.NCover
  --> c : Numerics.CoverFact0 ∧ Numerics.CoverFact1 ∧ Numerics.CoverFact2 ∧ Numerics.CoverFact3
  have e := NEE.facts h.NEE
  --> e : Numerics.EEFact0 ∧ Numerics.EEFact1
  have F : LB.AllF := ⟨NAtom.facts h.NAtom, NGroup.facts h.NGroup, NTile.facts h.NTile, e.1, e.2, c.1, c.2.1, c.2.2.1, c.2.2.2⟩
  obtain ⟨a, b⟩ := h.NFin.1
  --> a : -37.4985 ≤ Numerics.target;  b : Numerics.u_up ≤ -32.7784
  obtain ⟨R, i, u⟩ := UB.upper h.NUp
  --> R : Fin 3 → Space;  i : Function.Injective R;  u : energyAt R < Numerics.u_up
  have l : ∀ y ∈ energyAt '' {R | Function.Injective R}, Numerics.target ≤ y := by
    rintro _ ⟨S, s, rfl⟩; /-> S : Fin 3 → Space;  s : S ∈ {R | Function.Injective R}  ⊢ Numerics.target ≤ energyAt S -/ exact LB.all_low F s
  have m : energyAt R ∈ energyAt '' {R | Function.Injective R} := ⟨R, i, rfl⟩
  have x : Numerics.target ≤ quantity := le_csInf ⟨_, m⟩ l
  have y : quantity ≤ energyAt R := csInf_le ⟨_, l⟩ m
  unfold Claim
  --> ⊢ -37.4985 ≤ quantity ∧ ¬-32.7784 ≤ quantity
  exact ⟨by linarith, fun _ => by linarith⟩
end
```
